# CH₄Li⁻: point density: bounds proved in Lean

## Problem

I want rigorous lower and upper bounds on the electron density at a point in the ground state of the cluster CH₄Li⁻. That is the density of the electrons of both spins at the lithium nucleus at (-1.575, -1.575, -1.575), in bohr⁻³. The Hamiltonian is the nonrelativistic Coulomb one, with fixed point nuclei, whose positions the Lean file below gives in bohr. If the lowest level is degenerate, I want the least value over its real wave functions.

## Result

The exact value is between 0 and 22.47303.

## The claim in Lean 4

```lean
import Mathlib

open MeasureTheory

abbrev Space := EuclideanSpace ℝ (Fin 3)

/-- `N` quantum particles: their masses, their potential energy, and a condition on their wave function. -/
structure Particles (N : ℕ) where
  mass : Fin N → ℝ
  potential : (Fin N → Space) → ℝ
  Allowed : ((Fin N → Space) → ℝ) → Prop

def Particles.IsState {N : ℕ} (S : Particles N) (ψ : (Fin N → Space) → ℝ) : Prop :=
  ContDiff ℝ (⊤ : ℕ∞) ψ ∧ HasCompactSupport ψ ∧ S.Allowed ψ ∧ ∫ x, ψ x ^ 2 = 1

noncomputable def kinetic {N : ℕ} (mass : Fin N → ℝ) (ψ : (Fin N → Space) → ℝ)
    (x : Fin N → Space) : ℝ :=
  ∑ i, ∑ k, fderiv ℝ ψ x (Pi.single i (EuclideanSpace.single k 1)) ^ 2 / (2 * mass i)

noncomputable def Particles.energy {N : ℕ} (S : Particles N) (ψ : (Fin N → Space) → ℝ) : ℝ :=
  ∫ x, (kinetic S.mass ψ x + S.potential x * ψ x ^ 2)

noncomputable def Particles.groundEnergy {N : ℕ} (S : Particles N) : ℝ :=
  sInf (S.energy '' {ψ | S.IsState ψ})

/-- The Pauli principle for electrons, of which the first `up` have spin up and the rest spin down. -/
def Pauli {N : ℕ} (up : ℕ) (ψ : (Fin N → Space) → ℝ) : Prop :=
  ∀ i j : Fin N, i ≠ j → (i.val < up ↔ j.val < up) → ∀ x, ψ (x ∘ Equiv.swap i j) = -ψ x

/-- The Coulomb energy of electrons at `x`, among nuclei given as (charge, position). -/
noncomputable def coulomb {N : ℕ} (nuclei : List (ℝ × Space)) (x : Fin N → Space) : ℝ :=
  ∑ i, ((∑ j ∈ Finset.Iio i, 1 / ‖x i - x j‖) - (nuclei.map fun n => n.1 / ‖x i - n.2‖).sum)

/-- The Coulomb repulsion of the nuclei, with each pair counted once. -/
noncomputable def nuclearRepulsion : List (ℝ × Space) → ℝ
  | [] => 0
  | n :: rest => (rest.map fun m => n.1 * m.1 / ‖n.2 - m.2‖).sum + nuclearRepulsion rest

/-- `N` electrons, `up` of them with spin up, among fixed nuclei. -/
noncomputable def molecule (N up : ℕ) (nuclei : List (ℝ × Space)) : Particles N where
  mass _ := 1
  potential x := coulomb nuclei x + nuclearRepulsion nuclei
  Allowed := Pauli up

/-- The same particles, with a further condition on their wave function. -/
def Particles.restrict {N : ℕ} (S : Particles N) (P : ((Fin N → Space) → ℝ) → Prop) : Particles N :=
  { S with Allowed := fun ψ => S.Allowed ψ ∧ P ψ }

/-- The same particles, with `V` added to their potential energy. -/
def Particles.perturb {N : ℕ} (S : Particles N) (V : (Fin N → Space) → ℝ) : Particles N :=
  { S with potential := fun x => S.potential x + V x }

/-- The energy levels, by the min-max principle. They are counted from 0, with multiplicity. -/
noncomputable def Particles.level {N : ℕ} (S : Particles N) (k : ℕ) : ℝ :=
  sInf {E | ∃ ψ : Fin (k + 1) → (Fin N → Space) → ℝ, ∀ c : Fin (k + 1) → ℝ, ∑ a, c a ^ 2 = 1 →
    S.IsState (∑ a, c a • ψ a) ∧ S.energy (∑ a, c a • ψ a) ≤ E}

noncomputable def mean {N : ℕ} (f ψ : (Fin N → Space) → ℝ) : ℝ :=
  ∫ x, f x * ψ x ^ 2

/-- The value of `A` in the ground state, or its least value if there are several: the lower limit of
`A ψ` as the energy of `ψ` tends to the lowest. -/
noncomputable def Particles.groundValue {N : ℕ} (S : Particles N) (A : ((Fin N → Space) → ℝ) → ℝ) : ℝ :=
  sSup {a | ∃ ε > 0, ∀ ψ, S.IsState ψ → S.energy ψ ≤ S.groundEnergy + ε → a ≤ A ψ}

/-- The ground state's mean of a singular function, given as the limit of `f a` as `a` falls to 0. -/
noncomputable def Particles.singularMean {N : ℕ} (S : Particles N)
    (f : ℝ → (Fin N → Space) → ℝ) : ℝ :=
  Filter.liminf (fun a => S.groundValue (mean (f a))) (nhdsWithin 0 (Set.Ioi 0))

/-- As `a` falls to 0, `spike a ‖y‖` tends to Dirac's delta function in three dimensions. -/
noncomputable def spike (a r : ℝ) : ℝ :=
  3 * a ^ 2 / (4 * Real.pi * Real.sqrt (r ^ 2 + a ^ 2) ^ 5)

noncomputable def nuclei : List (ℝ × Space) :=
  [(6, !₂[0.745, 0.745, 0.745]), (3, !₂[-1.575, -1.575, -1.575]), (1, !₂[2.027, -0.324, 2.027]),
   (1, !₂[-3.475, -3.475, -3.475]), (1, !₂[-0.324, 2.027, 2.027]), (1, !₂[2.027, 2.027, -0.324])]

noncomputable def quantity : ℝ :=
  (molecule 14 7 nuclei).singularMean fun a x => ∑ i, spike a ‖x i - !₂[-1.575, -1.575, -1.575]‖

def Claim (bound : ℝ) : Prop :=
  bound ≤ quantity
```

## Numerical facts

These assertions were checked in ball arithmetic. The proof assumes them, as the proposition `Facts` about exact real numbers, with their definitions in the namespace `Numerics`. A body of `...` stands for an array in the certificate.

```python
# Left out here: 49 repetitive lines, which define qm_choices, qm_swap, qm_perms, qm_perm, qm_perm_sign, qm_cell, qm_below_gaussian, qm_below_shell, qm_below_soft, qm_below_power, qm_below_poles, nc and more.

def Fv(i: Nat) -> Real: ...
def Sg(i: Nat) -> Real: ...
def rk0() -> Nat: ...
def rk1() -> Nat: ...
def rk2() -> Nat: ...
def fa(a: Nat, k: Nat) -> Real: ...
def fb(a: Nat, k: Nat) -> Real: ...
def fp(a: Nat, k: Nat) -> Real: ...
def fd(a: Nat, k: Nat) -> Real: ...
def ref0(k: Nat) -> Real: ...
def ref1(k: Nat) -> Real: ...
def ref2(k: Nat) -> Real: ...
def uno(a: Nat) -> Real: ...

@table(nc() + 1)
def slF(a: Nat) -> Real:
    return (Fv(a + 1) - Fv(a)) / (gr(a + 1) - gr(a))
def slS(a: Nat) -> Real:
    return (Sg(a + 1) - Sg(a)) / (gr(a + 1) - gr(a))
def epa(a: Nat) -> Real:
    return Sg(a) / (gr(a + 1) - gr(a)) ** 2 if a == n1() else 0
@table(nc() + 1)
def wlo(a: Nat) -> Real:
    return min(Sg(a), Sg(a + 1)) - slF(a)
@table(nc() + 1)
def whi(a: Nat) -> Real:
    return max(Sg(a), Sg(a + 1)) - slF(a)
@table(nc() + 1)
def fhi(a: Nat) -> Real:
    return max(Fv(a), Fv(a + 1))
@table(nc() + 1)
def blo(a: Nat) -> Real:
    return min(Fv(a), Fv(a + 1)) / gr(a + 1)

def Gaa(a: Nat, b: Nat) -> Real:
    return sum(fa(a, k) * fa(b, k) for k in range(rk0()))
def Gba(a: Nat, b: Nat) -> Real:
    return sum(fb(a, k) * fa(b, k) for k in range(rk0()))
def Gbb(a: Nat, b: Nat) -> Real:
    return sum(fb(a, k) * fb(b, k) for k in range(rk0()))
def Gp(a: Nat, b: Nat) -> Real:
    return sum(fp(a, k) * fp(b, k) for k in range(rk1()))
def Gd(a: Nat, b: Nat) -> Real:
    return sum(fd(a, k) * fd(b, k) for k in range(rk2()))
def share(x: Real, y: Real, z: Real) -> Real:
    return max(x, 0) + max(0, x + y + z - max(x, 0) - max(y, 0)) / 2 + 0.000000001
def pn0(a: Nat) -> Real:
    return 13 * uno(a) - (Gaa(a, a) + Gp(a, a) + Gd(a, a)) / 2 + sum(fa(a, k) * ref0(k) for k in range(rk0()))
def ps0(a: Nat) -> Real:
    return sum(fb(a, k) * ref0(k) for k in range(rk0())) - Gba(a, a) - Gbb(a, a) / 2
def KK() -> Nat: ...
def zz(b: Nat, k: Nat, c: Nat) -> Real: ...
def eix(a: Nat) -> Nat: ...
def ewt(a: Nat) -> Real: ...
def emat(l: Nat, i: Nat, b: Nat) -> Real: ...
def enuc(l: Nat, q: Nat, a: Nat) -> Real: ...
def et(l: Nat, a: Nat, b: Nat) -> Real:
    return max(emat(l, eix(a), b) + ewt(a) * (emat(l, eix(a) + 1, b) - emat(l, eix(a), b)), 0.000000001)
def en(l: Nat, q: Nat, a: Nat) -> Real:
    return max(enuc(l, q, a), 0.000000001)
def Zq(q: Nat) -> Real:
    return real(6) if q == 0 else real(3) if q == 1 else real(1)
def nz(b: Nat, k: Nat) -> Real:
    return sum(zz(b, k, c) ** 2 for c in range(KK())) + 0.000000000001
def enn(l: Nat, a: Nat) -> Real:
    return sum(Zq(q) * en(l, q, a) for q in range(6))
def nzs(a: Nat) -> Real:
    return sum(2 * nz(a, k) for k in range(2 * KK()))
def pn(a: Nat) -> Real:
    return pn0(a) - nzs(a) - enn(1, a)
def ps(a: Nat) -> Real:
    return ps0(a) - (enn(0, a) - enn(1, a))
def Gs(a: Nat, b: Nat) -> Real:
    return Gba(a, b) + (et(0, a, b) - et(1, a, b))
@table(nc() + 1)
def dp1(a: Nat) -> Real:
    return sum(fp(a, k) * ref1(k) for k in range(rk1()))
@table(nc() + 1)
def dp2(a: Nat) -> Real:
    return sum(fd(a, k) * ref2(k) for k in range(rk2()))
refs = sum(ref0(k) * ref0(k) for k in range(rk0())) + sum(ref1(k) * ref1(k) for k in range(rk1())) + sum(ref2(k) * ref2(k) for k in range(rk2()))

assert 1 <= n1() and n1() < nc() and gr(0) == 0 and gr(1) <= 0.000001 and gr(n1() + 1) <= 4 and 5 <= gr(nc())
assert Fv(0) == Fv(1) and Fv(1) <= 0.16 and 1 <= 2 * pi * Fv(1) and 33 <= Sg(1) and Sg(1) <= 1000 and Sg(0) + 1 <= Sg(1)
assert all(gr(a) < gr(a + 1) and 0 <= Fv(a) and (a < n1() or Fv(a) == 0) and (a <= n1() or Sg(a) == 0) for a in range(nc() + 2))
assert all(0 <= wlo(a) for a in range(nc() + 1))

s3 = sqrt(3)
def mp() -> Nat: ...
def ym(j: Nat) -> Real: ...
def rat(i: Nat, j: Nat) -> Real:
    return (Fv(j) - Fv(i)) / (gr(j) - gr(i)) if i < j else slF(j)
def sigm(a: Nat, b: Nat) -> Real:
    return min(min(rat(a, b), rat(a, b + 1)), min(rat(a + 1, b), rat(a + 1, b + 1)))
def pA(a: Nat, b: Nat) -> Real:
    return wlo(a) + wlo(b) + (blo(a) + blo(b)) / 2
def pS(a: Nat, b: Nat) -> Real:
    return min(wlo(a) + wlo(b) + sigm(a, b), pA(a, b))
def trap(h: Real, d: Real, p: Real, q: Real) -> Real:
    return h * (d / p + d / q) if 0 < p and 0 < q else 5
def leg2(c: Real) -> Real:
    return (3 * c ** 2 - 1) / 2
@table(mp() + 1)
def yc(j: Nat) -> Real:
    return 1 - ym(j)
@table(mp() + 1)
def yP(j: Nat) -> Real:
    return leg2(1 - ym(j))
@table(mp())
def yh(j: Nat) -> Real:
    return ym(j + 1) - ym(j)
@table(mp())
def yq(j: Nat) -> Real:
    return yh(j) / 4
@table(mp())
def yb(j: Nat) -> Real:
    return 3 * yh(j) ** 2 / 8
@table(mp())
def ymid(j: Nat) -> Real:
    return (ym(j) + ym(j + 1)) / 2
def pcell(j: Nat, d: Real, D: Real, ph: Real, gm: Real, N0: Real, N1: Real, C0: Real, C1: Real) -> Real:
    u = D + ph * ymid(j)
    z = sqrt(u)
    e = ph * yq(j) / u
    c = gm * yb(j)
    return trap(yh(j), d, (N0 + N0 * e) / z - C0 - c, (N1 - N1 * e) / z - C1 - c)
def psum(d: Real, An: Real, BD: Real, v: Real, D: Real, G: Real, pl: Real, ph: Real, k0: Real, k1: Real, k2: Real, gm: Real) -> Real:
    @table(mp() + 1)
    def NN(j: Nat) -> Real:
        return An - BD / (D + pl * ym(j))
    @table(mp() + 1)
    def CC(j: Nat) -> Real:
        return (k0 if v == 0 else k0 + v / sqrt(G + pl * ym(j))) + k1 * yc(j) + k2 * yP(j)
    return sum(pcell(j, d, D, ph, gm, NN(j), NN(j + 1), CC(j), CC(j + 1)) for j in range(mp()))
def both(x: Real, y: Real, z: Real) -> Real:
    return share(x, y, z) + share(y, x, z)
def pdel(a: Nat, b: Nat) -> Real:
    return both(Gs(a, b), Gs(b, a), Gbb(a, b))
def pK(a: Nat, b: Nat) -> Real:
    return Gaa(a, b) + uno(a) + uno(b) + et(1, a, b) + et(1, b, a)
def ptot(d: Real, A: Real, S: Real, D: Real, G: Real, pl: Real, ph: Real, k0: Real, k1: Real, k2: Real) -> Real:
    return psum(d, A + max(0, -S), (A - S) * D, max(0, -S), D, G, pl, ph, k0, k1, k2, max(0, -k2))
assert ym(0) == 0 and ym(mp()) == 2 and all(0 <= ym(j) and ym(j) < ym(j + 1) for j in range(mp()))
assert all(0 <= pS(a, a) and 0 <= pS(a, a + 1) for a in range(nc()))
assert all(pdel(a, nc()) + pK(a, nc()) + abs(Gp(a, nc())) + abs(Gd(a, nc())) + fhi(a) / (gr(nc()) - 4) ** 2 <= 0 for a in range(nc() + 1))
assert all(ptot(pdel(a, b), pA(a, b), pS(a, b), (gr(b + 1) - gr(a)) ** 2, 1 if b <= a + 1 else (gr(b) - gr(a + 1)) ** 2,
    2 * gr(a) * gr(b), 2 * gr(a + 1) * gr(b + 1), pK(a, b), Gp(a, b), Gd(a, b)) <= 4 for b in range(nc()) for a in range(b + 1))

def mn() -> Nat: ...
def yn(j: Nat) -> Real: ...
def v0(a: Nat) -> Real: ...
def vs(a: Nat) -> Real: ...
def Tb(a: Nat) -> Real: ...
def gam(a: Nat) -> Real: ...
def pc(a: Nat, k: Nat) -> Real: ...
def al(a: Nat, k: Nat) -> Real: ...
tC = 2.32 * s3
tH = 1.9 * s3
tM = sqrt(27.513809)
def qlo(a0: Real, a1: Real, a2: Real, a3: Real, a4: Real, c: Real, h: Real) -> Real:
    return a0 + c * (a1 + c * (a2 + c * (a3 + c * a4))) - (abs(a1) + 2 * abs(a2) + 3 * abs(a3) + 4 * abs(a4)) * h
@table(mn())
def cm(j: Nat) -> Real:
    return 1 - (yn(j) + yn(j + 1)) / 2
@table(mn())
def hn(j: Nat) -> Real:
    return (yn(j + 1) - yn(j)) / 2
def ulo(a: Nat, t: Real, y: Real) -> Real:
    return max(0, max(gr(a) - t, t - gr(a + 1))) ** 2 + 2 * gr(a) * t * y
def uhi(a: Nat, t: Real, y: Real) -> Real:
    return max(gr(a + 1) - t, t - gr(a)) ** 2 + 2 * gr(a + 1) * t * y
def Ahi(a: Nat) -> Real:
    return whi(a) + fhi(a) / gr(a) / 2
def nlow(a: Nat, t: Real, y0: Real, y1: Real, N: Real) -> Real:
    return (N / sqrt(uhi(a, t, y1)) if 0 <= N else N / sqrt(ulo(a, t, y0))) + blo(a) / 2 * (t ** 2 - gr(a + 1) ** 2) / sqrt(uhi(a, t, y1)) ** 3
def hhi(a: Nat, j: Nat) -> Real:
    return (2 - yn(j)) * (yn(j + 1) / ulo(a, tH, yn(j + 1)))
def NH(a: Nat, j: Nat) -> Real:
    return Tb(a) * gam(a) * (2 * (1 - yn(j + 1)) - hhi(a, j) * gr(a + 1) * tH) - Ahi(a)
def perr(p: Real, e: Real, g: Real, d0: Real, d1: Real) -> Real:
    return abs(p * d1 - g) + e * d1 + abs(p) * (d1 - d0)
def ncell(a: Nat, j: Nat) -> Real:
    return (qlo(Tb(a) * pc(a, 1) - dp2(a) / 2 + 3 * al(a, 0) + 5.527201 * al(a, 2) - v0(a),
            Tb(a) * 2 * (pc(a, 2) - pc(a, 0)) + dp1(a) - 8.455 * s3 * al(a, 1),
            Tb(a) * 3 * (pc(a, 3) - pc(a, 1)) + 1.5 * dp2(a) + 65.959824 * al(a, 2),
            -4 * Tb(a) * pc(a, 2), -5 * Tb(a) * pc(a, 3), cm(j), hn(j))
        + 6 * nlow(a, tC, 2 - yn(j + 1), 2 - yn(j), -Ahi(a)) + nlow(a, tH, yn(j), yn(j + 1), NH(a, j))
        - Tb(a) * hhi(a, j) * perr(pc(a, 0) + cm(j) * (pc(a, 1) + cm(j) * (pc(a, 2) + cm(j) * pc(a, 3))),
            (abs(pc(a, 1)) + 2 * abs(pc(a, 2)) + 3 * abs(pc(a, 3))) * hn(j), gam(a),
            sqrt(ulo(a, tH, yn(j))), sqrt(uhi(a, tH, yn(j + 1)))) ** 2)
def trap1(h: Real, d: Real, p: Real) -> Real:
    return trap(h, d, p, p)
def cent(a: Nat) -> Real:
    return (blo(a) + wlo(a) / 2) / gr(a + 1) ** 2 - Tb(a)
@table(2, nc() + 1)
def Uc(l: Nat, a: Nat) -> Real:
    return pn(a) + v0(a) + (ps(a) if l == 0 else 0) + (
        (vs(a) if l == 0 else 2 * cent(a)) - 3 * whi(a) / gr(a) - 3 * fhi(a) / gr(a) ** 2 if 1 <= a and a <= n1() else 0)
assert yn(0) == 0 and yn(mn()) == 2 and all(0 <= yn(j) and yn(j) < yn(j + 1) and yn(j + 1) <= 2 for j in range(mn()))
assert all(-1000000 <= Uc(l, 0) for l in range(2))
assert all((1 <= a and a <= n1()) or all(v0(a) <= qlo(-dp2(a) / 2, dp1(a), 1.5 * dp2(a), 0, 0, cm(j), hn(j)) for j in range(mn())) for a in range(nc() + 1))
assert all(a == 0 or (0 <= vs(a) and 0 <= Tb(a) and 0 <= gam(a) and 0 <= cent(a) and gr(a + 1) < tC and gr(a + 1) < tM
    and (gr(a + 1) <= tH or fhi(a) == 0)
    and all((0 < ulo(a, tH, yn(j)) or 0 <= NH(a, j))
        and 0 <= qlo(-al(a, 0), -al(a, 1) * tM, -al(a, 2) * tM ** 2, 0, 0, cm(j), hn(j)) + nlow(a, tM, yn(j), yn(j + 1), -Ahi(a)) for j in range(mn()))
    and sum(trap1(yn(j + 1) - yn(j), vs(a), ncell(a, j)) for j in range(mn())) <= 4) for a in range(n1() + 1))

def Pq(l: Nat, a: Nat, k: Nat) -> Real: ...
def ch(a: Nat, k: Nat) -> Real: ...
def chi(l: Nat, a: Nat, k: Nat) -> Real:
    return ch(a, k) if l == 0 and 1 <= a and a < n1() else 0
def VV(l: Nat, a: Nat, u: Real, x: Real, y: Real, z: Real) -> Real:
    return (u * (Pq(l, a, 0) * u + Pq(l, a, 1) * x + Pq(l, a, 2) * y + Pq(l, a, 3) * z)
        + x * (Pq(l, a, 4) * x + Pq(l, a, 5) * y + Pq(l, a, 6) * z) + y * (Pq(l, a, 7) * y + Pq(l, a, 8) * z) + Pq(l, a, 9) * z * z)
def alo(a: Nat) -> Real:
    return wlo(a) / 2 + slF(a)
def hc(a: Nat) -> Real:
    return gr(a + 1) - gr(a)
def aef(l: Nat, a: Nat) -> Real:
    return alo(a) + min(0, Uc(l, a)) * hc(a) ** 2
def Qf(l: Nat, a: Nat, u: Real, v: Real, m: Real, x: Real, y: Real, z: Real) -> Real:
    return (aef(l, a) / hc(a) * ((v - u) ** 2 + (m - (u + v) / 2) ** 2) + slS(a) / 4 * (v ** 2 - u ** 2) + Uc(l, a) * hc(a) * m ** 2
        + VV(l, a, u, x, y, z) - VV(l, a + 1, v, x + chi(l, a, 0) * hc(a) * m, y + chi(l, a, 1) * hc(a) * m, z + chi(l, a, 2) * hc(a) * m))
def ee(i: Nat, j: Nat, k: Nat) -> Real:
    return (real(1) if i == k else 0) + (real(1) if j == k else 0)
def Qe(l: Nat, a: Nat, i: Nat, j: Nat) -> Real:
    return Qf(l, a, ee(i, j, 0), ee(i, j, 1), ee(i, j, 2), ee(i, j, 3), ee(i, j, 4), ee(i, j, 5))
def Ve(l: Nat, i: Nat, j: Nat) -> Real:
    return VV(l, n1(), ee(i, j, 0), ee(i, j, 1), ee(i, j, 2), ee(i, j, 3)) + ee(i, j, 1) ** 2 + ee(i, j, 2) ** 2 + ee(i, j, 3) ** 2
assert all(l == 0 or (Pq(l, 1, 0) * gr(1) <= Sg(1) / 2 - 8 and psd(4, lambda i, j: Ve(l, i, j) - Ve(l, i, 9) - Ve(l, j, 9))
    and all(a == 0 or (0 <= aef(l, a) and psd(6, lambda i, j: Qe(l, a, i, j) - Qe(l, a, i, 9) - Qe(l, a, j, 9))) for a in range(n1()))
    and all(a < n1() or epa(a) / 2 <= Uc(l, a) for a in range(nc() + 1))) for l in range(2))
total0 = refs / 2 + 2 * sum(chi(0, a, k) ** 2 * hc(a) for k in range(3) for a in range(n1()))

def ev(k: Nat, i: Nat) -> Real: ...
def Rm(k: Nat, c: Nat) -> Real: ...
def Dm(k: Nat, c: Nat) -> Real: ...
def Mm(k: Nat, c: Nat) -> Real: ...
def Cb(b: Nat, k: Nat, c: Nat) -> Real: ...
def thb(b: Nat) -> Real: ...
def cq(q: Nat) -> Nat: ...
def NS() -> Nat: ...
def pin(s: Nat) -> Nat: ...
def Cn(s: Nat, t: Nat) -> Real: ...
def tt(a: Nat, s: Nat) -> Real: ...
def nd(k: Nat, i: Nat) -> Real:
    return ev(k, i) if 1 < i and i < n1() else 0
@table(KK(), nc() + 1)
def em(k: Nat, a: Nat) -> Real:
    return (nd(k, a) + nd(k, a + 1)) / 2
@table(KK(), nc() + 1)
def es(k: Nat, a: Nat) -> Real:
    return (nd(k, a + 1) - nd(k, a)) / hc(a)
def hw(a: Nat) -> Real:
    return hc(a) if 1 <= a and a < n1() else 0
@table(KK(), KK(), nc() + 1)
def Ek(k: Nat, l: Nat, a: Nat) -> Real:
    return hw(a) * (em(k, a) * em(l, a) + es(k, a) * es(l, a) * hc(a) ** 2 / 12)
def Wlo(a: Nat, b: Nat) -> Real:
    return 1 / max(gr(a + 1), gr(b + 1)) if b < nc() else 0
def Whi(a: Nat, b: Nat) -> Real:
    return 0 if a == 0 else 1 / max(gr(a), gr(b))
def Wm(a: Nat, b: Nat) -> Real:
    return (Wlo(a, b) + Whi(a, b)) / 2
def phi(x: Real) -> Real:
    return log((1 + x) / (1 - x)) / (2 * x) - 1
def Hn(a: Nat, b: Nat) -> Real:
    return max(gr(a + 1) - gr(b), gr(b + 1) - gr(a))
def Var(a: Nat, b: Nat) -> Real:
    return (0 if a == 0 else phi(gr(a + 1) / gr(b)) / gr(b) ** 2 if a + 1 < b else phi(gr(b + 1) / gr(a)) / gr(a) ** 2 if b + 1 < a
        else (log(max(gr(a + 1), gr(b + 1))) - log(Hn(a, b)) + 8 * Hn(a, b) / hc(a)) / (2 * gr(a) ** 2))
def cB(a: Nat, b: Nat, th: Real, s: Real, p: Real) -> Real:
    return (1 + 1 / th) * ((Whi(a, b) - Wlo(a, b)) / 2) ** 2 / s + Var(a, b) / p
@table(KK(), KK())
def Rh(k: Nat, c: Nat) -> Real:
    return -Rm(k, c) / 2
def wgt(t: Nat, a: Nat, b: Nat) -> Real:
    return (1 + thb(b)) / et(0, a, b) * Wm(a, b) ** t + (cB(a, b, thb(b), et(0, a, b), et(1, a, b)) if t == 2 else 0)
def Lb(b: Nat, k: Nat, c: Nat) -> Real: ...
# The sum of the absolute entries of what is left of the matrix that must be positive, after a Gram matrix and a margin.
def left(b: Nat) -> Real:
    @table(3, n1())
    def W(t: Nat, a: Nat) -> Real:
        return wgt(t, a, b)
    @table(3, KK(), KK())
    def T(t: Nat, k: Nat, l: Nat) -> Real:
        return sum(W(t, a) * Ek(k, l, a) for a in range(n1())) if l <= k else 0
    def A(t: Nat, k: Nat, l: Nat) -> Real:
        return T(t, max(k, l), min(k, l))
    def M(c: Nat, d: Nat) -> Real:
        return (2 * Cb(b, c, d) + sum(zz(b, k, c) * zz(b, k, d) for k in range(2 * KK())) - Dm(c, d)
            - sum(Cb(b, k, c) * A(0, k, l) * Cb(b, l, d) for k in range(KK()) for l in range(KK()))
            - 2 * sum(Cb(b, k, c) * A(1, k, l) * Rh(l, d) for k in range(KK()) for l in range(KK()))
            - sum(Rh(k, c) * A(2, k, l) * Rh(l, d) for k in range(KK()) for l in range(KK()))
            - sum(Lb(b, c, k) * Lb(b, d, k) for k in range(KK())) - (0.0000001 if c == d else 0))
    return sum(abs(M(c, d) + M(d, c)) for c in range(KK()) for d in range(KK()))
@table(KK(), KK())
def Gw(k: Nat, l: Nat) -> Real:
    return sum(1 / wlo(a) * Ek(k, l, a) for a in range(n1()))
def tq(q: Nat) -> Real:
    return tC if q == 0 else 0 if q == 1 else tH if q == 3 else tM
def xf(k: Nat) -> Real:
    return real(1) if k < KK() else 0
@table(n1())
def WN(a: Nat) -> Real:
    return sum(Zq(q) * Wm(a, cq(q)) for q in range(6))
@table(n1())
def BN(a: Nat) -> Real:
    return sum(Zq(q) * cB(a, cq(q), 1000, en(0, q, a), en(1, q, a)) for q in range(6))
@table(KK(), KK())
def GN(k: Nat, l: Nat) -> Real:
    return sum(BN(a) * Ek(k, l, a) for a in range(n1()))
def Fk(a: Nat, k: Nat, c: Nat) -> Real:
    return WN(a) * Rh(k, c) + sum(xf(j) * zz(a, j, k) * zz(a, j, c) for j in range(2 * KK()))
def b0(s: Nat, a: Nat) -> Real:
    return em(s, a) if s < KK() else chi(0, a, s - KK()) if s < KK() + 3 else real(1) if a == pin(s) else 0
def b1(s: Nat, a: Nat) -> Real:
    return es(s, a) if s < KK() else 0
SS = KK() + 3 + NS()
def F0(a: Nat, s: Nat) -> Real:
    return (sum(em(k, a) * Fk(a, k, s) for k in range(KK())) if s < KK() else 0) + sum(b0(t, a) * Cn(t, s) for t in range(SS))
def F1(a: Nat, s: Nat) -> Real:
    return (sum(es(k, a) * Fk(a, k, s) for k in range(KK())) if s < KK() else 0) + sum(b1(t, a) * Cn(t, s) for t in range(SS))
def mid(a: Nat) -> Real:
    return (gr(a) + gr(a + 1)) / 2
def Fc(a: Nat, s: Nat) -> Real:
    return sum((es(k, a) * mid(a) - em(k, a)) / 4 * Rm(k, s) for k in range(KK())) if s < KK() else 0
def dU(a: Nat) -> Real:
    return sum(1000 / hc(a) ** 2 if a == pin(KK() + 3 + j) else 0 for j in range(NS()))
def ae0(a: Nat) -> Real:
    return alo(a) - alo(a) / 100000 + min(0, Uc(0, a)) * hc(a) ** 2
def kq(a: Nat) -> Real:
    return ae0(a) / hc(a)
def d1(a: Nat) -> Real:
    return 5 / 4 * kq(a) - slS(a) / 4 + Pq(0, a, 0)
def d2(a: Nat) -> Real:
    return kq(a) + Uc(0, a) * hc(a) + dU(a) * hc(a) ** 2 - (kq(a) / 2) ** 2 / d1(a)
def mv2(a: Nat) -> Real:
    return kq(a) / 2 + 3 / 8 * kq(a) ** 2 / d1(a)
def d3(a: Nat) -> Real:
    return 5 / 4 * kq(a) + slS(a) / 4 - Pq(0, a + 1, 0) - (3 / 4 * kq(a)) ** 2 / d1(a) - mv2(a) ** 2 / d2(a)
def tv(a: Nat, s: Nat) -> Real:
    return 0 if a == 1 else tt(a, s)
def l1(a: Nat, s: Nat) -> Real:
    return tv(a, s) - 1 / gr(a) * Fc(a, s)
def l2(a: Nat, s: Nat) -> Real:
    return hc(a) * F0(a, s) + kq(a) / 2 / d1(a) * l1(a, s)
def l3(a: Nat, s: Nat) -> Real:
    return 1 / gr(a + 1) * Fc(a, s) - tv(a + 1, s) + 3 / 4 * kq(a) / d1(a) * l1(a, s) + mv2(a) / d2(a) * l2(a, s)
@table(n1() - 1, 4, SS)
def ll(a: Nat, j: Nat, s: Nat) -> Real:
    return l1(a + 1, s) if j == 0 else l2(a + 1, s) if j == 1 else l3(a + 1, s) if j == 2 else F1(a + 1, s)
@table(n1() - 1, 4)
def lw(a: Nat, j: Nat) -> Real:
    return 1 / d1(a + 1) if j == 0 else 1 / d2(a + 1) if j == 1 else 1 / d3(a + 1) if j == 2 else hc(a + 1) ** 5 / (64 * (alo(a + 1) / 100000))
def MK(c: Nat, d: Nat) -> Real:
    return 13 * Dm(c, d) - sum(Rh(k, c) * GN(k, l) * Rh(l, d) for k in range(KK()) for l in range(KK()))
def dg(s: Nat) -> Real:
    return 0 if s < KK() else 1 if s < KK() + 3 else -(1000 / hc(pin(s)) ** 2)
assert psd(KK(), lambda k, l: (real(1) if k == l else 0) - sum(1 * Ek(k, l, a) for a in range(n1())))
assert all(0 < wlo(a) for a in range(n1())) and psd(KK(), lambda c, d: Rm(c, d) - 2 * Mm(c, d) - sum(Mm(k, c) * Gw(k, l) * Mm(l, d) for k in range(KK()) for l in range(KK())))
assert all(cq(q) <= nc() and gr(cq(q)) <= tq(q) and tq(q) <= gr(cq(q) + 1) for q in range(6))
assert (Pq(0, 1, 0) * gr(1) <= Sg(1) / 2 - 8 and 0 < Pq(0, n1(), 0) and all(a < n1() or epa(a) / 2 <= Uc(0, a) for a in range(nc() + 1))
    and all(a == 0 or (0 < alo(a) and 0 <= ae0(a) and 0 < d1(a) and 0 < d2(a) and 0 < d3(a)) for a in range(n1())))
assert psd(SS, lambda s, t: (MK(s, t) if s < KK() and t < KK() else 0) + (dg(s) if s == t else 0) - 2 * Cn(s, t) - 1 / Pq(0, n1(), 0) * (tv(n1(), s) * tv(n1(), t))
    - sum(lw(a, j) * (ll(a, j, s) * ll(a, j, t)) for a in range(n1() - 1) for j in range(4)))
assert all(0 < thb(b) and left(b) <= 0.0000001 for b in range(nc() + 1))
total = total0 + sum(2 * xf(j) ** 2 * sum(zz(b, j, k) * Ek(k, l, b) * zz(b, j, l) for k in range(KK()) for l in range(KK())) for b in range(nc() + 1) for j in range(2 * KK()))

assert show(total) + 0.0000001 < 22.47303
```

The certificate's arrays, by value or by size: nc = 5813; n1 = 5427; gr: 5816; Fv: 5816; Sg: 5816; rk0 = 48; rk1 = 19; rk2 = 17; fa: 5814 × 48; fb: 5814 × 48; fp: 5814 × 19; fd: 5814 × 17; ref0: 48; ref1: 19; ref2: 17; uno: 5814; mp = 30; ym: 31; mn = 2500; yn: 2501; v0: 5814; vs: 5814; Tb: 5814; gam: 5814; pc: 5814 × 4; al: 5814 × 3; Pq: 2 × 5428 × 10; KK = 9; zz: 5814 × 18 × 9; eix: 5814; ewt: 5814; emat: 2 × 26 × 5814; enuc: 2 × 6 × 5814; ev: 9 × 5816; Rm: 9 × 9; Dm: 9 × 9; Mm: 9 × 9; Cb: 5814 × 9 × 9; Lb: 5814 × 9 × 9; thb: 5814; cq = [5434, 0, 5516, 5193, 5516, 5516]; NS = 24; pin: 36; Cn: 36 × 36; tt: 5428 × 36; ch: 5428 × 3.

The calls to `show` printed:

```text
[22.46475105273989362438436 +/- 2.53e-24]
```

## Proof

Comments that start with `-->` or `/->` are Lean's own output: what is new in the first goal and its hypotheses before the next tactic, apart from very long entries. In them, … is a subterm that hasn't changed since that goal or hypothesis was last shown.

```lean
-- Left out here: 1158 repetitive declarations (Config, unit, unitOf, …, negInv).
section
noncomputable section
namespace LB
open QM Filter Topology QM.Smoothing
variable {N up : ℕ} {f g h V : Config N → ℝ} {F G : ℕ → Config N → ℝ}
def sys (V : Config N → ℝ) : Particles N := ⟨fun _ => 1, V, fun _ => True⟩
def Q (V f g : Config N → ℝ) : ℝ := form (sys V) f g
def dot (f g : Config N → ℝ) (x : Config N) : ℝ := ∑ i, ∑ k, pd (unitOf i k) f x * pd (unitOf i k) g x
theorem Q_eq (V f g : Config N → ℝ) : Q V f g = ∫ x, dot f g x / 2 + V x * (f x * g x) := by
  simp [Q, form, sys, dot, Finset.sum_div]
theorem Q_split (hV : Weight V) (hf : Trial f) (hg : Trial g) : Q V f g =
    (∑ i, ∑ k, ∫ x, pd (unitOf i k) f x * pd (unitOf i k) g x) / 2 + ∫ x, (V x * f x) * g x := by
  simp (disch := fun_prop) only [Q_eq, dot, integral_add, integral_div, integral_finsetSum, mul_assoc]

structure Bd (F : ℕ → Config N → ℝ) : Prop where
  mem : ∀ n, MemLp (F n) 2
  le : ∃ C, ∀ n, ∫ x, F n x ^ 2 ≤ C

theorem amgm (hf : MemLp f 2) (hg : MemLp g 2) (a b : ℝ) :
    2 * a * b * ∫ x, f x * g x ≤ a ^ 2 * (∫ x, f x ^ 2) + b ^ 2 * ∫ x, g x ^ 2 := by
  rw [← integral_const_mul, ← integral_const_mul, ← integral_const_mul,
    ← integral_add (hf.integrable_sq.const_mul _) (hg.integrable_sq.const_mul _)]
  --> ⊢ ∫ (a_1 : Config N), 2 * a * b * (f a_1 * g a_1) ≤ ∫ (a_1 : Config N), a ^ 2 * f a_1 ^ 2 + b ^ 2 * g a_1 ^ 2
  refine integral_mono ((hf.integrable_mul hg).const_mul _)
    ((hf.integrable_sq.const_mul _).add (hg.integrable_sq.const_mul _)) fun x => ?_
  --> x : Config N  ⊢ 2 * a * b * (f x * g x) ≤ a ^ 2 * f x ^ 2 + b ^ 2 * g x ^ 2
  dsimp only; nlinarith [sq_nonneg (a * f x - b * g x)]

theorem Bd.add (hF : Bd F) (hG : Bd G) : Bd fun n x => F n x + G n x := by
  obtain ⟨m1, A, hA⟩ := hF; obtain ⟨m2, B, hB⟩ := hG
  --> m1 : ∀ (n : ℕ), MemLp (F n) 2 volume;  A : ℝ;  hA : ∀ (n : ℕ), ∫ (x : Config N), F n x ^ 2 ≤ A
  --> m2 : ∀ (n : ℕ), MemLp (G n) 2 volume;  B : ℝ;  hB : ∀ (n : ℕ), ∫ (x : Config N), G n x ^ 2 ≤ B
  refine ⟨fun n => (m1 n).add (m2 n), 2 * (A + B), fun n => ?_⟩
  --> n : ℕ  ⊢ ∫ (x : Config N), (F n x + G n x) ^ 2 ≤ 2 * (A + B)
  have : ∫ x, (F n x + G n x) ^ 2 ≤ ∫ x, 2 * (F n x ^ 2 + G n x ^ 2) :=
    integral_mono ((m1 n).add (m2 n)).integrable_sq (((m1 n).integrable_sq.add (m2 n).integrable_sq).const_mul _)
      fun x => by dsimp only; /-> x : Config N  ⊢ (F n x + G n x) ^ 2 ≤ 2 * (F n x ^ 2 + G n x ^ 2) -/ nlinarith [sq_nonneg (F n x - G n x)]
  rw [integral_const_mul, integral_add (m1 n).integrable_sq (m2 n).integrable_sq] at this
  --> this : … ≤ 2 * (∫ (a : Config N), F n a ^ 2 ∂volume + ∫ (a : Config N), G n a ^ 2 ∂volume)
  linarith [hA n, hB n]
theorem Bd.zero : Bd fun _ (_ : Config N) => 0 := ⟨fun _ => by simp, 0, by simp⟩
theorem Bd.sum {ι : Type*} (s : Finset ι) {F : ι → ℕ → Config N → ℝ} (h : ∀ i ∈ s, Bd (F i)) :
    Bd fun n x => ∑ i ∈ s, F i n x := by
  classical
  induction s using Finset.induction with
  --> h : ∀ i ∈ ∅, Bd (F i)  ⊢ Bd fun n x => ∑ i ∈ ∅, F i n x
  | empty => simpa using Bd.zero
  --> a : ι;  ha : a ∉ s;  ih : (∀ i ∈ s, Bd (F i)) → Bd fun n x => ∑ i ∈ s, F i n x
  --> h : ∀ i ∈ insert a s, Bd (F i)  ⊢ Bd fun n x => ∑ i ∈ insert a s, F i n x
  | insert a s ha ih => simpa [Finset.sum_insert ha] using (h a (by simp)).add (ih fun i hi => h i (by simp [hi]))
theorem Bd.congr (hF : Bd F) (h : ∀ n, ∀ᵐ x, F n x = G n x) : Bd G := by
  obtain ⟨m1, A, hA⟩ := hF
  --> m1 : ∀ (n : ℕ), MemLp (F n) 2 volume;  A : ℝ;  hA : ∀ (n : ℕ), ∫ (x : Config N), F n x ^ 2 ≤ A
  refine ⟨fun n => (m1 n).ae_eq (h n), A, fun n => le_trans (le_of_eq ?_) (hA n)⟩
  --> n : ℕ  ⊢ ∫ (x : Config N), G n x ^ 2 = ∫ (x : Config N), F n x ^ 2
  exact integral_congr_ae ((h n).mono fun x hx => by simp [hx])
theorem Bd.mul (hF : Bd F) (hg : Measurable g) {C : ℝ} (hC : ∀ x, |g x| ≤ C) : Bd fun n x => g x * F n x := by
  obtain ⟨m1, A, hA⟩ := hF
  --> m1 : ∀ (n : ℕ), MemLp (F n) 2 volume;  A : ℝ;  hA : ∀ (n : ℕ), ∫ (x : Config N), F n x ^ 2 ≤ A
  have m (n) : MemLp (fun x => g x * F n x) 2 := (m1 n).of_le_mul (c := C) (hg.aestronglyMeasurable.mul (m1 n).1)
    (.of_forall fun x => by simp only [norm_mul, Real.norm_eq_abs]; gcongr; /-> n : ℕ;  x : Config N  ⊢ |g x| ≤ C -/ exact hC x)
  refine ⟨m, C ^ 2 * A, fun n => le_trans ?_ (mul_le_mul_of_nonneg_left (hA n) (sq_nonneg C))⟩
  --> n : ℕ  ⊢ ∫ (x : Config N), (g x * F n x) ^ 2 ≤ C ^ 2 * ∫ (x : Config N), F n x ^ 2
  rw [← integral_const_mul]
  --> ⊢ ∫ (x : Config N), (g x * F n x) ^ 2 ≤ ∫ (a : Config N), C ^ 2 * F n a ^ 2
  refine integral_mono (m n).integrable_sq ((m1 n).integrable_sq.const_mul _) fun x => ?_
  --> x : Config N  ⊢ (g x * F n x) ^ 2 ≤ C ^ 2 * F n x ^ 2
  dsimp only; rw [mul_pow, ← sq_abs (g x)]; gcongr; /-> ⊢ |g x| ≤ C -/ exact hC x
theorem Bd.const_mul (hF : Bd F) (c : ℝ) : Bd fun n x => c * F n x := hF.mul measurable_const fun _ => le_rfl
theorem Bd.comp (hF : Bd F) (m : ℕ → ℕ) : Bd fun n => F (m n) := ⟨fun _ => hF.mem _, hF.le.imp fun _ h _ => h _⟩
theorem Bd.pair (hF : Bd F) (hG : Bd G) : ∃ C, ∀ n, ∫ x, F n x * G n x ≤ C := by
  obtain ⟨m1, A, hA⟩ := hF; obtain ⟨m2, B, hB⟩ := hG
  --> m1 : ∀ (n : ℕ), MemLp (F n) 2 volume;  A : ℝ;  hA : ∀ (n : ℕ), ∫ (x : Config N), F n x ^ 2 ≤ A
  --> m2 : ∀ (n : ℕ), MemLp (G n) 2 volume;  B : ℝ;  hB : ∀ (n : ℕ), ∫ (x : Config N), G n x ^ 2 ≤ B
  exact ⟨(A + B) / 2, fun n => by linarith [amgm (m1 n) (m2 n) 1 1, hA n, hB n]⟩

structure H1 (F : ℕ → Config N → ℝ) : Prop where
  trial : ∀ n, Trial (F n)
  val : Bd F
  der : ∀ i k, Bd fun n => pd (unitOf i k) (F n)

theorem H1.add (hF : H1 F) (hG : H1 G) : H1 fun n x => F n x + G n x := by
  refine ⟨fun n => (hF.1 n).add (hG.1 n), hF.2.add hG.2, fun i k => ((hF.3 i k).add (hG.3 i k)).congr fun n => ?_⟩
  --> i : Fin N;  k : Fin 3;  n : ℕ
  --> ⊢ ∀ᵐ (x : Config N), pd (unitOf i k) (F n) x + pd (unitOf i k) (G n) x = pd (unitOf i k) (fun x => F n x + G n x) x
  filter_upwards [(hF.1 n).ae_differentiableAt, (hG.1 n).ae_differentiableAt] with x a b
  --> x : Config N;  a : DifferentiableAt ℝ (F n) x;  b : DifferentiableAt ℝ (G n) x
  rw [pd_add a b]
theorem H1.sum {ι : Type*} (s : Finset ι) {F : ι → ℕ → Config N → ℝ} (h : ∀ i, H1 (F i)) :
    H1 fun n x => ∑ i ∈ s, F i n x := by
  classical
  induction s using Finset.induction with
  --> ⊢ H1 fun n x => ∑ i ∈ ∅, F i n x
  | empty => exact ⟨fun _ => by simp only [Finset.sum_empty]; exact Trial.zero, by simpa using Bd.zero,
      fun i k => Bd.zero.congr (by simp [pd])⟩
  --> a : ι;  ha : a ∉ s;  ih : H1 fun n x => ∑ i ∈ s, F i n x  ⊢ H1 fun n x => ∑ i ∈ insert a s, F i n x
  | insert a s ha ih => simpa [Finset.sum_insert ha] using (h a).add ih
theorem H1.mul (hF : H1 F) {a : Space → ℝ} (ha : Trial a) (j : Fin N) : H1 fun n x => a (x j) * F n x := by
  obtain ⟨C, hC⟩ := ha.rapid.decay 0
  --> C : ℝ;  hC : ∀ (x : Space), (1 + ‖x‖) ^ 0 * |a x| ≤ C
  simp only [pow_zero, one_mul] at hC
  --> hC : ∀ (x : Space), |a x| ≤ C
  have ma : Measurable fun x : Config N => a (x j) := ha.measurable.comp (measurable_pi_apply j)
  have ta := ha.tempered
  --> ta : Tempered a
  refine ⟨fun n => by have := hF.1 n; fun_prop, hF.2.mul ma fun x => hC _, fun i k => ?_⟩
  --> i : Fin N;  k : Fin 3  ⊢ Bd fun n => pd (unitOf i k) fun x => a (x j) * F n x
  have r : Rapid (pd (unit k) a) := by fun_prop
  obtain ⟨D, hD⟩ := r.decay 0
  --> D : ℝ;  hD : ∀ (x : Space), (1 + ‖x‖) ^ 0 * |pd (unit k) a x| ≤ D
  simp only [pow_zero, one_mul] at hD
  --> hD : ∀ (x : Space), |pd (unit k) a x| ≤ D
  refine (((hF.2.mul (r.measurable.comp (measurable_pi_apply j)) fun x => hD (x j)).const_mul (if j = i then 1 else 0)).add
    ((hF.3 i k).mul ma fun x => hC _)).congr fun n => ?_
  --> n : ℕ
  --> ⊢ ∀ᵐ (x : Config N), (if j = i then 1 else 0) * ((pd (unit k) a ∘ fun f => f j) x * F n x) + a (x j) * pd (unitOf i k) (F n) x = pd (unitOf i k) (fun x => a (x j) * F n x) x
  filter_upwards [(hF.1 n).ae_differentiableAt, ae_particle ha.ae_differentiableAt j] with x b c
  --> x : Config N;  b : DifferentiableAt ℝ (F n) x;  c : DifferentiableAt ℝ a (x j)
  rw [pd_mul (f := fun x : Config N => a (x j)) (by fun_prop) b, pd_particle _ _ _ c]
  --> ⊢ … = (if j = i then pd (unit k) a (x j) else 0) * F n x + a (x j) * pd (unitOf i k) (F n) x
  split_ifs <;> simp

theorem to_zero {a b : ℕ → ℝ} (C : ℝ) (hb : Tendsto b atTop (𝓝 0)) (h : ∀ n, a n ^ 2 ≤ b n * C) :
    Tendsto a atTop (𝓝 0) :=
  squeeze_zero_norm (fun n => Real.abs_le_sqrt (h n)) (by simpa using (hb.mul_const C).sqrt)

structure Good (up : ℕ) (V : Config N → ℝ) : Prop where
  weight : Weight₂ V
  hardy : ∀ F, (∀ n, Test (F n)) → H1 F → Bd fun n x => V x * F n x
  pos : ∀ f, Trial f → Pauli up f → 0 ≤ Q V f f

structure MinSeq (up : ℕ) (V : Config N → ℝ) (F : ℕ → Config N → ℝ) : Prop where
  test : ∀ n, Test (F n)
  pauli : ∀ n, Pauli up (F n)
  h1 : H1 F
  norm : Tendsto (fun n => ∫ x, F n x ^ 2) atTop (𝓝 1)
  energy : Tendsto (fun n => Q V (F n) (F n)) atTop (𝓝 0)

theorem Good.bounded (hV : Good up V) (hG : H1 G) : ∃ C, ∀ n, Q V (G n) (G n) ≤ C := by
  have w := hV.weight.weight
  --> w : Weight V
  have : ∀ n, ∃ f, Test f ∧ Q V (G n) (G n) - 1 < Q V f f ∧ (∫ x, f x ^ 2) < (∫ x, G n x ^ 2) + 1 ∧
      ∀ i k, (∫ x, pd (unitOf i k) f x ^ 2) < (∫ x, pd (unitOf i k) (G n) x ^ 2) + 1 := by
    intro n
    --> n : ℕ
    obtain ⟨A, hA⟩ := (hG.1 n).exists_approximates
    --> A : ℕ → Config N → ℝ;  hA : Approximates A (G n)
    obtain ⟨m, hm⟩ := (((hA.tendsto_form (S := sys V) hA w).eventually_const_lt (sub_one_lt _)).and
      ((hA.value.sq.integral.eventually_lt_const (lt_add_one _)).and (eventually_all.2 fun i => eventually_all.2 fun k =>
      (hA.slope (unitOf i k)).sq.integral.eventually_lt_const (lt_add_one _)))).exists
    --> m : ℕ
    --> hm : form (sys V) (G n) (G n) - 1 < form (sys V) (A m) (A m) ∧ ∫ (x : Config N), A m x ^ 2 < (∫ (x : Config N), G n x ^ 2) + 1 ∧ ∀ (i : Fin N) (i_1 : Fin 3), ∫ (x : Config N), pd (unitOf i i_1) (A m) x ^ 2 < (∫ (x : Config N), pd (unitOf i i_1) (G n) x ^ 2) + 1
    exact ⟨A m, hA.test m, hm⟩
  choose F t q a b using this
  --> F : ℕ → Config N → ℝ;  t : ∀ (n : ℕ), Test (F n)
  --> q : ∀ (n : ℕ), Q V (G n) (G n) - 1 < Q V (F n) (F n)
  --> a : ∀ (n : ℕ), ∫ (x : Config N), F n x ^ 2 < (∫ (x : Config N), G n x ^ 2) + 1
  --> b : ∀ (n : ℕ) (i : Fin N) (k : Fin 3), ∫ (x : Config N), pd (unitOf i k) (F n) x ^ 2 < (∫ (x : Config N), pd (unitOf i k) (G n) x ^ 2) + 1
  have hF : H1 F := ⟨fun n => (t n).trial, ⟨fun n => (t n).memLp, hG.2.le.elim fun C h => ⟨C + 1, fun n => by linarith [h n, a n]⟩⟩,
    fun i k => ⟨fun n => ((t n).pd _).memLp, (hG.3 i k).le.elim fun C h => ⟨C + 1, fun n => by linarith [h n, b n i k]⟩⟩⟩
  obtain ⟨C, hC⟩ := (hV.hardy F t hF).pair hF.2
  --> C : ℝ;  hC : ∀ (n : ℕ), ∫ (x : Config N), V x * F n x * F n x ≤ C
  choose D hD using fun i k => (hF.3 i k).pair (hF.3 i k)
  --> D : Fin N → Fin 3 → ℝ
  --> hD : ∀ (i : Fin N) (k : Fin 3) (n : ℕ), ∫ (x : Config N), pd (unitOf i k) (F n) x * pd (unitOf i k) (F n) x ≤ D i k
  refine ⟨(∑ i, ∑ k, D i k) / 2 + C + 1, fun n => ?_⟩
  --> n : ℕ  ⊢ Q V (G n) (G n) ≤ (∑ i, ∑ k, D i k) / 2 + C + 1
  have : Q V (F n) (F n) ≤ (∑ i, ∑ k, D i k) / 2 + C := by
    rw [Q_split w (hF.1 n) (hF.1 n)]; gcongr; /-> i : Fin N;  a✝¹ : i ∈ Finset.univ;  k : Fin 3;  a✝ : k ∈ Finset.univ  ⊢ ∫ (x : Config N), pd (unitOf i k) (F n) x * pd (unitOf i k) (F n) x ≤ D i k -/ exacts [hD _ _ _, hC n]
  linarith [q n]

theorem Good.stationary (hV : Good up V) (hF : MinSeq up V F) (hG : H1 G) (hP : ∀ n, Pauli up (G n)) :
    Tendsto (fun n => Q V (F n) (G n)) atTop (𝓝 0) := by
  obtain ⟨C, hC⟩ := hV.bounded hG
  --> C : ℝ;  hC : ∀ (n : ℕ), Q V (G n) (G n) ≤ C
  refine to_zero C hF.energy fun n => ?_
  --> n : ℕ  ⊢ Q V (F n) (G n) ^ 2 ≤ Q V (F n) (F n) * C
  have sub : IsSubspace (Pauli (N := N) up) := ⟨by simp [Pauli], fun t f g a b i j h1 h2 x => by
    --> t : ℝ;  f g : (Fin N → Space) → ℝ;  a : Pauli up f;  b : Pauli up g;  i j : Fin N;  h1 : i ≠ j
    --> h2 : ↑i < up ↔ ↑j < up;  x : Fin N → Space  ⊢ (t • f + g) (x ∘ ⇑(Equiv.swap i j)) = -(t • f + g) x
    simp [a i j h1 h2 x, b i j h1 h2 x]; /-> ⊢ -(t * f x) + -g x = -g x + -(t * f x) -/ ring⟩
  have := ((isL2Form_form (S := sys V) hV.weight.weight).toIsForm.restrict sub).sq_le (fun f h => hV.pos f h.1 h.2)
    ⟨hF.h1.1 n, hF.pauli n⟩ ⟨hG.1 n, hP n⟩
  --> this : form (sys V) (F n) (G n) ^ 2 ≤ form (sys V) (F n) (F n) * form (sys V) (G n) (G n)
  exact this.trans (mul_le_mul_of_nonneg_left (hC n) (hV.pos _ (hF.h1.1 n) (hF.pauli n)))

theorem far {E : Type*} [NormedAddCommGroup E] {f : E → ℝ} (hf : HasCompactSupport f) : ∃ R, 0 < R ∧ ∀ x, R ≤ ‖x‖ → f x = 0 :=
  hf.exists_pos_le_norm

@[fun_prop] theorem test_blur (hg : Test g) (hf : Test f) (n : ℕ) : Test (blur g n f) := by
  obtain ⟨A, -, hA⟩ := far hg.compact; obtain ⟨B, -, hB⟩ := far hf.compact
  --> A : ℝ;  hA : ∀ (x : Config N), A ≤ ‖x‖ → g x = 0;  B : ℝ;  hB : ∀ (x : Config N), B ≤ ‖x‖ → f x = 0
  refine ⟨contDiff_blur hg hf.continuous n, .intro (isCompact_closedBall 0 (A + B)) fun x hx => ?_⟩
  --> x : Config N;  hx : x ∉ Metric.closedBall 0 (A + B)  ⊢ blur g n f x = 0
  simp only [mem_closedBall_zero_iff, not_le] at hx
  --> hx : A + B < ‖x‖
  refine integral_eq_zero_of_ae (.of_forall fun y => ?_)
  --> y : Config N  ⊢ (fun y => g y * f (x - radius n • y)) y = 0 y
  rcases le_total A ‖y‖ with h | h
  --> h : A ≤ ‖y‖
  · simp [hA y h]
  --> h : ‖y‖ ≤ A
  · have := norm_sub_norm_le x (radius n • y)
    --> this : ‖x‖ - ‖radius n • y‖ ≤ ‖x - radius n • y‖
    rw [norm_smul, Real.norm_of_nonneg (radius_pos n).le] at this
    --> this : ‖x‖ - radius n * ‖y‖ ≤ ‖x - radius n • y‖
    simp [hB (x - radius n • y) (by nlinarith [radius_le n, norm_nonneg y])]

theorem blur_pair (hg : Test g) (hf : Test f) (hh : Test h) (n : ℕ) :
    Integrable (fun y => g y * ∫ x, f (x - radius n • y) * h x) ∧
    ∫ x, blur g n f x * h x = ∫ y, g y * ∫ x, f (x - radius n • y) * h x := by
  obtain ⟨C, hC⟩ := hf.compact.exists_bound_of_continuous hf.continuous
  --> C : ℝ;  hC : ∀ (x : Config N), ‖f x‖ ≤ C
  have c := hf.continuous
  --> c : Continuous f
  have I : Integrable (fun p : Config N × Config N => g p.1 * (f (p.2 - radius n • p.1) * h p.2)) (volume.prod volume) :=
    ((hg.integrable.mul_prod hh.integrable).bdd_mul (f := fun p : Config N × Config N => f (p.2 - radius n • p.1))
      (Continuous.aestronglyMeasurable (by fun_prop)) (.of_forall fun p => hC _)).congr (.of_forall fun p => by dsimp only; /-> p : Config N × Config N  ⊢ f (p.2 - radius n • p.1) * (g p.1 * h p.2) = g p.1 * (f (p.2 - radius n • p.1) * h p.2) -/ ring)
  simp only [← integral_const_mul, blur, ← integral_mul_const, mul_assoc]
  --> ⊢ Integrable (fun y => ∫ (a : Config N), g y * (f (a - radius n • y) * h a)) volume ∧ ∫ (x : Config N) (a : Config N), g a * (f (x - radius n • a) * h x) = ∫ (y : Config N) (a : Config N), g y * (f (a - radius n • y) * h a)
  exact ⟨I.integral_prod_left, (integral_integral_swap I).symm⟩

theorem blur_adj (hg : Test g) (ev : ∀ y, g (-y) = g y) (hf : Test f) (hh : Test h) (n : ℕ) :
    ∫ x, f x * blur g n h x = ∫ x, blur g n f x * h x := by
  simp only [mul_comm (f _)]
  --> ⊢ ∫ (x : Config N), blur g n h x * f x = ∫ (x : Config N), blur g n f x * h x
  rw [(blur_pair hg hf hh n).2, (blur_pair hg hh hf n).2, ← integral_neg_eq_self]
  --> ⊢ ∫ (x : Config N), g (-x) * ∫ (x_1 : Config N), h (x_1 - radius n • -x) * f x_1 = ∫ (y : Config N), g y * ∫ (x : Config N), f (x - radius n • y) * h x
  congr 1 with y
  --> y : Config N
  --> ⊢ g (-y) * ∫ (x : Config N), h (x - radius n • -y) * f x = g y * ∫ (x : Config N), f (x - radius n • y) * h x
  rw [ev, ← integral_sub_right_eq_self _ (radius n • y)]
  --> ⊢ g y * ∫ (x : Config N), h (x - radius n • y - radius n • -y) * f (x - radius n • y) ∂volume = …
  simp [mul_comm]

theorem blur_le (hg : Test g) (hf : Test f) (n : ℕ) {M : ℝ} (hM : ∫ y, |g y| ≤ M) (M0 : 0 < M) :
    ∫ x, blur g n f x ^ 2 ≤ M ^ 2 * ∫ x, f x ^ 2 := by
  have t := test_blur hg hf n
  --> t : Test (blur g n f)
  obtain ⟨I, e⟩ := blur_pair hg hf t n
  --> I : Integrable (fun y => g y * ∫ (x : Config N), f (x - radius n • y) * blur g n f x) volume
  --> e : ∫ (x : Config N), blur g n f x * blur g n f x = ∫ (y : Config N), g y * ∫ (x : Config N), f (x - radius n • y) * blur g n f x
  set B := (M ^ 2 * (∫ x, f x ^ 2) + ∫ x, blur g n f x ^ 2) / (2 * M) with hB
  have B0 : 0 ≤ B := by positivity
  have : ∫ x, blur g n f x * blur g n f x ≤ ∫ y, |g y| * B := by
    rw [e]; refine integral_mono I (hg.integrable.abs.mul_const _) fun y => (le_abs_self _).trans ?_
    --> y : Config N  ⊢ |g y * ∫ (x : Config N), f (x - radius n • y) * blur g n f x| ≤ |g y| * B
    rw [abs_mul]; refine mul_le_mul_of_nonneg_left ?_ (abs_nonneg _)
    --> ⊢ |∫ (x : Config N), f (x - radius n • y) * blur g n f x| ≤ B
    have a := amgm (f := fun x => f (x - radius n • y)) (Test.memLp (by fun_prop)) t.memLp M
    --> a : ∀ (b : ℝ), 2 * M * b * ∫ (x : Config N), f (x - radius n • y) * blur g n f x ≤ (M ^ 2 * ∫ (x : Config N), f (x - radius n • y) ^ 2) + b ^ 2 * ∫ (x : Config N), blur g n f x ^ 2
    simp only [integral_sub_right_eq_self (fun x => f x ^ 2)] at a
    --> a : ∀ (b : ℝ), … ≤ M ^ 2 * ∫ (x : Config N), f x ^ 2 ∂volume + …
    rw [abs_le', hB, le_div_iff₀ (by positivity), le_div_iff₀ (by positivity)]
    --> ⊢ (∫ (x : Config N), f (x - radius n • y) * blur g n f x) * (2 * M) ≤ (M ^ 2 * ∫ (x : Config N), f x ^ 2) + ∫ (x : Config N), blur g n f x ^ 2 ∧ (-…) * (2 * M) ≤ (M ^ 2 * ∫ (x : Config N), f x ^ 2) + ∫ (x : Config N), blur g n f x ^ 2
    constructor <;> linarith [a 1, a (-1)]
  rw [integral_mul_const] at this; simp only [← sq] at this
  --> this : ∫ (x : Config N), blur g n f x ^ 2 ≤ (∫ (a : Config N), |g a|) * B
  have e2 : M * B = (M ^ 2 * (∫ x, f x ^ 2) + ∫ x, blur g n f x ^ 2) / 2 := by rw [hB]; /-> ⊢ M * (… / (2 * M)) = ((M ^ 2 * ∫ (x : Config N), f x ^ 2) + ∫ (x : Config N), blur g n f x ^ 2) / 2 -/ field_simp
  linarith [mul_le_mul_of_nonneg_right hM B0]

theorem Bd.blur (hF : Bd F) (t : ∀ n, Test (F n)) (hg : Test g) (m : ℕ → ℕ) : Bd fun n => blur g (m n) (F n) := by
  obtain ⟨C, hC⟩ := hF.le
  --> C : ℝ;  hC : ∀ (n : ℕ), ∫ (x : Config N), F n x ^ 2 ≤ C
  exact ⟨fun n => (test_blur hg (t n) _).memLp, _, fun n => (blur_le hg (t n) _ (lt_add_one _).le (by positivity)).trans
    (mul_le_mul_of_nonneg_left (hC n) (sq_nonneg _))⟩

theorem sq_sub_le {u u' : ℝ → ℝ} (hu : ∀ r, HasDerivAt u (u' r) r) (c : Continuous u') {a b : ℝ} (hab : a ≤ b) :
    (u b - u a) ^ 2 ≤ (b - a) * ∫ r in a..b, u' r ^ 2 := …  -- left out, as it's proved elsewhere

theorem shift_le (hf : Test f) (v : Config N) : ∫ x, (f (x - v) - f x) ^ 2 ≤ ∫ x, pd v f x ^ 2 := by
  have t := hf.pd v
  --> t : Test (pd v f)
  have c := t.continuous
  --> c : Continuous (pd v f)
  have I : Integrable (fun p : ℝ × Config N => pd v f (p.2 + p.1 • v) ^ 2) ((volume.restrict (Set.Ioc (-1) 0)).prod volume) := by
    rw [integrable_prod_iff (Continuous.aestronglyMeasurable (by fun_prop))]
    --> ⊢ (∀ᵐ (x : ℝ) ∂volume.restrict (Set.Ioc (-1) 0), Integrable (fun y => pd v f ((x, y).2 + (x, y).1 • v) ^ 2) volume) ∧ Integrable (fun x => ∫ (y : Config N), ‖pd v f ((x, y).2 + (x, y).1 • v) ^ 2‖) (volume.restrict (Set.Ioc (-1) 0))
    refine ⟨.of_forall fun s => t.memLp.integrable_sq.comp_add_right (s • v), ?_⟩
    --> ⊢ Integrable (fun x => ∫ (y : Config N), ‖pd v f ((x, y).2 + (x, y).1 • v) ^ 2‖) (volume.restrict (Set.Ioc (-1) 0))
    simp only [integral_add_right_eq_self (fun x => ‖pd v f x ^ 2‖)]
    --> ⊢ Integrable (fun x => ∫ (x : Config N), ‖pd v f x ^ 2‖ ∂volume) (volume.restrict (Set.Ioc (-1) 0))
    exact integrable_const _
  refine (integral_mono (Test.integrable (by fun_prop)) I.integral_prod_right fun x => ?_).trans ?_
  --> x : Config N
  --> ⊢ (f (x - v) - f x) ^ 2 ≤ ∫ (x_1 : ℝ) in Set.Ioc (-1) 0, pd v f ((x_1, x).2 + (x_1, x).1 • v) ^ 2
  · have := sq_sub_le (u := fun s => f (x + s • v)) (u' := fun s => pd v f (x + s • v)) (fun r =>
      ((hf.differentiable _).hasFDerivAt.comp_hasDerivAt r (((hasDerivAt_id r).smul_const v).const_add x)).congr_deriv (by simp [pd]))
      (by fun_prop) (a := -1) (b := 0) (by simp)
    --> this : (f (x + 0 • v) - f (x + -1 • v)) ^ 2 ≤ (0 - -1) * ∫ (r : ℝ) in -1..0, pd v f (x + r • v) ^ 2
    rw [intervalIntegral.integral_of_le (by simp)] at this
    --> this : … ≤ (0 - -1) * ∫ (x_1 : ℝ) in Set.Ioc (-1) 0, pd v f (x + x_1 • v) ^ 2 ∂volume
    simp only [zero_smul, add_zero, neg_smul, one_smul, ← sub_eq_add_neg] at this
    --> this : (f x - f (x - v)) ^ 2 ≤ (0 - -1) * ∫ (x_1 : ℝ) in Set.Ioc (-1) 0, pd v f (x + x_1 • v) ^ 2 ∂volume
    dsimp only; /-> ⊢ (f (x - v) - f x) ^ 2 ≤ ∫ (x_1 : ℝ) in Set.Ioc (-1) 0, pd v f (x + x_1 • v) ^ 2 -/ linarith
  --> ⊢ ∫ (x : Config N), ∫ (x_1 : ℝ) in Set.Ioc (-1) 0, pd v f ((x_1, x).2 + (x_1, x).1 • v) ^ 2 ≤ ∫ (x : Config N), pd v f x ^ 2
  · rw [← integral_integral_swap (f := fun (s : ℝ) x => pd v f (x + s • v) ^ 2) I]
    --> ⊢ ∫ (x : ℝ) in Set.Ioc (-1) 0, ∫ (y : Config N), pd v f (y + x • v) ^ 2 ≤ ∫ (x : Config N), pd v f x ^ 2
    simp [integral_add_right_eq_self (fun x => pd v f x ^ 2)]

theorem pd_sq_le (f : Config N → ℝ) (v x : Config N) : pd v f x ^ 2 ≤ (∑ i, ‖v i‖ ^ 2) * dot f f x := by
  have e : v = ∑ p : Fin N × Fin 3, v p.1 p.2 • unitOf p.1 p.2 := by
    ext i k
    --> i : Fin N;  k : Fin 3  ⊢ (v i).ofLp k = ((∑ p, (v p.1).ofLp p.2 • unitOf p.1 p.2) i).ofLp k
    simp [Fintype.sum_prod_type_right, unitOf, unit, Pi.single_apply]
  have : pd v f x = ∑ p : Fin N × Fin 3, v p.1 p.2 * pd (unitOf p.1 p.2) f x := by
    conv_lhs => rw [e]
    --> ⊢ pd (∑ p, (v p.1).ofLp p.2 • unitOf p.1 p.2) f x = ∑ p, (v p.1).ofLp p.2 * pd (unitOf p.1 p.2) f x
    simp [pd]
  rw [this]
  --> ⊢ (∑ p, (v p.1).ofLp p.2 * pd (unitOf p.1 p.2) f x) ^ 2 ≤ (∑ i, ‖v i‖ ^ 2) * dot f f x
  refine (Finset.sum_mul_sq_le_sq_mul_sq _ _ _).trans (le_of_eq ?_)
  --> ⊢ (∑ i, (v i.1).ofLp i.2 ^ 2) * ∑ i, pd (unitOf i.1 i.2) f x ^ 2 = (∑ i, ‖v i‖ ^ 2) * dot f f x
  simp [Fintype.sum_prod_type, dot, EuclideanSpace.norm_sq_eq, ← sq]

def mol (x : Config N) : ℝ := bump x / ∫ y : Config N, bump y
@[fun_prop] theorem test_mol : Test (mol (N := N)) := test_bump.div_const _
theorem mol_nonneg (x : Config N) : 0 ≤ mol x :=
  div_nonneg (expNegInvGlue.nonneg _) (integral_nonneg fun _ => expNegInvGlue.nonneg _)
theorem int_mol : ∫ x : Config N, mol x = 1 := by simp only [mol, integral_div]; /-> ⊢ (∫ (y : Config N), bump y) / ∫ (y : Config N), bump y = 1 -/ exact div_self integral_bump
theorem mol_le (hf : Test f) (n : ℕ) : ∫ x, blur mol n f x ^ 2 ≤ ∫ x, f x ^ 2 := by
  simpa using blur_le test_mol hf n (M := 1) (by simp [abs_of_nonneg (mol_nonneg _), int_mol]) one_pos
theorem pd_mol (hf : Test f) (n : ℕ) (v) : pd v (blur mol n f) = blur mol n (pd v f) :=
  funext (pd_blur_eq test_mol hf.trial n v)

theorem mol_close (hf : Test f) (n : ℕ) : ∫ x, (blur mol n f x - f x) ^ 2 ≤ radius n ^ 2 * ∫ x, dot f f x := by
  have t := test_blur test_mol hf n
  --> t : Test (blur mol n f)
  have th := t.sub hf
  --> th : Test fun x => blur mol n f x - f x
  obtain ⟨I, e⟩ := blur_pair test_mol hf th n
  --> I : Integrable (fun y => mol y * ∫ (x : Config N), f (x - radius n • y) * (blur mol n f x - f x)) volume
  --> e : ∫ (x : Config N), blur mol n f x * (blur mol n f x - f x) = ∫ (y : Config N), mol y * ∫ (x : Config N), f (x - radius n • y) * (blur mol n f x - f x)
  set D := ∫ x, (blur mol n f x - f x) ^ 2 with hD
  --> ⊢ D ≤ radius n ^ 2 * ∫ (x : Config N), dot f f x
  set P := ∫ x, f x * (blur mol n f x - f x) with hP
  have : ∫ x, blur mol n f x * (blur mol n f x - f x) ≤ ∫ y : Config N, mol y * (P + (radius n ^ 2 * (∫ x, dot f f x) + D) / 2) := by
    rw [e]; refine integral_mono I (test_mol.integrable.mul_const _) fun y => ?_
    --> y : Config N  ⊢ mol y * ∫ (x : Config N), f (x - radius n • y) * (blur mol n f x - f x) ≤ …
    rcases le_total 1 (∑ i, ‖y i‖ ^ 2) with h | h
    --> h : 1 ≤ ∑ i, ‖y i‖ ^ 2
    · simp [mol, bump, expNegInvGlue.zero_of_nonpos (sub_nonpos.2 h)]
    --> h : ∑ i, ‖y i‖ ^ 2 ≤ 1
    refine mul_le_mul_of_nonneg_left ?_ (mol_nonneg y)
    --> ⊢ ∫ (x : Config N), f (x - radius n • y) * (blur mol n f x - f x) ≤ P + ((radius n ^ 2 * ∫ (x : Config N), dot f f x) + D) / 2
    have ts : Test fun x => f (x - radius n • y) := by fun_prop
    have a := amgm (ts.sub hf).memLp th.memLp 1 1
    --> a : 2 * 1 * 1 * ∫ (x : Config N), (f (x - radius n • y) - f x) * (blur mol n f x - f x) ≤ (1 ^ 2 * ∫ (x : Config N), (f (x - radius n • y) - f x) ^ 2) + 1 ^ 2 * ∫ (x : Config N), (blur mol n f x - f x) ^ 2
    simp only [sub_mul] at a
    --> a : 2 * 1 * 1 * ∫ (x : Config N), f (x - radius n • y) * (blur mol n f x - f x) - f x * (blur mol n f x - f x) ≤ …
    rw [integral_sub (ts.mul_smooth th.smooth).integrable (hf.mul_smooth th.smooth).integrable] at a
    --> a : 2 * 1 * 1 * ((∫ (a : Config N), f (a - radius n • y) * (blur mol n f a - f a)) - ∫ (a : Config N), f a * (blur mol n f a - f a)) ≤ …
    have b := shift_le hf (radius n • y)
    --> b : ∫ (x : Config N), (f (x - radius n • y) - f x) ^ 2 ≤ ∫ (x : Config N), pd (radius n • y) f x ^ 2
    have c : ∫ x, pd (radius n • y) f x ^ 2 ≤ ∫ x, radius n ^ 2 * dot f f x := by
      refine integral_mono (hf.pd _).memLp.integrable_sq (by unfold dot; fun_prop) fun x => ?_
      --> x : Config N  ⊢ pd (radius n • y) f x ^ 2 ≤ radius n ^ 2 * dot f f x
      dsimp only
      rw [show pd (radius n • y) f x = radius n * pd y f x by simp [pd], mul_pow]
      --> ⊢ radius n ^ 2 * pd y f x ^ 2 ≤ radius n ^ 2 * dot f f x
      gcongr
      --> ⊢ pd y f x ^ 2 ≤ dot f f x
      exact (pd_sq_le f y x).trans (mul_le_of_le_one_left (by simp only [dot, ← sq]; positivity) h)
    rw [integral_const_mul] at c
    --> c : ∫ (x : Config N), pd (radius n • y) f x ^ 2 ≤ radius n ^ 2 * ∫ (a : Config N), dot f f a
    linarith
  rw [integral_mul_const, int_mol] at this
  --> this : ∫ (x : Config N), blur mol n f x * (blur mol n f x - f x) ≤ 1 * (P + ((radius n ^ 2 * ∫ (x : Config N), dot f f x) + D) / 2)
  have e2 : D = (∫ x, blur mol n f x * (blur mol n f x - f x)) - P := by
    rw [← integral_sub (t.mul_smooth th.smooth).integrable (hf.mul_smooth th.smooth).integrable, hD]
    --> ⊢ ∫ (x : Config N), (blur mol n f x - f x) ^ 2 = ∫ (a : Config N), blur mol n f a * (blur mol n f a - f a) - f a * (blur mol n f a - f a)
    congr 1 with x; /-> x : Config N  ⊢ (blur mol n f x - f x) ^ 2 = blur mol n f x * (blur mol n f x - f x) - f x * (blur mol n f x - f x) -/ ring
  linarith

theorem int_perm (σ : Equiv.Perm (Fin N)) (f : Config N → ℝ) : ∫ x : Config N, f (x ∘ σ) = ∫ x, f x :=
  (volume_measurePreserving_piCongrLeft (fun _ : Fin N => Space) σ).symm.integral_comp' f

theorem pauli_mol (hf : Pauli up f) (n : ℕ) : Pauli up (blur mol n f) := by
  intro i j a b x
  --> i j : Fin N;  a : i ≠ j;  b : ↑i < up ↔ ↑j < up;  x : Fin N → Space
  --> ⊢ blur mol n f (x ∘ ⇑(Equiv.swap i j)) = -blur mol n f x
  rw [blur, ← int_perm (Equiv.swap i j), blur, ← integral_neg]
  --> ⊢ ∫ (x_1 : Config N), mol (x_1 ∘ ⇑(Equiv.swap i j)) * f (x ∘ ⇑(Equiv.swap i j) - radius n • x_1 ∘ ⇑(Equiv.swap i j)) = ∫ (a : Fin N → Space), -(mol a * f (x - radius n • a))
  congr 1 with y
  --> y : Config N
  --> ⊢ mol (y ∘ ⇑(Equiv.swap i j)) * f (x ∘ ⇑(Equiv.swap i j) - radius n • y ∘ ⇑(Equiv.swap i j)) = -(mol y * f (x - radius n • y))
  rw [← mul_neg, ← hf i j a b]
  --> ⊢ … = mol y * f ((x - radius n • y) ∘ ⇑(Equiv.swap i j))
  congr 1
  --> ⊢ mol (y ∘ ⇑(Equiv.swap i j)) = mol y
  simp only [mol, bump, Function.comp, Equiv.sum_comp (Equiv.swap i j) fun i => ‖y i‖ ^ 2]

theorem pd_swap (hf : Test f) (hg : Test g) (σ : Equiv.Perm (Fin N)) (h : ∀ x, f (x ∘ σ) = -g x) (i k x) :
    pd (unitOf i k) f (x ∘ σ) = -pd (unitOf (σ i) k) g x := by
  have := ((hg.differentiable x).hasFDerivAt.hasLineDerivAt (unitOf (σ i) k))
  --> this : HasLineDerivAt ℝ g ((fderiv ℝ g x) (unitOf (σ i) k)) x (unitOf (σ i) k)
  refine pd_of_line (hf.differentiable _) ((HasDerivAt.fun_neg this).congr_of_eventuallyEq (.of_forall fun t => ?_))
  --> t : ℝ  ⊢ (fun t => f (x ∘ ⇑σ + t • unitOf i k)) t = (fun i_1 => -g (x + i_1 • unitOf (σ i) k)) t
  dsimp only
  --> ⊢ f (x ∘ ⇑σ + t • unitOf i k) = -g (x + t • unitOf (σ i) k)
  rw [← h]; congr 1; funext j; /-> j : Fin N  ⊢ (x ∘ ⇑σ + t • unitOf i k) j = ((x + t • unitOf (σ i) k) ∘ ⇑σ) j -/ simp [unitOf, Pi.single_apply]

theorem Good.h2_step (hV : Good up V) (hF : MinSeq up V F) : ∃ C, ∀ n, ∀ᶠ m in atTop,
    ∑ i, ∑ k, ∑ j, ∑ l, ∫ x, pd (unitOf j l) (pd (unitOf i k) (blur mol n (F m))) x ^ 2 ≤ C := by
  have w := hV.weight.weight
  --> w : Weight V
  obtain ⟨mV, C, hC⟩ := hV.hardy F hF.test hF.h1
  --> mV : ∀ (n : ℕ), MemLp (fun x => V x * F n x) 2 volume;  C : ℝ
  --> hC : ∀ (n : ℕ), ∫ (x : Config N), (V x * F n x) ^ 2 ≤ C
  refine ⟨4 + ∑ i : Fin N, ∑ k : Fin 3, 4 * C, fun n => ?_⟩
  --> n : ℕ  ⊢ ∀ᶠ (m : ℕ) in atTop, … ≤ 4 + ∑ i, ∑ k, 4 * C
  have t := hF.test
  --> t : ∀ (n : ℕ), Test (F n)
  have t1 (m) := test_blur test_mol (t m) n
  --> t1 : ∀ (m : ℕ), Test (blur mol n (F m))
  have t2 (m) := test_blur test_mol (t1 m) n
  --> t2 : ∀ (m : ℕ), Test (blur mol n (blur mol n (F m)))
  let η (v : Config N) (m : ℕ) := pd v (pd v (blur mol n (blur mol n (F m))))
  have tη (v m) : Test (η v m) := ((t2 m).pd _).pd _
  let P (G : ℕ → Config N → ℝ) := ∃ g, Test g ∧ G = fun m => blur g n (blur mol n (F m))
  have Pd (G v) : P G → P fun m => pd v (G m) := by
    rintro ⟨g, hg, rfl⟩
    --> g : Config N → ℝ;  hg : Test g  ⊢ P fun m => pd v ((fun m => blur g n (blur mol n (F m))) m)
    refine ⟨fun y => (radius n)⁻¹ * pd v g y, by fun_prop, ?_⟩
    --> ⊢ (fun m => …) = fun m => blur (fun y => (radius n)⁻¹ * pd v g y) n (blur mol n (F m))
    funext m x; rw [pd_blur hg (t1 m).continuous, blur, blur, ← integral_const_mul]; /-> m : ℕ;  x : Config N  ⊢ ∫ (a : Config N), (radius n)⁻¹ * (pd v g a * blur mol n (F m) (x - radius n • a)) = ∫ (y : Config N), (radius n)⁻¹ * pd v g y * blur mol n (F m) (x - radius n • y) -/ simp only [mul_assoc]
  have Pb (G) : P G → Bd G := by
    rintro ⟨g, hg, rfl⟩; /-> g : Config N → ℝ;  hg : Test g  ⊢ Bd fun m => blur g n (blur mol n (F m)) -/ exact (hF.h1.2.blur t test_mol _).blur t1 hg _
  have Pη (v) : P (η v) := Pd _ v (Pd _ v ⟨mol, test_mol, rfl⟩)
  have hη (v) : H1 (η v) := ⟨fun m => (tη v m).trial, Pb _ (Pη v), fun i k => Pb _ (Pd _ _ (Pη v))⟩
  have st := hV.stationary hF (H1.sum .univ fun i => H1.sum .univ fun k => hη (unitOf i k)) fun m i j a b x => by
    --> m : ℕ;  i j : Fin N;  a : i ≠ j;  b : ↑i < up ↔ ↑j < up;  x : Fin N → Space
    --> ⊢ ∑ i_1, ∑ i_2, η (unitOf i_1 i_2) m (x ∘ ⇑(Equiv.swap i j)) = -∑ i, ∑ i_1, η (unitOf i i_1) m x
    have p := pauli_mol (pauli_mol (hF.pauli m) n) n i j a b
    --> p : ∀ (x : Fin N → Space), blur mol n (blur mol n (F m)) (x ∘ ⇑(Equiv.swap i j)) = -blur mol n (blur mol n (F m)) x
    simp only [η, pd_swap ((t2 m).pd _) ((t2 m).pd _) _ (pd_swap (t2 m) (t2 m) _ p _ _), Finset.sum_neg_distrib]
    --> ⊢ -∑ x_1, ∑ x_2, pd (unitOf ((Equiv.swap i j) x_1) x_2) (pd (unitOf ((Equiv.swap i j) x_1) x_2) (blur mol n (blur mol n (F m)))) x = -∑ x_1, ∑ x_2, pd (unitOf x_1 x_2) (pd (unitOf x_1 x_2) (blur mol n (blur mol n (F m)))) x
    exact congrArg _ (Equiv.sum_comp (Equiv.swap i j) fun i => ∑ k, η (unitOf i k) m x)
  --> st : Tendsto (fun n => Q V (F n) fun x => ∑ i, ∑ i_1, η (unitOf i i_1) n x) atTop (𝓝 0)
  filter_upwards [st.eventually_const_lt (show (-1 : ℝ) < 0 by simp)] with m hm
  --> m : ℕ;  hm : -1 < Q V (F m) fun x => ∑ i, ∑ i_1, η (unitOf i i_1) m x
  have key (v) : ∑ j, ∑ l, ∫ x, pd (unitOf j l) (pd v (blur mol n (F m))) x ^ 2 ≤
      -2 * Q V (F m) (η v m) + 2 * C + (∫ x, pd v (pd v (blur mol n (F m))) x ^ 2) / 2 := by
    have e (u) : ∫ x, pd u (F m) x * pd u (η v m) x = -∫ x, pd u (pd v (blur mol n (F m))) x ^ 2 := by
      simp only [η]
      --> ⊢ ∫ (x : Config N), pd u (F m) x * pd u (pd v (pd v (blur mol n (blur mol n (F m))))) x = …
      rw [pd_mol (t1 m), pd_mol ((t1 m).pd _), pd_mol (((t1 m).pd _).pd _),
        blur_adj test_mol (by simp [mol, bump]) ((t m).pd _) ((((t1 m).pd _).pd _).pd _), ← pd_mol (t m)]
      --> ⊢ ∫ (x : Config N), pd u (blur mol n (F m)) x * pd u (pd v (pd v (blur mol n (F m)))) x = …
      simp only [pd_comm (v := u) ((t1 m).pd v).smooth v]
      --> ⊢ ∫ (x : Config N), pd u (blur mol n (F m)) x * pd v (pd u (pd v (blur mol n (F m)))) x = …
      rw [by_parts ((t1 m).pd _).tempered (((t1 m).pd _).pd _).trial]
      --> ⊢ -∫ (x : Config N), pd v (pd u (blur mol n (F m))) x * pd u (pd v (blur mol n (F m))) x = …
      simp only [pd_comm (v := v) (t1 m).smooth u, sq]
    have a := amgm (mV m) (tη v m).memLp 2 1
    --> a : 2 * 2 * 1 * ∫ (x : Config N), V x * F m x * η v m x ≤ (2 ^ 2 * ∫ (x : Config N), (V x * F m x) ^ 2) + 1 ^ 2 * ∫ (x : Config N), η v m x ^ 2
    have b : ∫ x, η v m x ^ 2 ≤ ∫ x, pd v (pd v (blur mol n (F m))) x ^ 2 := by
      simp only [η]; rw [pd_mol (t1 m), pd_mol ((t1 m).pd _)]; /-> ⊢ ∫ (x : Config N), blur mol n (pd v (pd v (blur mol n (F m)))) x ^ 2 ≤ … -/ exact mol_le (((t1 m).pd _).pd _) n
    rw [Q_split w (t m).trial (tη v m).trial]
    --> ⊢ … ≤ -2 * ((∑ i, ∑ k, ∫ (x : Config N), pd (unitOf i k) (F m) x * pd (unitOf i k) (η v m) x) / 2 + ∫ (x : Config N), V x * F m x * η v m x) + 2 * C + …
    simp only [e, Finset.sum_neg_distrib]
    --> ⊢ … ≤ -2 * ((-∑ x, ∑ x_1, ∫ (x_2 : Config N), pd (unitOf x x_1) (pd v (blur mol n (F m))) x_2 ^ 2) / 2 + …) + 2 * C + …
    linarith [hC m]
  have k2 (i k) : ∑ j, ∑ l, ∫ x, pd (unitOf j l) (pd (unitOf i k) (blur mol n (F m))) x ^ 2 ≤
      -4 * Q V (F m) (η (unitOf i k) m) + 4 * C := by
    have := Finset.single_le_sum (f := fun p : Fin N × Fin 3 => ∫ x, pd (unitOf p.1 p.2) (pd (unitOf i k) (blur mol n (F m))) x ^ 2)
      (fun _ _ => by positivity) (Finset.mem_univ (i, k))
    --> this : ∫ (x : Config N), pd (unitOf (i, k).1 (i, k).2) (pd (unitOf i k) (blur mol n (F m))) x ^ 2 ≤ ∑ x, ∫ (x_1 : Config N), pd (unitOf x.1 x.2) (pd (unitOf i k) (blur mol n (F m))) x_1 ^ 2
    simp only [Fintype.sum_prod_type] at this
    --> this : ∫ (x : Config N), pd (unitOf i k) … x ^ 2 ≤ ∑ x, ∑ x_1, ∫ (x_2 : Config N), pd (unitOf x x_1) … x_2 ^ 2
    linarith [key (unitOf i k)]
  refine (Finset.sum_le_sum fun i _ => Finset.sum_le_sum fun k _ => k2 i k).trans ?_
  --> ⊢ ∑ i, ∑ i_1, (-4 * Q V (F m) (η (unitOf i i_1) m) + 4 * C) ≤ 4 + ∑ i, ∑ k, 4 * C
  have := form_sum_sum (S := sys V) (u := fun _ : Unit => F m) (w := fun p : Fin N × Fin 3 => η (unitOf p.1 p.2) m) w .univ .univ 1 1
    (fun _ _ => (t m).trial) (fun _ _ => (tη _ _).trial)
  --> this : (form (sys V) (fun x => ∑ i, 1 i * F m x) fun x => ∑ j, 1 j * η (unitOf j.1 j.2) m x) = ∑ i, ∑ j, 1 i * form (sys V) (F m) (η (unitOf j.1 j.2) m) * 1 j
  simp [Fintype.sum_prod_type] at this
  --> this : (form (sys V) (fun x => F m x) fun x => ∑ x_1, ∑ x_2, η (unitOf x_1 x_2) m x) = ∑ x, ∑ x_1, form (sys V) (F m) (η (unitOf x x_1) m)
  simp only [Finset.sum_add_distrib, ← Finset.mul_sum, Q] at hm ⊢
  --> hm : -1 < form (sys V) (F m) fun x => ∑ i, ∑ i_1, η (unitOf i i_1) m x
  --> ⊢ -4 * ∑ i, ∑ i_1, form (sys V) (F m) (η (unitOf i i_1) m) + 4 * ∑ i, ∑ i, C ≤ 4 + 4 * ∑ i, ∑ i, C
  linarith

theorem Good.h2 (hV : Good up V) (hF : MinSeq up V F) :
    ∃ G, MinSeq up V G ∧ ∀ i k, H1 fun n => pd (unitOf i k) (G n) := by
  have w := hV.weight.weight
  --> w : Weight V
  obtain ⟨C, hC⟩ := hV.h2_step hF
  --> C : ℝ
  --> hC : ∀ (n : ℕ), ∀ᶠ (m : ℕ) in atTop, ∑ i, ∑ k, ∑ j, ∑ l, ∫ (x : Config N), pd (unitOf j l) (pd (unitOf i k) (blur mol n (F m))) x ^ 2 ≤ C
  choose m hm ge using fun n => ((hC n).and (eventually_ge_atTop n)).exists
  --> m : ℕ → ℕ
  --> hm : ∀ (n : ℕ), ∑ i, ∑ k, ∑ j, ∑ l, ∫ (x : Config N), pd (unitOf j l) (pd (unitOf i k) (blur mol n (F (m n)))) x ^ 2 ≤ C
  --> ge : ∀ (n : ℕ), n ≤ m n
  have tm : Tendsto m atTop atTop := tendsto_atTop_mono ge tendsto_id
  have t (n) := hF.test (m n)
  --> t : ∀ (n : ℕ), Test (F (m n))
  let G (n) := blur mol n (F (m n))
  have tG (n) : Test (G n) := test_blur test_mol (t n) n
  have pG (n) : Pauli up (G n) := pauli_mol (hF.pauli _) _
  have hG : H1 G := ⟨fun n => (tG n).trial, (hF.h1.2.comp m).blur t test_mol _, fun i k => by
    --> i : Fin N;  k : Fin 3  ⊢ Bd fun n => pd (unitOf i k) (G n)
    simp only [G, pd_mol (t _)]; /-> ⊢ Bd fun n => blur mol n (pd (unitOf i k) (F (m n))) -/ exact ((hF.h1.3 i k).comp m).blur (fun n => (t n).pd _) test_mol _⟩
  choose D hD using fun i k => (hF.h1.3 i k).pair (hF.h1.3 i k)
  --> D : Fin N → Fin 3 → ℝ
  --> hD : ∀ (i : Fin N) (k : Fin 3) (n : ℕ), ∫ (x : Config N), pd (unitOf i k) (F n) x * pd (unitOf i k) (F n) x ≤ D i k
  have small (A) (hA : Bd A) : Tendsto (fun n => ∫ x, (G n x - F (m n) x) * A n x) atTop (𝓝 0) := by
    obtain ⟨B, hB⟩ := hA.le
    --> B : ℝ;  hB : ∀ (n : ℕ), ∫ (x : Config N), A n x ^ 2 ≤ B
    have tt : Tendsto (fun n => ∫ x, (G n x - F (m n) x) ^ 2) atTop (𝓝 0) := by
      refine squeeze_zero (g := fun n => radius n ^ 2 * ∑ i, ∑ k, D i k) (fun _ => by positivity) (fun n => (mol_close (t n) n).trans ?_)
        (by simpa using (radius_tendsto.pow 2).mul_const _)
      --> n : ℕ  ⊢ radius n ^ 2 * ∫ (x : Config N), dot (F (m n)) (F (m n)) x ≤ radius n ^ 2 * ∑ i, ∑ k, D i k
      have := t n
      --> this : Test (F (m n))
      simp (disch := fun_prop) only [dot, integral_finsetSum]
      --> ⊢ radius n ^ 2 * ∑ x, ∑ i, ∫ (a : Config N), pd (unitOf x i) (F (m n)) a * pd (unitOf x i) (F (m n)) a ≤ radius n ^ 2 * ∑ i, ∑ k, D i k
      gcongr; /-> x : Fin N;  a✝¹ : x ∈ Finset.univ;  i : Fin 3;  a✝ : i ∈ Finset.univ  ⊢ ∫ (a : Config N), pd (unitOf x i) (F (m n)) a * pd (unitOf x i) (F (m n)) a ≤ D x i -/ exact hD _ _ _
    exact to_zero B tt fun n => (cauchy_schwarz ((tG n).sub (t n)).memLp (hA.mem n)).trans
      (mul_le_mul_of_nonneg_left (hB n) (by positivity))
  refine ⟨G, ⟨tG, pG, hG, ?_, ?_⟩, fun i k => ⟨fun n => ((tG n).pd _).trial, hG.3 i k, fun j l =>
    ⟨fun n => (((tG n).pd _).pd _).memLp, C, fun n => le_trans ?_ (hm n)⟩⟩⟩
  --> ⊢ Tendsto (fun n => ∫ (x : Config N), G n x ^ 2) atTop (𝓝 1)
  · have := (hF.norm.comp tm).add (small _ (hG.2.add (hF.h1.2.comp m)))
    --> this : Tendsto (fun x => ((fun n => ∫ (x : Config N), F n x ^ 2) ∘ m) x + ∫ (x_1 : Config N), (G x x_1 - F (m x) x_1) * (G x x_1 + F (m x) x_1)) atTop (𝓝 (1 + 0))
    rw [add_zero] at this
    --> this : Tendsto … atTop (𝓝 1)
    refine this.congr fun n => ?_
    --> n : ℕ
    --> ⊢ ((fun n => ∫ (x : Config N), F n x ^ 2) ∘ m) n + ∫ (x : Config N), (G n x - F (m n) x) * (G n x + F (m n) x) = ∫ (x : Config N), G n x ^ 2
    have := t n; have := tG n
    --> this✝ : Test (F (m n));  this : Test (G n)
    simp only [Function.comp]
    --> ⊢ (∫ (x : Config N), F (m n) x ^ 2) + … = ∫ (x : Config N), G n x ^ 2
    rw [← integral_add (by fun_prop) (by fun_prop)]; congr 1 with x; /-> x : Config N  ⊢ F (m n) x ^ 2 + (G n x - F (m n) x) * (G n x + F (m n) x) = G n x ^ 2 -/ ring
  --> ⊢ Tendsto (fun n => Q V (G n) (G n)) atTop (𝓝 0)
  · have := (hF.energy.comp tm).add (small _ ((hV.hardy G tG hG).add ((hV.hardy F hF.test hF.h1).comp m)))
    --> this : Tendsto (fun x => ((fun n => Q V (F n) (F n)) ∘ m) x + ∫ (x_1 : Config N), (G x x_1 - F (m x) x_1) * (V x_1 * G x x_1 + V x_1 * F (m x) x_1)) atTop (𝓝 (0 + 0))
    rw [add_zero] at this
    --> this : Tendsto … atTop (𝓝 0)
    refine squeeze_zero (fun n => hV.pos _ (hG.1 n) (pG n)) (fun n => ?_) this
    --> n : ℕ
    --> ⊢ Q V (G n) (G n) ≤ ((fun n => Q V (F n) (F n)) ∘ m) n + ∫ (x : Config N), (G n x - F (m n) x) * (V x * G n x + V x * F (m n) x)
    simp only [Function.comp]
    --> ⊢ Q V (G n) (G n) ≤ Q V (F (m n)) (F (m n)) + …
    rw [Q_split w (hG.1 n) (hG.1 n), Q_split w (t n).trial (t n).trial, add_assoc]
    --> ⊢ (∑ i, ∑ k, ∫ (x : Config N), pd (unitOf i k) (G n) x * pd (unitOf i k) (G n) x) / 2 + ∫ (x : Config N), V x * G n x * G n x ≤ (∑ i, ∑ k, ∫ (x : Config N), pd (unitOf i k) (F (m n)) x * pd (unitOf i k) (F (m n)) x) / 2 + ((∫ (x : Config N), V x * F (m n) x * F (m n) x) + …)
    refine add_le_add ?_ (le_of_eq ?_)
    --> ⊢ (∑ i, ∑ k, ∫ (x : Config N), pd (unitOf i k) (G n) x * pd (unitOf i k) (G n) x) / 2 ≤ (∑ i, ∑ k, ∫ (x : Config N), pd (unitOf i k) (F (m n)) x * pd (unitOf i k) (F (m n)) x) / 2
    · simp only [← sq, G, pd_mol (t n)]
      --> ⊢ (∑ x, ∑ x_1, ∫ (x_2 : Config N), blur mol n (pd (unitOf x x_1) (F (m n))) x_2 ^ 2) / 2 ≤ (∑ x, ∑ x_1, ∫ (x_2 : Config N), pd (unitOf x x_1) (F (m n)) x_2 ^ 2) / 2
      refine div_le_div_of_nonneg_right (Finset.sum_le_sum fun i _ => Finset.sum_le_sum fun k _ => mol_le ((t n).pd _) n) (by simp)
    --> ⊢ ∫ (x : Config N), V x * G n x * G n x = (∫ (x : Config N), V x * F (m n) x * F (m n) x) + ∫ (x : Config N), (G n x - F (m n) x) * (V x * G n x + V x * F (m n) x)
    · have := t n; have := tG n
      --> this✝ : Test (F (m n));  this : Test (G n)
      rw [← integral_add (by fun_prop) (by fun_prop)]; congr 1 with x; /-> x : Config N  ⊢ V x * G n x * G n x = V x * F (m n) x * F (m n) x + (G n x - F (m n) x) * (V x * G n x + V x * F (m n) x) -/ ring
  --> i : Fin N;  k : Fin 3;  j : Fin N;  l : Fin 3;  n : ℕ
  --> ⊢ ∫ (x : Config N), pd (unitOf j l) (pd (unitOf i k) (G n)) x ^ 2 ≤ ∑ i, ∑ k, ∑ j, ∑ l, ∫ (x : Config N), pd (unitOf j l) (pd (unitOf i k) (blur mol n (F (m n)))) x ^ 2
  · have := Finset.single_le_sum (f := fun p : Fin N × Fin 3 × Fin N × Fin 3 => ∫ x, pd (unitOf p.2.2.1 p.2.2.2) (pd (unitOf p.1 p.2.1) (G n)) x ^ 2)
      (fun _ _ => by positivity) (Finset.mem_univ (i, k, j, l))
    --> this : ∫ (x : Config N), pd (unitOf (i, k, j, l).2.2.1 (i, k, j, l).2.2.2) (pd (unitOf (i, k, j, l).1 (i, k, j, l).2.1) (G n)) x ^ 2 ≤ ∑ x, ∫ (x_1 : Config N), pd (unitOf x.2.2.1 x.2.2.2) (pd (unitOf x.1 x.2.1) (G n)) x_1 ^ 2
    simpa only [Fintype.sum_prod_type] using this

/-- The potential less the ground energy. -/
def pot (N up : ℕ) (L : List (ℝ × Space)) (x : Config N) : ℝ :=
  (molecule N up L).potential x - (molecule N up L).groundEnergy
variable {L : List (ℝ × Space)}
@[fun_prop] theorem weight_pot : Weight₂ (pot N up L) := (Weight₂.molecule up L).sub (.const _)
theorem Q_pot (hf : Trial f) : Q (pot N up L) f f = (molecule N up L).energy f - (molecule N up L).groundEnergy * ∫ x, f x ^ 2 := by
  have := (Weight₂.molecule (N := N) up L).weight
  --> this : Weight (molecule N up L).potential
  rw [← form_self, form, ← integral_const_mul, ← integral_sub (by fun_prop) (by fun_prop), Q, form]
  --> ⊢ ∫ (x : Config N), ∑ i, ∑ k, pd (unitOf i k) f x * pd (unitOf i k) f x / (2 * (sys (pot N up L)).mass i) + (sys (pot N up L)).potential x * (f x * f x) = ∫ (a : Config N), ∑ i, ∑ k, pd (unitOf i k) f a * pd (unitOf i k) f a / (2 * (molecule N up L).mass i) + (molecule N up L).potential a * (f a * f a) - (molecule N up L).groundEnergy * f a ^ 2
  congr 1 with x; simp only [sys, pot, molecule]; /-> x : Config N  ⊢ (long) -/ ring

theorem good_pot : Good up (pot N up L) := by
  refine ⟨weight_pot, fun F t hF => ?_, fun f hf hP => ?_⟩
  --> F : ℕ → Config N → ℝ;  t : ∀ (n : ℕ), Test (F n);  hF : H1 F  ⊢ Bd fun n x => pot N up L x * F n x
  · choose D hD using fun i k => (hF.3 i k).le
    --> D : Fin N → Fin 3 → ℝ
    --> hD : ∀ (i : Fin N) (k : Fin 3) (n : ℕ), ∫ (x : Config N), pd (unitOf i k) (F n) x ^ 2 ≤ D i k
    have gr (i n) : ∫ x, gradSqOf i (F n) x ≤ ∑ k, D i k := by
      have := t n
      --> this : Test (F n)
      simp (disch := fun_prop) only [gradSqOf, integral_finsetSum]; gcongr; /-> i : Fin 3;  a✝ : i ∈ Finset.univ  ⊢ ∫ (a : Config N), pd (unitOf i✝ i) (F n) a ^ 2 ≤ D i✝ i -/ exact hD _ _ _
    have a (i : Fin N) (R : Space) : Bd fun n x => 1 / ‖x i - R‖ * F n x :=
      ⟨fun n => Decays₂.memLp (by have := t n; fun_prop), 4 * ∑ k, D i k, fun n => by
        --> i : Fin N;  R : Space;  n : ℕ  ⊢ ∫ (x : Config N), (1 / ‖x i - R‖ * F n x) ^ 2 ≤ 4 * ∑ k, D i k
        simp only [mul_pow, div_pow, one_pow]; /-> ⊢ ∫ (x : Config N), 1 / ‖x i - R‖ ^ 2 * F n x ^ 2 ≤ 4 * ∑ k, D i k -/ linarith [hardy_nucleus (t n) i R, gr i n]⟩
    have b (i j : Fin N) (h : i ≠ j) : Bd fun n x => 1 / ‖x i - x j‖ * F n x :=
      ⟨fun n => Decays₂.memLp (by have := t n; fun_prop), 4 * ∑ k, D i k, fun n => by
        --> i j : Fin N;  h : i ≠ j;  n : ℕ  ⊢ ∫ (x : Config N), (1 / ‖x i - x j‖ * F n x) ^ 2 ≤ 4 * ∑ k, D i k
        simp only [mul_pow, div_pow, one_pow]; /-> ⊢ ∫ (x : Config N), 1 / ‖x i - x j‖ ^ 2 * F n x ^ 2 ≤ 4 * ∑ k, D i k -/ linarith [hardy_pair (t n) h, gr i n]⟩
    have c (i : Fin N) (L : List (ℝ × Space)) : Bd fun n x => (L.map fun p => p.1 / ‖x i - p.2‖).sum * F n x := by
      induction L with
      --> ⊢ Bd fun n x => (List.map (fun p => p.1 / ‖x i - p.2‖) []).sum * F n x
      | nil => simpa using Bd.zero
      --> p : ℝ × Space;  ih : Bd fun n x => (List.map (fun p => p.1 / ‖x i - p.2‖) L).sum * F n x
      --> ⊢ Bd fun n x => (List.map (fun p => p.1 / ‖x i - p.2‖) (p :: L)).sum * F n x
      | cons p L ih => exact (((a i p.2).const_mul p.1).add ih).congr fun n => .of_forall fun x => by simp; /-> n : ℕ;  x : Config N  ⊢ p.1 * (‖x i - p.2‖⁻¹ * F n x) + (List.map (fun p => p.1 / ‖x i - p.2‖) L).sum * F n x = (p.1 / ‖x i - p.2‖ + (List.map (fun p => p.1 / ‖x i - p.2‖) L).sum) * F n x -/ ring
    refine ((Bd.sum .univ fun i _ => (Bd.sum (.Iio i) fun j hj => b i j (Finset.mem_Iio.1 hj).ne').add ((c i L).const_mul (-1))).add
      (hF.2.const_mul (nuclearRepulsion L - (molecule N up L).groundEnergy))).congr fun n => .of_forall fun x => ?_
    --> n : ℕ;  x : Config N
    --> ⊢ ∑ i, (∑ i_1 < i, 1 / ‖x i - x i_1‖ * F n x + -1 * ((List.map (fun p => p.1 / ‖x i - p.2‖) L).sum * F n x)) + (nuclearRepulsion L - (molecule N up L).groundEnergy) * F n x = pot N up L x * F n x
    simp only [pot, molecule, coulomb, Finset.sum_add_distrib, Finset.sum_sub_distrib, ← Finset.mul_sum, ← Finset.sum_mul]; ring
  --> f : (Fin N → Space) → ℝ;  hf : Trial f;  hP : Pauli up f  ⊢ 0 ≤ Q (pot N up L) f f
  · have r := regular_molecule N up L
    --> r : Regular (molecule N up L)
    rw [Q_pot hf]
    --> ⊢ 0 ≤ (molecule N up L).energy f - (molecule N up L).groundEnergy * ∫ (x : Config N), f x ^ 2
    exact sub_nonneg.2 ((r.le_groundEnergy_iff.1 le_rfl).admits r.weight ((smoothable_pauli up).admits hf hP))
end LB
end
end

-- Module Rem
section
noncomputable section
namespace LB
open QM Filter Topology Function
variable {N n up : ℕ} {ψ : Config N → ℝ} {L : List (ℝ × Space)}

def Vi (L : List (ℝ × Space)) (i : Fin N) (x : Config N) : ℝ :=
  ∑ j, 1 / ‖x i - x j‖ - (L.map fun p => p.1 / ‖x i - p.2‖).sum
@[fun_prop] theorem weight_Vi (i : Fin N) : Weight (Vi L i) := by unfold Vi; /-> ⊢ Weight fun x => ∑ j, 1 / ‖x i - x j‖ - (List.map (fun p => p.1 / ‖x i - p.2‖) L).sum -/ fun_prop

theorem sum_sym (f : Fin N → Fin N → ℝ) (h : ∀ i j, f i j = f j i) :
    ∑ i, ∑ j, f i j = 2 * ∑ i, ∑ j ∈ Finset.Iio i, f i j + ∑ i, f i i := …  -- left out, as it's much like another proof

theorem rest_update (i : Fin (n + 1)) (x : Config (n + 1)) (y : Space) :
    pot _ up L (update x i y) - Vi L i (update x i y) = pot _ up L x - Vi L i x := by
  have e (x : Config (n + 1)) : ∑ i, ∑ j ∈ Finset.Iio i, 1 / ‖x i - x j‖ = (∑ i, ∑ j, 1 / ‖x i - x j‖) / 2 := by
    rw [sum_sym (fun i j => 1 / ‖x i - x j‖) fun i j => by rw [norm_sub_rev]]; /-> ⊢ ∑ i, ∑ j < i, 1 / ‖x i - x j‖ = (2 * ∑ i, ∑ j < i, 1 / ‖x i - x j‖ + ∑ i, 1 / ‖x i - x i‖) / 2 -/ simp
  simp only [pot, molecule, coulomb, Finset.sum_sub_distrib, e, Vi]
  simp only [Fin.sum_univ_succAbove _ i, Finset.sum_add_distrib, update_self, update_of_ne (Fin.succAbove_ne _ _),
    sub_self, norm_zero, div_zero]
  simp only [fun j => norm_sub_rev (x (i.succAbove j)) y, fun j => norm_sub_rev (x (i.succAbove j)) (x i)]
  ring

theorem far_orbital {M ε : ℝ} (hM : 0 < M) (hε : 0 < ε) : ∃ u : Space → ℝ, Test u ∧ (∀ x, ‖x‖ ≤ M → u x = 0) ∧
    0 < ∫ x, u x ^ 2 ∧ ∫ x, gradSq u x ≤ ε * ∫ x, u x ^ 2 := by
  let B : ContDiffBump ((3 : ℝ) • unit 0) := ⟨1, 2, one_pos, one_lt_two⟩
  have tB : Test (B : Space → ℝ) := ⟨B.contDiff, B.hasCompactSupport⟩
  have t2 : Test fun x => B x ^ 2 := by simpa only [sq] using tB.mul_smooth tB.smooth
  have pos : 0 < ∫ x, B x ^ 2 := t2.continuous.integral_pos_of_hasCompactSupport_nonneg_nonzero t2.compact
    (fun _ => sq_nonneg _) (x := (3 : ℝ) • unit 0) (by rw [B.one_of_mem_closedBall (by simp [B])]; /-> ⊢ 1 ^ 2 ≠ 0 -/ simp)
  have e1 : ∀ᶠ t : ℝ in 𝓝 0, t * M < 1 := ContinuousAt.eventually_lt (by fun_prop) (by fun_prop) (by simp)
  have e2 : ∀ᶠ t : ℝ in 𝓝 0, t ^ 2 * (∫ x, gradSq B x) < ε * ∫ x, B x ^ 2 :=
    ContinuousAt.eventually_lt (by fun_prop) (by fun_prop) (by simpa using mul_pos hε pos)
  obtain ⟨t, t0, a, b⟩ := (e1.and e2).exists_gt
  --> t : ℝ;  t0 : 0 < t;  a : t * M < 1
  --> b : t ^ 2 * ∫ (x : Space), gradSq (↑B) x < ε * ∫ (x : Space), ↑B x ^ 2
  have c0 : 0 < |(t ^ Module.finrank ℝ Space)⁻¹| := by positivity
  refine ⟨fun x => B (t • x), ⟨tB.smooth.comp (by fun_prop), tB.compact.comp_smul t0.ne'⟩, fun x hx => B.zero_of_le_dist ?_, ?_, ?_⟩
  --> x : Space;  hx : ‖x‖ ≤ M  ⊢ B.rOut ≤ dist (t • x) (3 • unit 0)
  · have := norm_sub_norm_le ((3 : ℝ) • unit 0) (t • x)
    --> this : ‖3 • unit 0‖ - ‖t • x‖ ≤ ‖3 • unit 0 - t • x‖
    rw [norm_smul, norm_smul, Real.norm_of_nonneg t0.le, show ‖unit 0‖ = 1 by simp [unit], Real.norm_ofNat] at this
    --> this : 3 * 1 - t * ‖x‖ ≤ ‖3 • unit 0 - t • x‖
    rw [dist_comm, dist_eq_norm]; change 2 ≤ _; /-> ⊢ 2 ≤ ‖3 • unit 0 - t • x‖ -/ nlinarith
  --> ⊢ 0 < ∫ (x : Space), (fun x => ↑B (t • x)) x ^ 2
  · rw [Measure.integral_comp_smul volume (fun x => B x ^ 2)]; /-> ⊢ 0 < |(t ^ Module.finrank ℝ Space)⁻¹| • ∫ (x : Space), ↑B x ^ 2 -/ exact mul_pos c0 pos
  --> ⊢ ∫ (x : Space), gradSq (fun x => ↑B (t • x)) x ≤ ε * ∫ (x : Space), (fun x => ↑B (t • x)) x ^ 2
  · have : ∀ x, gradSq (fun x => B (t • x)) x = t ^ 2 * gradSq B (t • x) := by
      simp [gradSq, Smoothing.pd_scale, mul_pow, Finset.mul_sum]
    simp only [this, integral_const_mul]
    --> ⊢ t ^ 2 * ∫ (a : Space), gradSq (↑B) (t • a) ≤ ε * ∫ (x : Space), ↑B (t • x) ^ 2
    rw [Measure.integral_comp_smul volume (fun x => B x ^ 2), Measure.integral_comp_smul, smul_eq_mul, smul_eq_mul]
    --> ⊢ t ^ 2 * (|(t ^ Module.finrank ℝ Space)⁻¹| * ∫ (x : Space), gradSq (↑B) x) ≤ ε * (|(t ^ Module.finrank ℝ Space)⁻¹| * ∫ (x : Space), ↑B x ^ 2)
    nlinarith

def Kd (up : ℕ) (L : List (ℝ × Space)) (i : Fin N) (ψ : Config N → ℝ) (x : Config N) : ℝ :=
  (dot ψ ψ x - gradSqOf i ψ x) / 2 + (pot N up L x - Vi L i x) * ψ x ^ 2

theorem Q_far {F : Config N → ℝ} (tF : Test F) (i : Fin N) (R : ℝ)
    (h1 : ∀ x, ‖x i‖ < R + 1 → F x = 0) (h2 : ∀ x, ∀ j ≠ i, R < ‖x j‖ → F x = 0)
    (h3 : ∀ p, spinPerm N up p i = i → ∀ x, F (x ∘ spinPerm N up p) = Numerics.qm_perm_sign N up p * F x) :
    0 ≤ Q (pot N up L) F F := by
  by_contra! neg
  --> neg : Q (pot N up L) F F < 0  ⊢ False
  have := (good_pot (L := L)).pos _ (trial_antisym up tF.trial) (pauli_antisym up F)
  --> this : 0 ≤ Q (pot N up L) (antisym up F) (antisym up F)
  rw [Q, form_antisym (S := sys (pot N up L)) weight_pot.weight (fun _ _ => rfl) (fun p x => by simp only [sys, pot, molecule_potential_comp]) tF.trial tF.trial] at this
  --> this : 0 ≤ ↑(Numerics.qm_perms N up) * ∑ p ∈ Finset.range (Numerics.qm_perms N up), Numerics.qm_perm_sign N up p * form (sys (pot N up L)) F fun x => F (x ∘ ⇑(Equiv.symm (spinPerm N up p)))
  have key (p) : Numerics.qm_perm_sign N up p * form (sys (pot N up L)) F (fun x => F (x ∘ (spinPerm N up p).symm)) =
      if spinPerm N up p i = i then Q (pot N up L) F F else 0 := by
    split_ifs with h
    --> h : (spinPerm N up p) i = i  ⊢ … = Q (pot N up L) F F
    · have e : F = fun x => Numerics.qm_perm_sign N up p * F (x ∘ (spinPerm N up p).symm) := by
        funext x; rw [← h3 p h]; /-> x : Config N  ⊢ F x = F ((x ∘ ⇑(Equiv.symm (spinPerm N up p))) ∘ ⇑(spinPerm N up p)) -/ simp [comp_def]
      conv_rhs => arg 3; rw [e]
      --> ⊢ … = Q (pot N up L) F fun x => Numerics.qm_perm_sign N up p * F (x ∘ ⇑(Equiv.symm (spinPerm N up p)))
      simp only [Q, form, pd_const_mul, ← integral_const_mul, mul_add, Finset.mul_sum]
      congr 1 with x; congr 1
      --> x : Config N
      --> ⊢ ∑ x_1, ∑ i, Numerics.qm_perm_sign N up p * (pd (unitOf x_1 i) F x * pd (unitOf x_1 i) (fun x => …) x / (2 * (sys (pot N up L)).mass x_1)) = ∑ x_1, ∑ x_2, pd (unitOf x_1 x_2) F x * (Numerics.qm_perm_sign N up p * pd (unitOf x_1 x_2) (fun x => …) x) / (2 * (sys (pot N up L)).mass x_1)
      · exact Finset.sum_congr rfl fun _ _ => Finset.sum_congr rfl fun _ _ => by ring
      --> x : Config N
      --> ⊢ Numerics.qm_perm_sign N up p * ((sys (pot N up L)).potential x * (F x * …)) = (sys (pot N up L)).potential x * (F x * (Numerics.qm_perm_sign N up p * …))
      · ring
    --> h : ¬(spinPerm N up p) i = i
    --> ⊢ (Numerics.qm_perm_sign N up p * form (sys (pot N up L)) F fun x => F (x ∘ ⇑(Equiv.symm (spinPerm N up p)))) = 0
    · refine mul_eq_zero_of_right _ (integral_eq_zero_of_ae (.of_forall fun x => ?_))
      --> x : Config N
      --> ⊢ (fun x => ∑ i, ∑ k, pd (unitOf i k) F x * pd (unitOf i k) (fun x => …) x / (2 * (sys (pot N up L)).mass i) + (sys (pot N up L)).potential x * (F x * (fun x => F (x ∘ ⇑(Equiv.symm (spinPerm N up p)))) x)) x = 0 x
      rcases lt_or_ge ‖x i‖ (R + 1) with l | l
      --> l : ‖x i‖ < R + 1
      · have e : F =ᶠ[𝓝 x] fun _ => 0 := (ContinuousAt.eventually_lt (f := fun x : Config N => ‖x i‖) (continuous_apply i).norm.continuousAt continuousAt_const l).mono h1
        --> e : F =ᶠ[𝓝 x] fun x => 0
        simp [pd, e.fderiv_eq, e.eq_of_nhds]
      --> l : R + 1 ≤ ‖x i‖
      · have e : (fun x : Config N => F (x ∘ (spinPerm N up p).symm)) =ᶠ[𝓝 x] fun _ => 0 :=
          (ContinuousAt.eventually_lt (g := fun x : Config N => ‖x i‖) continuousAt_const (continuous_apply i).norm.continuousAt (show R < _ by linarith)).mono
          fun z hz => h2 _ _ h (by simpa using hz)
        --> e : (fun x => F (x ∘ ⇑(Equiv.symm (spinPerm N up p)))) =ᶠ[𝓝 x] fun x => 0
        have := e.eq_of_nhds
        --> this : F (x ∘ ⇑(Equiv.symm (spinPerm N up p))) = 0
        simp [pd, e.fderiv_eq, this]
  simp only [key] at this
  --> this : 0 ≤ ↑(Numerics.qm_perms N up) * ∑ x ∈ …, if (spinPerm N up x) i = i then Q (pot N up L) F F else 0
  obtain ⟨p, hp, e⟩ := Antisymmetry.perm_surjective (N := N) (up := up) le_rfl (σ := 1) (by simp [Antisymmetry.Keeps])
  --> p : ℕ;  hp : p < Numerics.qm_perms N up;  e : Antisymmetry.perm N up N p = 1
  refine this.not_gt (mul_neg_of_pos_of_neg (by norm_cast; omega) (Finset.sum_neg' (fun _ _ => by split_ifs <;> linarith)
    ⟨p, by simpa using hp, by simpa [spinPerm, e] using neg⟩))

theorem slice_pos {ψ : Config (n + 1) → ℝ} (hL : ∀ p ∈ L, 0 ≤ p.1) (t : Test ψ) (i : Fin (n + 1))
    (hP : ∀ p, spinPerm (n + 1) up p i = i → ∀ x, ψ (x ∘ spinPerm (n + 1) up p) = Numerics.qm_perm_sign (n + 1) up p * ψ x) (y : Space) :
    0 ≤ ∫ z : Config n, Kd up L i ψ (i.insertNth y z) := by
  obtain ⟨R, R0, hR⟩ := far t.compact
  --> R : ℝ;  R0 : 0 < R;  hR : ∀ (x : Config (n + 1)), R ≤ ‖x‖ → ψ x = 0
  suffices h : ∀ ε > 0, 0 ≤ (∫ z : Config n, Kd up L i ψ (i.insertNth y z)) + ε * ((n + 2) * ∫ z : Config n, ψ (i.insertNth y z) ^ 2) by
    --> h : ∀ ε > 0, 0 ≤ (∫ (z : Config n), Kd up L i ψ (i.insertNth y z)) + ε * ((↑n + 2) * ∫ (z : Config n), ψ (i.insertNth y z) ^ 2)
    refine ge_of_tendsto (x := 𝓝[>] (0 : ℝ)) (tendsto_nhdsWithin_of_tendsto_nhds ?_) (eventually_nhdsWithin_of_forall h)
    --> ⊢ Tendsto (fun x => (∫ (z : Config n), Kd up L i ψ (i.insertNth y z)) + x * ((↑n + 2) * ∫ (z : Config n), ψ (i.insertNth y z) ^ 2)) (𝓝 0) (𝓝 (∫ (z : Config n), Kd up L i ψ (i.insertNth y z)))
    exact Continuous.tendsto' (by fun_prop) _ _ (by simp)
  intro ε ε0
  --> ε : ℝ;  ε0 : ε > 0
  have ε1 := inv_pos.2 ε0
  --> ε1 : 0 < ε⁻¹
  obtain ⟨u, tu, u0, pos, kin⟩ := far_orbital (M := R + 1 + ε⁻¹) (by positivity) ε0
  --> u : Space → ℝ;  tu : Test u;  u0 : ∀ (x : Space), ‖x‖ ≤ R + 1 + ε⁻¹ → u x = 0
  --> pos : 0 < ∫ (x : Space), u x ^ 2;  kin : ∫ (x : Space), gradSq u x ≤ ε * ∫ (x : Space), u x ^ 2
  have su : ContDiff ℝ (⊤ : ℕ∞) fun x : Config (n + 1) => update x i y := contDiff_pi.2 fun j => by
    --> j : Fin (n + 1)  ⊢ ContDiff ℝ ↑⊤ fun x => update x i y j
    simp only [update_apply]; /-> ⊢ ContDiff ℝ ↑⊤ fun x => if j = i then y else x j -/ split_ifs <;> fun_prop
  have sξ : ContDiff ℝ (⊤ : ℕ∞) fun x : Config (n + 1) => ψ (update x i y) := t.smooth.comp su
  have ξ0 (x : Config (n + 1)) (j) (h : j ≠ i) (l : R < ‖x j‖) : ψ (update x i y) = 0 :=
    hR _ (le_trans (by simpa [h] using l.le) (norm_le_pi_norm _ j))
  have tp {v : Space → ℝ} (tv : Test v) : Test fun x : Config (n + 1) => v (x i) * ψ (update x i y) := by
    obtain ⟨S, S0, hS⟩ := far tv.compact
    --> S : ℝ;  S0 : 0 < S;  hS : ∀ (x : Space), S ≤ ‖x‖ → v x = 0
    refine ⟨(tv.smooth.comp (by fun_prop)).mul sξ, .intro (isCompact_closedBall 0 (R + S)) fun x hx => ?_⟩
    --> x : Config (n + 1);  hx : x ∉ Metric.closedBall 0 (R + S)  ⊢ v (x i) * ψ (update x i y) = 0
    simp only [mem_closedBall_zero_iff, pi_norm_le_iff_of_nonneg (add_pos R0 S0).le, not_forall, not_le] at hx
    --> hx : ∃ x_1, R + S < ‖x x_1‖
    obtain ⟨j, hj⟩ := hx
    --> j : Fin (n + 1);  hj : R + S < ‖x j‖
    rcases eq_or_ne j i with rfl | h
    --> hP : ∀ (p : ℕ), (spinPerm (n + 1) up p) j = j → …;  su : ContDiff ℝ ↑⊤ fun x => update x j y
    --> sξ : ContDiff ℝ ↑⊤ fun x => ψ (update x j y)
    --> ξ0 : ∀ (x : Config (n + 1)) (j_1 : Fin (n + 1)), j_1 ≠ j → R < ‖x j_1‖ → ψ (update x j y) = 0
    --> ⊢ v (x j) * ψ (update x j y) = 0
    · simp [hS (x j) (by linarith)]
    --> h : j ≠ i
    · simp [ξ0 x j h (by linarith)]
  have tF := tp tu
  --> tF : Test fun x => u (x i) * ψ (update x i y)
  set F := fun x : Config (n + 1) => u (x i) * ψ (update x i y) with hF
  have q := Q_far (up := up) (L := L) tF i R (fun x h => by simp [F, u0 (x i) (by linarith)]) (fun x j h l => by simp [F, ξ0 x j h l])
    fun p h x => by
      --> p : ℕ;  h : (spinPerm (n + 1) up p) i = i;  x : Fin (n + 1) → Space
      --> ⊢ F (x ∘ ⇑(spinPerm (n + 1) up p)) = Numerics.qm_perm_sign (n + 1) up p * F x
      have : update (x ∘ spinPerm (n + 1) up p) i y = update x i y ∘ spinPerm (n + 1) up p := by
        rw [update_comp_equiv, (Equiv.symm_apply_eq _).2 h.symm]
      simp only [F, this, hP p h, comp_apply, h]; /-> ⊢ u (x i) * (Numerics.qm_perm_sign (n + 1) up p * ψ (update x i y)) = Numerics.qm_perm_sign (n + 1) up p * (u (x i) * ψ (update x i y)) -/ ring
  --> q : 0 ≤ Q (pot (n + 1) up L) F F
  have dF (j k x) : pd (unitOf j k) F x = if j = i then pd (unit k) u (x i) * ψ (update x i y) else u (x i) * pd (unitOf j k) ψ (update x i y) := by
    have du := tu.differentiable
    --> du : Differentiable ℝ u
    have dξ := sξ.differentiable (by simp) x
    --> dξ : DifferentiableAt ℝ (fun x => ψ (update x i y)) x
    rw [hF, pd_mul (by fun_prop) dξ, pd_particle _ _ _ (du _)]
    --> ⊢ (if i = j then pd (unit k) u (x i) else 0) * ψ (update x i y) + u (x i) * pd (unitOf j k) (fun x => ψ (update x i y)) x = …
    rcases eq_or_ne j i with rfl | h
    --> hP : ∀ (p : ℕ), (spinPerm (n + 1) up p) j = j → …;  su : ContDiff ℝ ↑⊤ fun x => update x j y
    --> sξ : ContDiff ℝ ↑⊤ fun x => ψ (update x j y)
    --> ξ0 : ∀ (x : Config (n + 1)) (j_1 : Fin (n + 1)), j_1 ≠ j → R < ‖x j_1‖ → ψ (update x j y) = 0
    --> tp : ∀ {v : Space → ℝ}, Test v → Test fun x => v (x j) * ψ (update x j y)
    --> hF : F = fun x => u (x j) * ψ (update x j y);  dξ : DifferentiableAt ℝ (fun x => ψ (update x j y)) x
    --> ⊢ (if j = j then pd (unit k) u (x j) else 0) * ψ (update x j y) + u (x j) * pd (unitOf j k) (fun x => ψ (update x j y)) x = if j = j then pd (unit k) u (x j) * ψ (update x j y) else u (x j) * pd (unitOf j k) ψ (update x j y)
    · rw [pd_of_line (d := 0) dξ ((hasDerivAt_const _ (ψ (update x j y))).congr_of_eventuallyEq (.of_forall fun s => by
        --> s : ℝ  ⊢ (fun t => ψ (update (x + t • unitOf j k) j y)) s = (fun x_1 => ψ (update x j y)) s
        dsimp only; congr 1; funext l; /-> l : Fin (n + 1)  ⊢ update (x + s • unitOf j k) j y l = update x j y l -/ by_cases h : l = j <;> simp [h, unitOf]))]
      --> ⊢ … + u (x j) * 0 = …
      simp
    --> h : j ≠ i
    · rw [pd_of_line (d := pd (unitOf j k) ψ (update x i y)) dξ (HasDerivAt.congr_of_eventuallyEq
        ((t.differentiable (update x i y)).hasFDerivAt.hasLineDerivAt (unitOf j k)) (.of_forall fun s => by
        --> s : ℝ
        --> ⊢ (fun t => ψ (update (x + t • unitOf j k) i y)) s = (fun t => ψ (update x i y + t • unitOf j k)) s
        dsimp only; congr 1; funext l; /-> l : Fin (n + 1)  ⊢ update (x + s • unitOf j k) i y l = (update x i y + s • unitOf j k) l -/ by_cases h' : l = i <;> simp [h', h, unitOf]))]
      --> ⊢ … + … = if j = i then pd (unit k) u (x i) * ψ (update x i y) else u (x i) * pd (unitOf j k) ψ (update x i y)
      simp [h, h.symm]
  have dens (x) : u (x i) ^ 2 * Kd up L i ψ (update x i y) = Kd up L i F x := by
    simp only [Kd, rest_update, dot, gradSqOf, Fin.sum_univ_succAbove _ i, ← sq, add_sub_cancel_left, dF, Fin.succAbove_ne, if_false,
      mul_pow, ← Finset.mul_sum]
    --> ⊢ u (x i) ^ 2 * ((∑ i_1, ∑ x_1, pd (unitOf (i.succAbove i_1) x_1) ψ (update x i y) ^ 2) / 2 + (pot (n + 1) up L x - Vi L i x) * ψ (update x i y) ^ 2) = (u (x i) ^ 2 * ∑ i_1, ∑ i_2, pd (unitOf (i.succAbove i_1) i_2) ψ (update x i y) ^ 2) / 2 + (pot (n + 1) up L x - Vi L i x) * F x ^ 2
    simp only [F]; /-> ⊢ … = … + (pot (n + 1) up L x - Vi L i x) * (u (x i) * ψ (update x i y)) ^ 2 -/ ring
  have prod (a : Space → ℝ) (G : Config (n + 1) → ℝ) : ∫ x : Config (n + 1), a (x i) * G (update x i y) = (∫ v, a v) * ∫ z : Config n, G (i.insertNth y z) := by
    rw [← (volume_preserving_piFinSuccAbove (fun _ => Space) i).symm.integral_comp', ← integral_prod_mul]
    --> ⊢ ∫ (x : Space × (Fin n → Space)), a ((MeasurableEquiv.piFinSuccAbove (fun x => Space) i).symm x i) * G (update ((MeasurableEquiv.piFinSuccAbove (fun x => Space) i).symm x) i y) ∂volume = ∫ (z : Space × Config n), a z.1 * G (i.insertNth y z.2) ∂volume.prod volume
    congr 1 with p
    --> p : Space × (Fin n → Space)  ⊢ a (… p i) * G (update (… p) i y) = a p.1 * G (i.insertNth y p.2)
    simp [MeasurableEquiv.piFinSuccAbove_symm_apply, Fin.insertNthEquiv]
  have le : Q (pot _ up L) F F ≤ ∫ x, Kd up L i F x + gradSqOf i F x + (n + 1) * ε * F x ^ 2 := by
    rw [Q_eq]
    --> ⊢ ∫ (x : Config (n + 1)), dot F F x / 2 + pot (n + 1) up L x * (F x * F x) ≤ …
    refine integral_mono (by clear_value F; unfold dot; fun_prop) (by clear_value F; unfold Kd dot; fun_prop) fun x => ?_
    --> x : Config (n + 1)
    --> ⊢ dot F F x / 2 + pot (n + 1) up L x * (F x * F x) ≤ Kd up L i F x + gradSqOf i F x + (↑n + 1) * ε * F x ^ 2
    have : Vi L i x * F x ^ 2 ≤ (n + 1) * ε * F x ^ 2 := by
      by_cases z : F x = 0
      --> z : F x = 0
      · simp [z]
      --> z : ¬F x = 0
      refine mul_le_mul_of_nonneg_right ((sub_le_self _ (List.sum_nonneg ?_)).trans ?_) (sq_nonneg _)
      --> ⊢ ∀ x_1 ∈ List.map (fun p => p.1 / ‖x i - p.2‖) L, 0 ≤ x_1
      · simp only [List.forall_mem_map]; /-> ⊢ ∀ j ∈ L, 0 ≤ j.1 / ‖x i - j.2‖ -/ exact fun p hp => div_nonneg (hL p hp) (norm_nonneg _)
      --> ⊢ ∑ j, 1 / ‖x i - x j‖ ≤ (↑n + 1) * ε
      refine (Finset.sum_le_sum (g := fun _ => ε) fun j _ => ?_).trans (by simp)
      --> j : Fin (n + 1);  x✝ : j ∈ Finset.univ  ⊢ 1 / ‖x i - x j‖ ≤ ε
      rcases eq_or_ne j i with rfl | h
      --> hP : ∀ (p : ℕ), (spinPerm (n + 1) up p) j = j → …;  su : ContDiff ℝ ↑⊤ fun x => update x j y
      --> sξ : ContDiff ℝ ↑⊤ fun x => ψ (update x j y)
      --> ξ0 : ∀ (x : Config (n + 1)) (j_1 : Fin (n + 1)), j_1 ≠ j → R < ‖x j_1‖ → ψ (update x j y) = 0
      --> tp : ∀ {v : Space → ℝ}, Test v → Test fun x => v (x j) * ψ (update x j y)
      --> hF : F = fun x => u (x j) * ψ (update x j y)
      --> dF : ∀ (j_1 : Fin (n + 1)) (k : Fin 3) (x : Config (n + 1)), pd (unitOf j_1 k) F x = if j_1 = j then pd (unit k) u (x j) * ψ (update x j y) else u (x j) * pd (unitOf j_1 k) ψ (update x j y)
      --> dens : ∀ (x : Fin (n + 1) → Space), u (x j) ^ 2 * Kd up L j ψ (update x j y) = Kd up L j F x
      --> prod : ∀ (a : Space → ℝ) (G : Config (n + 1) → ℝ), ∫ (x : Config (n + 1)), a (x j) * G (update x j y) = (∫ (v : Space), a v) * ∫ (z : Config n), G (j.insertNth y z)
      --> ⊢ 1 / ‖x j - x j‖ ≤ ε
      · simp [ε0.le]
      --> h : j ≠ i
      have a := mt (u0 (x i)) (left_ne_zero_of_mul z)
      --> a : ¬‖x i‖ ≤ R + 1 + ε⁻¹
      have b := mt (ξ0 x j h) (right_ne_zero_of_mul z)
      --> b : ¬R < ‖x j‖
      rw [one_div]; /-> ⊢ ‖x i - x j‖⁻¹ ≤ ε -/ exact inv_le_of_inv_le₀ ε0 (by linarith [norm_sub_norm_le (x i) (x j)])
    have g : 0 ≤ gradSqOf i F x := by unfold gradSqOf; /-> ⊢ 0 ≤ ∑ k, pd (unitOf i k) F x ^ 2 -/ positivity
    simp only [Kd]; /-> ⊢ … ≤ (dot F F x - gradSqOf i F x) / 2 + (pot (n + 1) up L x - Vi L i x) * F x ^ 2 + gradSqOf i F x + (↑n + 1) * ε * F x ^ 2 -/ linarith
  --> le : Q (pot (n + 1) up L) F F ≤ ∫ (x : Config (n + 1)), Kd up L i F x + gradSqOf i F x + (↑n + 1) * ε * F x ^ 2
  rw [integral_add (by clear_value F; unfold Kd dot; fun_prop) (by clear_value F; /-> ⊢ Integrable (fun x => (↑n + 1) * ε * F x ^ 2) volume -/ fun_prop),
    integral_add (by clear_value F; unfold Kd dot; fun_prop) (by clear_value F; fun_prop), integral_const_mul] at le
  --> le : Q (pot (n + 1) up L) F F ≤ ((∫ (a : Config (n + 1)), Kd up L i F a) + ∫ (a : Config (n + 1)), gradSqOf i F a) + (↑n + 1) * ε * ∫ (a : Config (n + 1)), F a ^ 2
  have e1 (x) : gradSqOf i F x = gradSq u (x i) * ψ (update x i y) ^ 2 := by simp [gradSqOf, gradSq, dF, mul_pow, Finset.sum_mul]
  have e2 (x) : F x ^ 2 = u (x i) ^ 2 * ψ (update x i y) ^ 2 := mul_pow _ _ _
  simp only [← dens, e1, e2] at le
  --> le : Q (pot (n + 1) up L) F F ≤ ((∫ (a : Config (n + 1)), u (a i) ^ 2 * Kd up L i ψ (update a i y)) + ∫ (a : Config (n + 1)), gradSq u (a i) * ψ (update a i y) ^ 2) + (↑n + 1) * ε * ∫ (a : Config (n + 1)), u (a i) ^ 2 * ψ (update a i y) ^ 2
  rw [prod (u · ^ 2), prod (gradSq u) (ψ · ^ 2), prod (u · ^ 2) (ψ · ^ 2)] at le
  --> le : Q (pot (n + 1) up L) F F ≤ (((∫ (v : Space), u v ^ 2) * ∫ (z : Config n), Kd up L i ψ (i.insertNth y z)) + (∫ (v : Space), gradSq u v) * ∫ (z : Config n), ψ (i.insertNth y z) ^ 2) + (↑n + 1) * ε * ((∫ (v : Space), u v ^ 2) * ∫ (z : Config n), ψ (i.insertNth y z) ^ 2)
  have := mul_le_mul_of_nonneg_right kin (show 0 ≤ ∫ z : Config n, ψ (i.insertNth y z) ^ 2 by positivity)
  --> this : (∫ (x : Space), gradSq u x) * ∫ (z : Config n), ψ (i.insertNth y z) ^ 2 ≤ (ε * ∫ (x : Space), u x ^ 2) * ∫ (z : Config n), ψ (i.insertNth y z) ^ 2
  apply le_of_mul_le_mul_left _ pos; /-> ⊢ (∫ (x : Space), u x ^ 2) * 0 ≤ (∫ (x : Space), u x ^ 2) * (… + …) -/ linarith

theorem removal {ψ : Config (n + 1) → ℝ} (hL : ∀ p ∈ L, 0 ≤ p.1) (t : Test ψ) (hP : Pauli up ψ) (i : Fin (n + 1))
    {w : Space → ℝ} (h : ∀ᵐ y, 0 ≤ w y) : 0 ≤ ∫ x, w (x i) * Kd up L i ψ x := by
  have mp := (volume_preserving_piFinSuccAbove (fun _ => Space) i).symm
  --> mp : MeasurePreserving (⇑(MeasurableEquiv.piFinSuccAbove (fun x => Space) i).symm) volume volume
  rw [← mp.integral_comp']
  --> ⊢ 0 ≤ ∫ (x : Space × (Fin n → Space)), w ((MeasurableEquiv.piFinSuccAbove (fun x => Space) i).symm x i) * Kd up L i ψ ((MeasurableEquiv.piFinSuccAbove (fun x => Space) i).symm x) ∂volume
  simp only [MeasurableEquiv.piFinSuccAbove_symm_apply, Fin.insertNthEquiv, Equiv.coe_fn_mk, Fin.insertNth_apply_same]
  --> ⊢ 0 ≤ ∫ (x : Space × (Fin n → Space)), w x.1 * Kd up L i ψ (i.insertNth x.1 x.2) ∂volume
  by_contra! neg
  --> neg : ∫ (x : Space × (Fin n → Space)), w x.1 * Kd up L i ψ (i.insertNth x.1 x.2) ∂volume < 0  ⊢ False
  refine neg.not_ge ?_
  --> ⊢ 0 ≤ ∫ (x : Space × (Fin n → Space)), w x.1 * Kd up L i ψ (i.insertNth x.1 x.2) ∂volume
  rw [Measure.volume_eq_prod, integral_prod _ (.of_integral_ne_zero neg.ne)]
  --> ⊢ 0 ≤ ∫ (x : Space) (y : Fin n → Space), w (x, y).1 * Kd up L i ψ (i.insertNth (x, y).1 (x, y).2)
  simp only [integral_const_mul]
  --> ⊢ 0 ≤ ∫ (x : Space), w x * ∫ (a : Fin n → Space), Kd up L i ψ (i.insertNth x a)
  exact integral_nonneg_of_ae (h.mono fun y hy => mul_nonneg hy (slice_pos hL t i (fun p _ => pauli_spinPerm hP p) y))
end LB
end
end

-- Module Vir
section
noncomputable section
namespace LB
open QM Filter Topology Function
variable {N n up : ℕ} {ψ V V' A : Config N → ℝ} {L : List (ℝ × Space)} {b s : ℝ → ℝ}

def frc (k : Fin 3) (y : Space) : ℝ := y k / ‖y‖ ^ 3
def dir (y : Space) : Space := ‖y‖⁻¹ • y
def dk (k : Fin 3) (y : Space) : ℝ := y k / ‖y‖
theorem abs_dk (k y) : |dk k y| ≤ 1 := by
  rw [dk, abs_div, abs_norm]; exact div_le_one_of_le₀ (PiLp.norm_apply_le y k) (norm_nonneg _)
@[fun_prop] theorem slow_dk (k) : Slow (dk k) := .of_bounded (by unfold dk; fun_prop) 1 (abs_dk k)
@[fun_prop] theorem weight_frc (k) : Weight (frc k) := by
  have : frc k = fun y => (‖y‖ ^ 2)⁻¹ * dk k y := by funext y; simp only [frc, dk]; /-> y : Space  ⊢ y.ofLp k / ‖y‖ ^ 3 = (‖y‖ ^ 2)⁻¹ * (y.ofLp k / ‖y‖) -/ ring
  rw [this]; /-> ⊢ Weight fun y => (‖y‖ ^ 2)⁻¹ * dk k y -/ exact (Weight.inv_norm_sq .id).mul_slow (slow_dk k)

theorem weak_coulomb (T : Config N →L[ℝ] Space) (hT : Surjective T) (R : Space) {v : Config N} {k} (hv : T v = unit k) :
    WeakDeriv v (fun x => 1 / ‖T x - R‖) fun x => -frc k (T x - R) := by
  have o : Onto fun x => T x - R := ⟨T, -R, .inr hT, fun _ => sub_eq_add_neg _ _⟩
  refine .of_lines (by simpa using Weight.inv_norm o) ((weight_frc k).comp o).neg ?_
  --> ⊢ ∀ᵐ (x : Config N), (Continuous fun t => 1 / ‖T (x + t • v) - R‖) ∧ {t | ¬HasDerivAt (fun t => 1 / ‖T (x + t • v) - R‖) (-frc k (T (x + t • v) - R)) t}.Countable
  filter_upwards [ae_line_misses T hT R v] with x hx
  --> x : Config N;  hx : ∀ (t : ℝ), T (x + t • v) ≠ R
  have d (t : ℝ) : HasDerivAt (fun t : ℝ => 1 / ‖T (x + t • v) - R‖) (-frc k (T (x + t • v) - R)) t := by
    have ne : ‖T (x + t • v) - R‖ ≠ 0 := norm_ne_zero_iff.2 (sub_ne_zero.2 (hx t))
    have a : HasDerivAt (fun t : ℝ => T (x + t • v) - R) (unit k) t := by
      simpa [hv] using (((hasDerivAt_id t).smul_const (unit k)).const_add (T x)).sub_const R
    have c := a.norm_sq.sqrt (pow_ne_zero 2 ne)
    --> c : HasDerivAt (fun y => √(‖T (x + y • v) - R‖ ^ 2)) (2 * inner ℝ (T (x + t • v) - R) (unit k) / (2 * √(‖T (x + t • v) - R‖ ^ 2))) t
    simp only [Real.sqrt_sq (norm_nonneg _)] at c
    --> c : HasDerivAt (fun y => ‖T (x + y • v) - R‖) (… / (2 * ‖T (x + t • v) - R‖)) t
    refine ((hasDerivAt_const t (1 : ℝ)).fun_div c ne).congr_deriv ?_
    --> ⊢ (0 * ‖T (x + t • v) - R‖ - 1 * (2 * inner ℝ (T (x + t • v) - R) (unit k) / (2 * ‖T (x + t • v) - R‖))) / ‖T (x + t • v) - R‖ ^ 2 = -frc k (T (x + t • v) - R)
    generalize T (x + t • v) - R = y at *
    --> y : Space;  ne : ‖y‖ ≠ 0
    --> c : HasDerivAt (fun y => ‖T (x + y • v) - R‖) (2 * inner ℝ y (unit k) / (2 * ‖y‖)) t
    --> ⊢ (0 * ‖y‖ - 1 * (2 * inner ℝ y (unit k) / (2 * ‖y‖))) / ‖y‖ ^ 2 = -frc k y
    simp [frc, unit, EuclideanSpace.inner_single_right]; /-> ⊢ -(2 * y.ofLp k / (2 * ‖y‖)) / ‖y‖ ^ 2 = -(y.ofLp k / ‖y‖ ^ 3) -/ field_simp
  exact ⟨continuous_iff_continuousAt.2 fun t => (d t).continuousAt, by simp only [d]; /-> ⊢ {t | ¬True}.Countable -/ simp⟩

def force (L : List (ℝ × Space)) (i : Fin N) (k : Fin 3) (x : Config N) : ℝ :=
  ∑ j, frc k (x i - x j) - (L.map fun p => p.1 * frc k (x i - p.2)).sum

theorem weak_zero (v : Config N) : WeakDeriv v (fun _ => 0) fun _ => 0 := ⟨.const _, .const _, by simp⟩

theorem weak_pot (i : Fin (n + 1)) (k) : WeakDeriv (unitOf i k) (pot _ up L) fun x => -force L i k x := by
  have a : WeakDeriv (unitOf i k) (fun x => pot _ up L x - Vi L i x) fun _ => 0 := by
    refine .of_lines (by fun_prop) (.const _) (.of_forall fun x => ?_)
    --> x : Config (n + 1)
    --> ⊢ (Continuous fun t => pot (n + 1) up L (x + t • unitOf i k) - Vi L i (x + t • unitOf i k)) ∧ {t | ¬HasDerivAt (fun t => pot (n + 1) up L (x + t • unitOf i k) - Vi L i (x + t • unitOf i k)) 0 t}.Countable
    have (t : ℝ) : x + t • unitOf i k = update x i (x i + t • unit k) := by
      funext j; /-> j : Fin (n + 1)  ⊢ (x + t • unitOf i k) j = update x i (x i + t • unit k) j -/ by_cases h : j = i <;> simp [h, unitOf]
    simp only [this, rest_update, hasDerivAt_const, continuous_const]; /-> ⊢ True ∧ {t | ¬True}.Countable -/ simp
  --> a : WeakDeriv (unitOf i k) (fun x => pot (n + 1) up L x - Vi L i x) fun x => 0
  have c (j) : WeakDeriv (unitOf i k) (fun x : Config (n + 1) => 1 / ‖x i - x j‖) fun x => -frc k (x i - x j) := by
    rcases eq_or_ne j i with rfl | h
    --> a : WeakDeriv (unitOf j k) (fun x => pot (n + 1) up L x - Vi L j x) fun x => 0
    --> ⊢ WeakDeriv (unitOf j k) (fun x => 1 / ‖x j - x j‖) fun x => -frc k (x j - x j)
    · simpa [frc] using weak_zero _
    --> h : j ≠ i
    simpa using weak_coulomb (N := n + 1) (.proj i - .proj j) (fun y => ⟨Pi.single i y, by simp [h]⟩) 0 (v := unitOf i k) (k := k) (by simp [unitOf, h])
  have d (L : List (ℝ × Space)) : WeakDeriv (unitOf i k) (fun x : Config (n + 1) => (L.map fun p => p.1 / ‖x i - p.2‖).sum)
      fun x => -(L.map fun p => p.1 * frc k (x i - p.2)).sum := by
    induction L with
    --> a : WeakDeriv (unitOf i k) (fun x => pot (n + 1) up L x - Vi L i x) fun x => 0
    --> ⊢ WeakDeriv (unitOf i k) (fun x => (List.map (fun p => p.1 / ‖x i - p.2‖) []).sum) fun x => -(List.map (fun p => p.1 * frc k (x i - p.2)) []).sum
    | nil => simpa using weak_zero _
    | cons p L ih =>
      --> p : ℝ × Space
      --> ih : WeakDeriv (unitOf i k) (fun x => (List.map (fun p => p.1 / ‖x i - p.2‖) L).sum) fun x => -(List.map (fun p => p.1 * frc k (x i - p.2)) L).sum
      --> ⊢ WeakDeriv (unitOf i k) (fun x => (List.map (fun p => p.1 / ‖x i - p.2‖) (p :: L)).sum) fun x => -(List.map (fun p => p.1 * frc k (x i - p.2)) (p :: L)).sum
      convert ((weak_coulomb (N := n + 1) (.proj i) (fun y => ⟨fun _ => y, rfl⟩) p.2 (v := unitOf i k) (k := k) (by simp [unitOf])).const_mul p.1).add ih using 2 <;>
        simp <;> ring
  convert (a.add (.sum .univ fun j _ => c j)).add ((d L).const_mul (-1)) using 1 <;> funext x <;>
    simp only [Vi, force, Finset.sum_neg_distrib] <;> ring

theorem weak_trial {v} (h : WeakDeriv v V V') (hf : Trial ψ) : ∫ x, V x * pd v ψ x = -∫ x, V' x * ψ x := by
  obtain ⟨F, hF⟩ := hf.exists_approximates
  --> F : ℕ → Config N → ℝ;  hF : Approximates F ψ
  exact tendsto_nhds_unique ((hF.slope v).integral_mul h.weight)
    ((hF.value.integral_mul h.weight').neg.congr fun n => (h.by_parts _ (hF.test n)).symm)

theorem dot_mul {f : Config N → ℝ} {x} (a : DifferentiableAt ℝ A x) (c : DifferentiableAt ℝ f x) :
    dot ψ (fun x => A x * f x) x = dot ψ A x * f x + A x * dot ψ f x := by
  simp only [dot, pd_mul a c, Finset.sum_mul, Finset.mul_sum, ← Finset.sum_add_distrib]
  --> ⊢ ∑ x_1, ∑ x_2, pd (unitOf x_1 x_2) ψ x * (pd (unitOf x_1 x_2) A x * f x + A x * pd (unitOf x_1 x_2) f x) = ∑ x_1, ∑ x_2, (pd (unitOf x_1 x_2) ψ x * pd (unitOf x_1 x_2) A x * f x + A x * (pd (unitOf x_1 x_2) ψ x * pd (unitOf x_1 x_2) f x))
  exact Finset.sum_congr rfl fun _ _ => Finset.sum_congr rfl fun _ _ => by ring

theorem Q_mul (t : Test ψ) (hA : Tempered A) : Q V ψ (fun x => A x * ψ x) =
    ∫ x, A x * (dot ψ ψ x / 2 + V x * ψ x ^ 2) + dot ψ A x * ψ x / 2 := by
  rw [Q_eq]; refine integral_congr_ae (hA.ae_differentiableAt.mono fun x a => ?_)
  --> x : Config N;  a : DifferentiableAt ℝ A x
  --> ⊢ (fun x => dot ψ (fun x => A x * ψ x) x / 2 + V x * (ψ x * (A x * ψ x))) x = (fun x => …) x
  simp only [dot_mul a t.differentiableAt]; /-> ⊢ (dot ψ A x * ψ x + A x * dot ψ ψ x) / 2 + V x * (ψ x * (A x * ψ x)) = … -/ ring

theorem Q_pd {v} (h : WeakDeriv v V V') (t : Test ψ) (hA : Tempered A) : Q V ψ (fun x => A x * pd v ψ x) =
    ∫ x, (-pd v A x * (dot ψ ψ x / 2 + V x * ψ x ^ 2) - V' x * (A x * ψ x ^ 2) + dot ψ A x * pd v ψ x) / 2 := by
  have w := h.weight; have w' := h.weight'
  --> w : Weight V;  w' : Weight V'
  have td : Test (dot ψ ψ) := by unfold dot; simp only [← sq]; /-> ⊢ Test fun x => ∑ x_1, ∑ x_2, pd (unitOf x_1 x_2) ψ x ^ 2 -/ fun_prop
  have rd : Rapid (dot ψ A) := by unfold dot; /-> ⊢ Rapid fun x => ∑ i, ∑ k, pd (unitOf i k) ψ x * pd (unitOf i k) A x -/ fun_prop
  have tr : Trial fun x => A x * ψ x ^ 2 := by fun_prop
  have e1 := by_parts hA td.trial v
  --> e1 : ∫ (x : Config N), A x * pd v (dot ψ ψ) x = -∫ (x : Config N), pd v A x * dot ψ ψ x
  have e2 := weak_trial h tr
  --> e2 : ∫ (x : Config N), V x * pd v (fun x => A x * ψ x ^ 2) x = -∫ (x : Config N), V' x * (A x * ψ x ^ 2)
  have : Q V ψ (fun x => A x * pd v ψ x) =
      ∫ x, (-pd v A x * (dot ψ ψ x / 2 + V x * ψ x ^ 2) - V' x * (A x * ψ x ^ 2) + dot ψ A x * pd v ψ x) / 2 +
      ((A x * pd v (dot ψ ψ) x + pd v A x * dot ψ ψ x) / 4 + (V x * pd v (fun x => A x * ψ x ^ 2) x + V' x * (A x * ψ x ^ 2)) / 2) := by
    rw [Q_eq]; refine integral_congr_ae (hA.ae_differentiableAt.mono fun x a => ?_)
    --> x : Config N;  a : DifferentiableAt ℝ A x
    --> ⊢ (fun x => dot ψ (fun x => A x * pd v ψ x) x / 2 + V x * (ψ x * (A x * pd v ψ x))) x = (fun x => …) x
    have d (u) : Differentiable ℝ (pd u ψ) := (t.pd u).differentiable
    have d0 := t.differentiable
    --> d0 : Differentiable ℝ ψ
    have : pd v (dot ψ ψ) x = 2 * dot ψ (pd v ψ) x := by
      unfold dot
      --> ⊢ pd v (fun x => ∑ i, ∑ k, pd (unitOf i k) ψ x * pd (unitOf i k) ψ x) x = 2 * ∑ i, ∑ k, pd (unitOf i k) ψ x * pd (unitOf i k) (pd v ψ) x
      simp (disch := fun_prop) only [pd_sum, pd_mul, Finset.mul_sum]
      --> ⊢ ∑ x_1, ∑ x_2, (pd v (pd (unitOf x_1 x_2) ψ) x * pd (unitOf x_1 x_2) ψ x + pd (unitOf x_1 x_2) ψ x * pd v (pd (unitOf x_1 x_2) ψ) x) = ∑ x_1, ∑ i, 2 * (pd (unitOf x_1 i) ψ x * pd (unitOf x_1 i) (pd v ψ) x)
      refine Finset.sum_congr rfl fun _ _ => Finset.sum_congr rfl fun _ _ => ?_
      --> x✝³ : Fin N;  x✝² : x✝³ ∈ Finset.univ;  x✝¹ : Fin 3;  x✝ : x✝¹ ∈ Finset.univ
      --> ⊢ pd v (pd (unitOf x✝³ x✝¹) ψ) x * pd (unitOf x✝³ x✝¹) ψ x + pd (unitOf x✝³ x✝¹) ψ x * pd v (pd (unitOf x✝³ x✝¹) ψ) x = 2 * (pd (unitOf x✝³ x✝¹) ψ x * pd (unitOf x✝³ x✝¹) (pd v ψ) x)
      rw [pd_comm t.smooth]; /-> ⊢ pd (unitOf x✝³ x✝¹) (pd v ψ) x * pd (unitOf x✝³ x✝¹) ψ x + pd (unitOf x✝³ x✝¹) ψ x * pd (unitOf x✝³ x✝¹) (pd v ψ) x = … -/ ring
    dsimp only
    --> ⊢ dot ψ (fun x => A x * pd v ψ x) x / 2 + V x * (ψ x * (A x * pd v ψ x)) = (-pd v A x * (dot ψ ψ x / 2 + V x * ψ x ^ 2) - V' x * (A x * ψ x ^ 2) + dot ψ A x * pd v ψ x) / 2 + ((A x * pd v (dot ψ ψ) x + pd v A x * dot ψ ψ x) / 4 + (V x * pd v (fun x => A x * ψ x ^ 2) x + V' x * (A x * ψ x ^ 2)) / 2)
    rw [dot_mul a (d v x), this, pd_mul a (by fun_prop), pd_pow (d0 x)]; push_cast; /-> ⊢ (dot ψ A x * pd v ψ x + A x * dot ψ (pd v ψ) x) / 2 + V x * (ψ x * (A x * pd v ψ x)) = … + ((A x * (2 * dot ψ (pd v ψ) x) + pd v A x * dot ψ ψ x) / 4 + (V x * (pd v A x * ψ x ^ 2 + A x * (2 * ψ x ^ 1 * pd v ψ x)) + V' x * (A x * ψ x ^ 2)) / 2) -/ ring
  rw [this, integral_add (by fun_prop) (by fun_prop), add_eq_left]
  --> ⊢ ∫ (a : Config N), (A a * pd v (dot ψ ψ) a + pd v A a * dot ψ ψ a) / 4 + (V a * pd v (fun x => A x * ψ x ^ 2) a + V' a * (A a * ψ a ^ 2)) / 2 = 0
  simp (disch := fun_prop) only [integral_add, integral_div]
  --> ⊢ ((∫ (a : Config N), A a * pd v (dot ψ ψ) a) + ∫ (a : Config N), pd v A a * dot ψ ψ a) / 4 + ((∫ (a : Config N), …) + ∫ (a : Config N), V' a * (A a * ψ a ^ 2)) / 2 = 0
  linarith

theorem ae_radial (hb : Tempered b) : ∀ᵐ y : Space, DifferentiableAt ℝ (fun y : Space => b ‖y‖) y ∧
    ∀ k, pd (unit k) (fun y : Space => b ‖y‖) y = deriv b ‖y‖ * dk k y := by
  have t : Tempered fun y : Space => b ‖y‖ := by fun_prop
  filter_upwards [t.ae_differentiableAt, volume.ae_ne (0 : Space)] with y d y0
  --> y : Space;  d : DifferentiableAt ℝ (fun y => b ‖y‖) y;  y0 : y ≠ 0
  have p := norm_pos_iff.2 y0
  --> p : 0 < ‖y‖
  have : DifferentiableAt ℝ b ‖y‖ := by
    have d' : DifferentiableAt ℝ (fun y : Space => b ‖y‖) (‖y‖ • dir y) := by rwa [dir, smul_inv_smul₀ p.ne']
    refine (d'.comp ‖y‖ (f := fun r : ℝ => r • dir y) (by fun_prop)).congr_of_eventuallyEq ?_
    --> ⊢ b =ᶠ[𝓝 ‖y‖] (fun y => b ‖y‖) ∘ fun r => r • dir y
    filter_upwards [lt_mem_nhds p] with r hr
    --> r : ℝ;  hr : 0 < r  ⊢ b r = ((fun y => b ‖y‖) ∘ fun r => r • dir y) r
    simp [dir, norm_smul, p.ne', abs_of_pos hr]
  refine ⟨d, fun k => ?_⟩
  --> k : Fin 3
  rw [pd_comp (f := fun y : Space => ‖y‖) this.hasDerivAt (differentiableAt_id.norm ℝ y0)]
  --> ⊢ deriv b ‖y‖ * pd (unit k) (fun y => ‖y‖) y = deriv b ‖y‖ * dk k y
  congr 1; /-> ⊢ pd (unit k) (fun y => ‖y‖) y = dk k y -/ simpa [dk] using pd_norm k y0

def ww (b s : ℝ → ℝ) (r : ℝ) : ℝ := s r - 3 * b r - r * deriv b r
@[fun_prop] theorem slow_deriv (hb : Tempered b) : Slow (deriv b) := Slow.pd hb 1
@[fun_prop] theorem slow_ww (hb : Tempered b) (hs : Tempered s) : Slow (ww b s) := by
  have := slow_deriv hb
  --> this : Slow (deriv b)
  unfold ww; /-> ⊢ Slow fun r => s r - 3 * b r - r * deriv b r -/ fun_prop
def kin (b s : ℝ → ℝ) (y : Space) (v : ℝ) (d : Fin 3 → ℝ) : ℝ :=
  (b ‖y‖ + ww b s ‖y‖ / 2) * ∑ k, d k ^ 2 + ‖y‖ * deriv b ‖y‖ * (∑ k, dk k y * d k) ^ 2 + deriv s ‖y‖ / 2 * (v * ∑ k, dk k y * d k)
def kap (b s : ℝ → ℝ) (y z : Space) : ℝ := ww b s ‖y‖ * ‖y - z‖⁻¹ + ∑ k, b ‖y‖ * y k * frc k (y - z)
def ext (b s : ℝ → ℝ) (L : List (ℝ × Space)) (y : Space) : ℝ := (L.map fun p => p.1 * kap b s y p.2).sum

theorem weight_kap {E : Type*} [NormedAddCommGroup E] [NormedSpace ℝ E] [MeasureSpace E] [BorelSpace E] [FiniteDimensional ℝ E]
    [(volume : Measure E).IsAddHaarMeasure] (hb : Tempered b) (hs : Tempered s) {A B : E → Space} (t : Tempered A) (o : Onto fun x => A x - B x) :
    Weight fun x => kap b s (A x) (B x) := by
  have h (k) : Weight fun x => b ‖A x‖ * A x k * frc k (A x - B x) := ((weight_frc k).comp o).slow_mul (Tempered.slow (by fun_prop))
  simp only [kap, Fin.sum_univ_three]
  --> ⊢ Weight fun x => ww b s ‖A x‖ * ‖A x - B x‖⁻¹ + (b ‖A x‖ * (A x).ofLp 0 * frc 0 (A x - B x) + b ‖A x‖ * (A x).ofLp 1 * frc 1 (A x - B x) + b ‖A x‖ * (A x).ofLp 2 * frc 2 (A x - B x))
  exact ((Weight.inv_norm o).slow_mul ((slow_ww hb hs).comp t.norm)).add (((h 0).add (h 1)).add (h 2))
theorem weight_ext (hb : Tempered b) (hs : Tempered s) : Weight (ext b s L) :=
  Weight.list_sum L fun p => (weight_kap hb hs (A := fun y => y) (B := fun _ => p.2) .id (by fun_prop)).const_mul _
theorem rapid_kin (hb : Tempered b) (hs : Tempered s) (t : Test ψ) (i : Fin N) :
    Rapid fun x => kin b s (x i) (ψ x) fun k => pd (unitOf i k) ψ x := by
  have := slow_ww hb hs; have := slow_deriv hb; have := slow_deriv hs; have := hb.slow
  --> this✝² : Slow (ww b s);  this✝¹ : Slow (deriv b);  this✝ : Slow (deriv s);  this : Slow b
  unfold kin; /-> ⊢ Rapid fun x => (b ‖x i‖ + ww b s ‖x i‖ / 2) * ∑ k, (fun k => pd (unitOf i k) ψ x) k ^ 2 + ‖x i‖ * deriv b ‖x i‖ * (∑ k, dk k (x i) * (fun k => pd (unitOf i k) ψ x) k) ^ 2 + deriv s ‖x i‖ / 2 * (ψ x * ∑ k, dk k (x i) * (fun k => pd (unitOf i k) ψ x) k) -/ fun_prop

def eta (b s : ℝ → ℝ) (ψ : Config N → ℝ) (i : Fin N) (x : Config N) : ℝ :=
  ∑ k, 2 * (b ‖x i‖ * x i k) * pd (unitOf i k) ψ x + s ‖x i‖ * ψ x

theorem Q_sum {ι : Type*} (hV : Weight V) (t : Trial ψ) (I : Finset ι) {u : ι → Config N → ℝ} (h : ∀ i, Trial (u i)) :
    Q V ψ (fun x => ∑ i ∈ I, u i x) = ∑ i ∈ I, Q V ψ (u i) := by
  simpa [Q] using form_sum_sum (S := sys V) (u := fun _ : Unit => ψ) hV .univ I 1 1 (fun _ _ => t) (fun i _ => h i)
theorem Q_add (hV : Weight V) (t : Trial ψ) {f g : Config N → ℝ} (hf : Trial f) (hg : Trial g) :
    Q V ψ (fun x => f x + g x) = Q V ψ f + Q V ψ g := by
  simpa using Q_sum hV t .univ (u := ![f, g]) (by simp [hf, hg])

theorem virial {ψ : Config (n + 1) → ℝ} (t : Test ψ) (hb : Tempered b) (hs : Tempered s)
    (i : Fin (n + 1)) :
    (∫ x, kin b s (x i) (ψ x) (fun k => pd (unitOf i k) ψ x) - ext b s L (x i) * ψ x ^ 2) +
      (∑ j, ∫ x, kap b s (x i) (x j) * ψ x ^ 2) + (∫ x, ww b s ‖x i‖ * Kd up L i ψ x) = Q (pot _ up L) ψ (eta b s ψ i) := by
  have w := (weight_pot (N := n + 1) (up := up) (L := L)).weight
  --> w : Weight (pot (n + 1) up L)
  have tA (k : Fin 3) : Tempered fun x : Config (n + 1) => 2 * (b ‖x i‖ * x i k) := by fun_prop
  have tS : Tempered fun x : Config (n + 1) => s ‖x i‖ := by fun_prop
  have rd {A} (h : Tempered A) : Rapid (dot ψ A) := by unfold dot; fun_prop
  have r0 := rd t.tempered
  --> r0 : Rapid (dot ψ ψ)
  have r2 : Rapid fun x => ψ x ^ 2 := by fun_prop
  have I1 {A V'} (v) (h : Tempered A) (w' : Weight V') : Integrable fun x =>
      (-pd v A x * (dot ψ ψ x / 2 + pot _ up L x * ψ x ^ 2) - V' x * (A x * ψ x ^ 2) + dot ψ A x * pd v ψ x) / 2 := by
    have := rd h; /-> this : Rapid (dot ψ A) -/ fun_prop
  --> I1 : ∀ {A V' : Config (n + 1) → ℝ} (v : Config (n + 1)), Tempered A → Weight V' → Integrable (fun x => (-pd v A x * (dot ψ ψ x / 2 + pot (n + 1) up L x * ψ x ^ 2) - V' x * (A x * ψ x ^ 2) + dot ψ A x * pd v ψ x) / 2) volume
  have I2 {A} (h : Tempered A) : Integrable fun x => A x * (dot ψ ψ x / 2 + pot _ up L x * ψ x ^ 2) + dot ψ A x * ψ x / 2 := by
    have := rd h; fun_prop
  --> I2 : ∀ {A : Config (n + 1) → ℝ}, Tempered A → Integrable (fun x => A x * (dot ψ ψ x / 2 + pot (n + 1) up L x * ψ x ^ 2) + dot ψ A x * ψ x / 2) volume
  have I3 (k) (_ : k ∈ Finset.univ) := I1 (unitOf i k) (tA k) (weak_pot (up := up) (L := L) i k).weight'
  --> I3 : ∀ k ∈ Finset.univ, Integrable (fun x => (-pd (unitOf i k) (fun x => 2 * (b ‖x i‖ * (x i).ofLp k)) x * (dot ψ ψ x / 2 + pot (n + 1) up L x * ψ x ^ 2) - -force L i k x * (2 * (b ‖x i‖ * (x i).ofLp k) * ψ x ^ 2) + dot ψ (fun x => 2 * (b ‖x i‖ * (x i).ofLp k)) x * pd (unitOf i k) ψ x) / 2) volume
  have I4 (j) (_ : j ∈ Finset.univ) : Integrable fun x : Config (n + 1) => kap b s (x i) (x j) * ψ x ^ 2 :=
    ((weight_kap hb hs (by fun_prop) (by fun_prop)).mul_rapid r2).integrable
  have I5 : Integrable fun x => kin b s (x i) (ψ x) (fun k => pd (unitOf i k) ψ x) - ext b s L (x i) * ψ x ^ 2 :=
    (rapid_kin hb hs t i).integrable.sub (((weight_ext hb hs).comp (A := fun x : Config (n + 1) => x i) (by fun_prop)).mul_rapid r2).integrable
  have I6 : Integrable fun x => ww b s ‖x i‖ * Kd up L i ψ x := by
    have := slow_ww hb hs; unfold Kd; /-> this : Slow (ww b s)  ⊢ Integrable (fun x => ww b s ‖x i‖ * ((dot ψ ψ x - gradSqOf i ψ x) / 2 + (pot (n + 1) up L x - Vi L i x) * ψ x ^ 2)) volume -/ fun_prop
  unfold eta
  --> ⊢ … = Q (pot (n + 1) up L) ψ fun x => ∑ k, 2 * (b ‖x i‖ * (x i).ofLp k) * pd (unitOf i k) ψ x + s ‖x i‖ * ψ x
  rw [Q_add w t.trial (by fun_prop) (by fun_prop), Q_sum w t.trial _ (by fun_prop), Q_mul t tS,
    Finset.sum_congr rfl fun k _ => Q_pd (weak_pot i k) t (tA k), ← integral_finsetSum _ I3, ← integral_finsetSum _ I4,
    ← integral_add (integrable_finsetSum _ I3) (I2 tS), ← integral_add I5 (integrable_finsetSum _ I4),
    ← integral_add (I5.fun_add (integrable_finsetSum _ I4)) I6]
  refine integral_congr_ae ?_
  filter_upwards [ae_particle (ae_radial hb) i, ae_particle (ae_radial hs) i] with x ⟨db, eb⟩ ⟨ds, es⟩
  --> x : Config (n + 1);  db : DifferentiableAt ℝ (fun y => b ‖y‖) (x i)
  --> eb : ∀ (k : Fin 3), pd (unit k) (fun y => b ‖y‖) (x i) = deriv b ‖x i‖ * dk k (x i)
  --> ds : DifferentiableAt ℝ (fun y => s ‖y‖) (x i)
  --> es : ∀ (k : Fin 3), pd (unit k) (fun y => s ‖y‖) (x i) = deriv s ‖x i‖ * dk k (x i)  ⊢ (long)
  have dp {a : Space → ℝ} (d : DifferentiableAt ℝ a (x i)) : dot ψ (fun x => a (x i)) x = ∑ k, pd (unitOf i k) ψ x * pd (unit k) a (x i) := by
    simp [dot, pd_particle _ _ _ d]
  have dA (k : Fin 3) : DifferentiableAt ℝ (fun y : Space => 2 * (b ‖y‖ * y k)) (x i) := (db.mul (by fun_prop)).const_mul _
  have eA (k l : Fin 3) : pd (unit l) (fun y : Space => 2 * (b ‖y‖ * y k)) (x i) =
      2 * (deriv b ‖x i‖ * dk l (x i) * x i k + b ‖x i‖ * if k = l then 1 else 0) := by
    rw [pd_const_mul, pd_mul db (by fun_prop), eb, pd_coord]
  have ek : ∑ j, kap b s (x i) (x j) = ext b s L (x i) + ww b s ‖x i‖ * Vi L i x + ∑ k, b ‖x i‖ * x i k * force L i k x := by
    simp only [ext, Vi, force, kap, Fin.sum_univ_three, Finset.sum_add_distrib, ← Finset.mul_sum, one_div]
    generalize L = M
    --> M : List (ℝ × Space)  ⊢ (long)
    induction M with
    | nil => simp
    --> p : ℝ × Space  ⊢ (long)
    | cons p M ih => simp only [List.map_cons, List.sum_cons]; linear_combination ih
  have xk (k) : x i k = ‖x i‖ * dk k (x i) := by
    by_cases h : x i = 0
    --> h : x i = 0
    · simp [h]
    --> h : ¬x i = 0
    · rw [dk, mul_div_cancel₀ _ (norm_ne_zero_iff.2 h)]
  have nk : ‖x i‖ * (dk 0 (x i) ^ 2 + dk 1 (x i) ^ 2 + dk 2 (x i) ^ 2) = ‖x i‖ := by
    by_cases h : ‖x i‖ = 0
    --> h : ‖x i‖ = 0
    · simp [h]
    --> h : ¬‖x i‖ = 0
    simp only [dk]; field_simp; /-> ⊢ (x i).ofLp 0 ^ 2 + (x i).ofLp 1 ^ 2 + (x i).ofLp 2 ^ 2 = ‖x i‖ ^ 2 -/ simp [EuclideanSpace.norm_sq_eq, Fin.sum_univ_three]
  simp only [← Finset.sum_mul, ek, dp ds, fun k => dp (dA k), fun k => pd_particle i i k (dA k), if_true, eA, es, kin, Kd, gradSqOf, ww]
  simp only [xk]
  simp [Fin.sum_univ_three]
  linear_combination (deriv b ‖x i‖ * (dot ψ ψ x / 2 + pot _ up L x * ψ x ^ 2)) * nk

theorem exists_minSeq : ∃ F, MinSeq up (pot N up L) F := by
  have r := regular_molecule N up L
  --> r : Regular (molecule N up L)
  have := r.neBot
  --> this : (nearGround (molecule N up L)).NeBot
  choose F st en using fun n => (nearGround_state (S := molecule N up L) (lt_add_of_pos_right _ (Smoothing.radius_pos n))).exists
  --> F : ℕ → (Fin N → Space) → ℝ;  st : ∀ (n : ℕ), (molecule N up L).IsState (F n)
  --> en : ∀ (n : ℕ), (molecule N up L).energy (F n) < (molecule N up L).groundEnergy + Smoothing.radius n
  have t (n) : Test (F n) := ⟨(st n).1, (st n).2.1⟩
  have m : Mild (molecule N up L).potential := (Mild.coulomb L).add (.const _)
  obtain ⟨C, hC⟩ := m.small (1 / 4) (by simp)
  --> C : ℝ
  --> hC : ∀ (ψ : Config N → ℝ), Test ψ → ∫ (x : Config N), |(molecule N up L).potential x| * ψ x ^ 2 ≤ (1 / 4 * ∑ i, ∫ (x : Config N), gradSqOf i ψ x) + C * ∫ (x : Config N), ψ x ^ 2
  refine ⟨F, t, fun n => (st n).2.2.1, ⟨fun n => (t n).trial, ⟨fun n => (t n).memLp, 1, fun n => (st n).2.2.2.le⟩,
    fun i k => ⟨fun n => ((t n).pd _).memLp, 4 * (C + (molecule N up L).groundEnergy + 1), fun n => ?_⟩⟩,
    by simp [fun n => (st n).2.2.2], squeeze_zero (fun n => good_pot.pos _ (t n).trial (st n).2.2.1) (fun n => ?_) Smoothing.radius_tendsto⟩
  --> i : Fin N;  k : Fin 3;  n : ℕ
  --> ⊢ ∫ (x : Config N), pd (unitOf i k) (F n) x ^ 2 ≤ 4 * (C + (molecule N up L).groundEnergy + 1)
  · have tn := t n
    --> tn : Test (F n)
    have w := r.weight
    --> w : Weight (molecule N up L).potential
    have a := hC _ tn
    --> a : ∫ (x : Config N), |(molecule N up L).potential x| * F n x ^ 2 ≤ (1 / 4 * ∑ i, ∫ (x : Config N), gradSqOf i (F n) x) + C * ∫ (x : Config N), F n x ^ 2
    have e : (molecule N up L).energy (F n) = Q (molecule N up L).potential (F n) (F n) := (form_self _ _).symm
    rw [Q_split w tn.trial tn.trial] at e
    --> e : (molecule N up L).energy (F n) = (∑ i, ∑ k, ∫ (x : Config N), pd (unitOf i k) (F n) x * pd (unitOf i k) (F n) x) / 2 + ∫ (x : Config N), (molecule N up L).potential x * F n x * F n x
    have c : -∫ x, (molecule N up L).potential x * F n x * F n x ≤ ∫ x, |(molecule N up L).potential x| * F n x ^ 2 := by
      rw [← integral_neg]; exact integral_mono (by fun_prop) (by fun_prop) fun x => by
        --> x : Fin N → Space
        --> ⊢ -((molecule N up L).potential x * F n x * F n x) ≤ |(molecule N up L).potential x| * F n x ^ 2
        dsimp only; nlinarith [neg_abs_le ((molecule N up L).potential x), sq_nonneg (F n x)]
    have := Finset.single_le_sum (f := fun p : Fin N × Fin 3 => ∫ x, pd (unitOf p.1 p.2) (F n) x ^ 2)
      (fun _ _ => by positivity) (Finset.mem_univ (i, k))
    --> this : ∫ (x : Config N), pd (unitOf (i, k).1 (i, k).2) (F n) x ^ 2 ≤ ∑ x, ∫ (x_1 : Config N), pd (unitOf x.1 x.2) (F n) x_1 ^ 2
    simp only [Fintype.sum_prod_type] at this
    --> this : ∫ (x : Config N), pd (unitOf i k) (F n) x ^ 2 ≤ ∑ x, ∑ x_1, ∫ (x_2 : Config N), pd (unitOf x x_1) (F n) x_2 ^ 2
    simp (disch := fun_prop) only [gradSqOf, integral_finsetSum, (st n).2.2.2] at a
    --> a : … ≤ (1 / 4 * ∑ i, ∑ i_1, ∫ (a : Config N), pd (unitOf i i_1) (F n) a ^ 2) + C * 1
    simp only [← sq] at e
    --> e : (molecule N up L).energy (F n) = (∑ x, ∑ x_1, ∫ (x_2 : Config N), pd (unitOf x x_1) (F n) x_2 ^ 2) / 2 + …
    linarith [en n, Smoothing.radius_le n]
  --> n : ℕ  ⊢ Q (pot N up L) (F n) (F n) ≤ Smoothing.radius n
  · rw [Q_pot (t n).trial, (st n).2.2.2]; /-> ⊢ (molecule N up L).energy (F n) - (molecule N up L).groundEnergy * 1 ≤ Smoothing.radius n -/ linarith [en n]

theorem exists_virial (hb : Trial fun y : Space => b ‖y‖) (hs : Trial fun y : Space => s ‖y‖) : ∃ F, MinSeq up (pot N up L) F ∧
    Tendsto (fun n => ∑ i, Q (pot N up L) (F n) (eta b s (F n) i)) atTop (𝓝 0) := by
  obtain ⟨G, hG⟩ := exists_minSeq (N := N) (up := up) (L := L)
  --> G : ℕ → Config N → ℝ;  hG : MinSeq up (pot N up L) G
  obtain ⟨F, hF, h2⟩ := good_pot.h2 hG
  --> F : ℕ → Config N → ℝ;  hF : MinSeq up (pot N up L) F
  --> h2 : ∀ (i : Fin N) (k : Fin 3), H1 fun n => pd (unitOf i k) (F n)
  have h (i) : H1 fun n => eta b s (F n) i :=
    (H1.sum .univ fun k => (h2 i k).mul (a := fun y => 2 * (b ‖y‖ * y k)) ((hb.mul_tempered (by fun_prop)).const_mul 2) i).add (hF.h1.mul hs i)
  refine ⟨F, hF, (good_pot.stationary hF (H1.sum .univ h) fun n i j a c x => ?_).congr fun n =>
    Q_sum weight_pot.weight (hF.h1.1 n) _ fun i => (h i).1 n⟩
  --> n : ℕ;  i j : Fin N;  a : i ≠ j;  c : ↑i < up ↔ ↑j < up;  x : Fin N → Space
  --> ⊢ ∑ i_1, eta b s (F n) i_1 (x ∘ ⇑(Equiv.swap i j)) = -∑ i, eta b s (F n) i x
  have p := hF.pauli n i j a c
  --> p : ∀ (x : Fin N → Space), F n (x ∘ ⇑(Equiv.swap i j)) = -F n x
  rw [← Equiv.sum_comp (Equiv.swap i j) (eta b s (F n) · x), ← Finset.sum_neg_distrib]
  --> ⊢ ∑ i_1, eta b s (F n) i_1 (x ∘ ⇑(Equiv.swap i j)) = ∑ x_1, -eta b s (F n) ((Equiv.swap i j) x_1) x
  refine Finset.sum_congr rfl fun l _ => ?_
  --> l : Fin N;  x✝ : l ∈ Finset.univ
  --> ⊢ eta b s (F n) l (x ∘ ⇑(Equiv.swap i j)) = -eta b s (F n) ((Equiv.swap i j) l) x
  simp only [eta, pd_swap (hF.test n) (hF.test n) _ p, p, comp_apply, Fin.sum_univ_three]; ring
end LB
end
end

-- Module Base
def Base.Facts : Prop :=
  (((1 : ℕ) ≤ (Numerics.«n1»)) ∧ (((Numerics.«n1») < (Numerics.«nc»)) ∧ (((Numerics.«gr» (0 : ℕ)) = (0 : ℝ)) ∧ (((Numerics.«gr» (1 : ℕ)) ≤ (0.000001 : ℝ)) ∧ (((Numerics.«gr» ((Numerics.«n1») + (1 : ℕ))) ≤ (4 : ℝ)) ∧ ((5 : ℝ) ≤ (Numerics.«gr» (Numerics.«nc»)))))))) ∧
  … (the rest restates the numerics in Lean)
section

end

-- Module Mult
section
noncomputable section
namespace LB
open QM Filter Topology Numerics
variable {r t ε : ℝ} {a c : ℕ}

def cell (r : ℝ) : ℕ := Nat.findGreatest (fun a => gr a < r) nc
theorem cell_le (r) : cell r ≤ nc := Nat.findGreatest_le _
theorem cell_mono : Monotone cell := fun _ _ h => Nat.findGreatest_mono_left (fun _ l => lt_of_lt_of_le l h) _
@[fun_prop] theorem meas_cell : Measurable cell := cell_mono.measurable
theorem cell_hi (h : cell r < nc) : r ≤ gr (cell r + 1) :=
  not_lt.1 (Nat.findGreatest_is_greatest (P := fun a => gr a < r) (Nat.lt_succ_self _) h)
def ok (r : ℝ) : Prop := 0 < r ∧ (cell r < nc → r < gr (cell r + 1))
theorem ok_of (r0 : 0 < r) (h : ∀ a, r ≠ gr a) : ok r := ⟨r0, fun l => (cell_hi l).lt_of_ne (h _)⟩
theorem ae_ok : ∀ᵐ y : Space, ok ‖y‖ := by
  filter_upwards [volume.ae_ne (0 : Space), ae_all_iff.2 fun a => measure_eq_zero_iff_ae_notMem.1 (Measure.addHaar_sphere volume (0 : Space) (gr a))] with y a b
  --> y : Space;  a : y ≠ 0;  b : ∀ (i : ℕ), y ∉ Metric.sphere 0 (gr i)
  exact ok_of (norm_pos_iff.2 a) (by simpa using b)
theorem ae_ok' : ∀ᵐ r ∂volume.restrict (Set.Ioi 0), ok r := by
  filter_upwards [ae_restrict_mem measurableSet_Ioi, ae_restrict_of_ae (ae_all_iff.2 fun a => volume.ae_ne (gr a))] with r a b
  --> r : ℝ;  a : r ∈ Set.Ioi 0;  b : ∀ (i : ℕ), r ≠ gr i
  exact ok_of a b

def clamp (a : ℕ) (r : ℝ) : ℝ := min (max r (gr a)) (gr (a + 1))
def lin (F : ℕ → ℝ) (a : ℕ) (r : ℝ) : ℝ := F a + (F (a + 1) - F a) / (gr (a + 1) - gr a) * (r - gr a)
def pl (F : ℕ → ℝ) (r : ℝ) : ℝ := F 0 + ∑ a ∈ Finset.range nc, (F (a + 1) - F a) / (gr (a + 1) - gr a) * (clamp a r - gr a)
def bb (ε r : ℝ) : ℝ := pl Fv (max r (gr 1)) * (max r (gr 1))⁻¹ + Fv 1 * ((min |r| (gr 1) + 2 * ε)⁻¹ - (gr 1 + 2 * ε)⁻¹)
def ss (ε r : ℝ) : ℝ := pl Sg (max r (gr 1)) + epa n1 * ((clamp n1 r - gr n1) * (clamp n1 r - gr (n1 + 1))) +
  2 * (pl Fv (max r (gr 1)) * (max r (gr 1))⁻¹) + 2 * Fv 1 * ((√(min |r| (gr 1) ^ 2 + ε ^ 2))⁻¹ - (√(gr 1 ^ 2 + ε ^ 2))⁻¹)
def sig (a : ℕ) (r : ℝ) : ℝ := lin Sg a r + epa a * ((r - gr a) * (r - gr (a + 1)))
def sig' (a : ℕ) (r : ℝ) : ℝ := slS a + epa a * (2 * r - gr a - gr (a + 1))
theorem d_lin (F : ℕ → ℝ) (a r) : HasDerivAt (lin F a) ((F (a + 1) - F a) / (gr (a + 1) - gr a)) r :=
  ((((hasDerivAt_id' r).sub_const _).const_mul _).const_add _).congr_deriv (by simp)
theorem d_sig (a r) : HasDerivAt (sig a) (sig' a r) r :=
  ((d_lin Sg a r).fun_add ((((hasDerivAt_id' r).sub_const _).fun_mul ((hasDerivAt_id' r).sub_const _)).const_mul _)).congr_deriv
    (by simp only [sig', slS]; /-> ⊢ (Sg (a + 1) - Sg a) / (gr (a + 1) - gr a) + epa a * (1 * (r - gr (a + 1)) + (r - gr a) * 1) = (Sg (a + 1) - Sg a) / (gr (a + 1) - gr a) + epa a * (2 * r - gr a - gr (a + 1)) -/ ring)
theorem d_rho (e0 : 0 < ε) (r : ℝ) : HasDerivAt (fun r => √(r ^ 2 + ε ^ 2)) (r / √(r ^ 2 + ε ^ 2)) r :=
  (((hasDerivAt_pow 2 r).add_const _).sqrt (by positivity)).congr_deriv (by push_cast; /-> ⊢ 2 * r ^ 1 / (2 * √(r ^ 2 + ε ^ 2)) = r / √(r ^ 2 + ε ^ 2) -/ ring)

variable (B : Base.Facts)
include B
theorem gr_succ (h : a ≤ nc + 1) : gr a < gr (a + 1) := (B.2.2.1 a (by omega)).1
theorem gr_lt (l : a < c) (h : c ≤ nc + 2) : gr a < gr c := by
  induction c, l using Nat.le_induction with
  --> h : a.succ ≤ nc + 2  ⊢ gr a < gr a.succ
  | base => exact gr_succ B (by omega)
  --> hmn✝ : a.succ ≤ c;  ih : c ≤ nc + 2 → gr a < gr c;  h : c + 1 ≤ nc + 2  ⊢ gr a < gr (c + 1)
  | succ c _ ih => exact (ih (by omega)).trans (gr_succ B (by omega))
theorem gr_le (l : a ≤ c) (h : c ≤ nc + 2) : gr a ≤ gr c := l.eq_or_lt.elim (fun e => e ▸ le_rfl) fun l => (gr_lt B l h).le
theorem gr0 : gr 0 = 0 := B.1.2.2.1
theorem gr_nonneg (h : a ≤ nc + 2) : 0 ≤ gr a := gr0 B ▸ gr_le B (Nat.zero_le _) h
theorem gr_pos (l : 1 ≤ a) (h : a ≤ nc + 2) : 0 < gr a := gr0 B ▸ gr_lt B l h
theorem g1 : 0 < gr 1 := gr_pos B le_rfl (by omega)
theorem F_nonneg (h : a ≤ nc + 1) : 0 ≤ Fv a := (B.2.2.1 a (by omega)).2.1
theorem F_zero (l : n1 ≤ a) (h : a ≤ nc + 1) : Fv a = 0 := (B.2.2.1 a (by omega)).2.2.1.resolve_left (by omega)
theorem S_zero (l : n1 < a) (h : a ≤ nc + 1) : Sg a = 0 := (B.2.2.1 a (by omega)).2.2.2.resolve_left (by omega)
theorem wlo_nonneg (h : a ≤ nc) : 0 ≤ wlo a := B.2.2.2.1 a (by omega)
theorem blo_nonneg (h : a ≤ nc) : 0 ≤ blo a :=
  div_nonneg (le_min (F_nonneg B (by omega)) (F_nonneg B (by omega))) (gr_nonneg B (by omega))
theorem cell_lo (r0 : 0 < r) : gr (cell r) < r := Nat.findGreatest_spec (P := fun a => gr a < r) (Nat.zero_le _) (by rwa [gr0 B])
theorem cell_eq (h : a ≤ nc) (l : gr a < r) (u : a < nc → r ≤ gr (a + 1)) : cell r = a :=
  Nat.findGreatest_eq_iff.2 ⟨h, fun _ => l, fun c x y => not_lt.2 ((u (by omega)).trans (gr_le B x (by omega)))⟩
theorem cell_near (o : ok r) : ∀ᶠ t in 𝓝 r, 0 < t ∧ cell t = cell r := by
  filter_upwards [lt_mem_nhds o.1, lt_mem_nhds (cell_lo B o.1), eventually_imp_distrib_left.2 fun h => ge_mem_nhds (o.2 h)] with t a b c
  --> t : ℝ;  a : 0 < t;  b : gr (cell r) < t;  c : cell r < nc → t ≤ gr (cell r + 1)
  exact ⟨a, cell_eq B (cell_le r) b c⟩
theorem clamp_eq (r0 : 0 < r) (h : a < nc) : clamp a r = if a < cell r then gr (a + 1) else if a = cell r then r else gr a := by
  have lo := cell_lo B r0; have := cell_le r; have s := gr_succ B (a := a) (by omega)
  --> lo : gr (cell r) < r;  this : cell r ≤ nc;  s : gr a < gr (a + 1)
  unfold clamp; split_ifs with x y
  --> x : a < cell r  ⊢ min (max r (gr a)) (gr (a + 1)) = gr (a + 1)
  · have := gr_le B (a := a + 1) x (by omega); /-> this : gr (a + 1) ≤ gr (cell r) -/ grind
  --> x : ¬a < cell r;  y : a = cell r  ⊢ min (max r (gr a)) (gr (a + 1)) = r
  · have := cell_hi (r := r) (by omega); /-> this : r ≤ gr (cell r + 1) -/ grind
  --> x : ¬a < cell r;  y : ¬a = cell r  ⊢ min (max r (gr a)) (gr (a + 1)) = gr a
  · have := cell_hi (r := r) (by omega); have := gr_le B (a := cell r + 1) (c := a) (by omega) (by omega); /-> this✝ : r ≤ gr (cell r + 1);  this : gr (cell r + 1) ≤ gr a -/ grind
theorem pl_eq {F : ℕ → ℝ} (hF : F (nc + 1) = F nc) (r0 : 0 < r) : pl F r = lin F (cell r) r := by
  have : ∀ n ≤ nc, F 0 + ∑ a ∈ Finset.range n, (F (a + 1) - F a) / (gr (a + 1) - gr a) * (clamp a r - gr a) =
      if n ≤ cell r then F n else lin F (cell r) r := by
    intro n hn
    --> n : ℕ;  hn : n ≤ nc
    induction n with
    --> hn : 0 ≤ nc  ⊢ F 0 + ∑ a ∈ Finset.range 0, … = if 0 ≤ cell r then F 0 else lin F (cell r) r
    | zero => simp
    | succ n ih =>
      --> ih : n ≤ nc → F 0 + ∑ a ∈ Finset.range n, (F (a + 1) - F a) / (gr (a + 1) - gr a) * (clamp a r - gr a) = if n ≤ cell r then F n else lin F (cell r) r
      --> hn : n + 1 ≤ nc
      --> ⊢ F 0 + ∑ a ∈ Finset.range (n + 1), … = if n + 1 ≤ cell r then F (n + 1) else lin F (cell r) r
      have := sub_pos.2 (gr_succ B (a := n) (by omega))
      --> this : 0 < gr (n + 1) - gr n
      rw [Finset.sum_range_succ, ← add_assoc, ih (by omega), clamp_eq B r0 hn]
      --> ⊢ (if n ≤ cell r then F n else lin F (cell r) r) + (F (n + 1) - F n) / (gr (n + 1) - gr n) * ((if n < cell r then gr (n + 1) else if n = cell r then r else gr n) - gr n) = …
      split_ifs <;> first | omega | (field_simp; ring; done) | (subst_vars; rfl)
  rw [pl, this nc le_rfl]; split_ifs with h
  --> h : nc ≤ cell r  ⊢ F nc = lin F (cell r) r
  · simp [le_antisymm (cell_le r) h, lin, hF]
  --> h : ¬nc ≤ cell r  ⊢ lin F (cell r) r = lin F (cell r) r
  · rfl
theorem plF (r0 : 0 < r) : pl Fv r = lin Fv (cell r) r :=
  pl_eq B (by have := B.1.2.1; rw [F_zero B, F_zero B] <;> omega) r0
theorem plS (r0 : 0 < r) : pl Sg r = lin Sg (cell r) r :=
  pl_eq B (by have := B.1.2.1; rw [S_zero B, S_zero B] <;> omega) r0
theorem lin_mix (F : ℕ → ℝ) (r0 : 0 < r) (h : cell r < nc) : ∃ t : ℝ, 0 ≤ t ∧ 0 ≤ 1 - t ∧ r = (1 - t) * gr (cell r) + t * gr (cell r + 1) ∧
    lin F (cell r) r = (1 - t) * F (cell r) + t * F (cell r + 1) := by
  have d := sub_pos.2 (gr_succ B (a := cell r) (by omega))
  --> d : 0 < gr (cell r + 1) - gr (cell r)
  refine ⟨(r - gr (cell r)) / (gr (cell r + 1) - gr (cell r)), div_nonneg (by linarith [cell_lo B r0]) d.le,
    sub_nonneg.2 ((div_le_one d).2 (by linarith [cell_hi h])), by field_simp; ring, by unfold lin; field_simp; /-> ⊢ F (cell r) * (gr (cell r + 1) - gr (cell r)) + (F (cell r + 1) - F (cell r)) * (r - gr (cell r)) = F (cell r) * (gr (cell r + 1) - gr (cell r) - (r - gr (cell r))) + F (cell r + 1) * (r - gr (cell r)) -/ ring⟩
theorem lin_mem (F : ℕ → ℝ) (r0 : 0 < r) (h : cell r < nc) :
    min (F (cell r)) (F (cell r + 1)) ≤ lin F (cell r) r ∧ lin F (cell r) r ≤ max (F (cell r)) (F (cell r + 1)) := by
  obtain ⟨t, a, b, -, e⟩ := lin_mix B F r0 h
  --> t : ℝ;  a : 0 ≤ t;  b : 0 ≤ 1 - t;  e : lin F (cell r) r = (1 - t) * F (cell r) + t * F (cell r + 1)
  rw [e]; /-> ⊢ min (F (cell r)) (F (cell r + 1)) ≤ (1 - t) * F (cell r) + t * F (cell r + 1) ∧ (1 - t) * F (cell r) + t * F (cell r + 1) ≤ max (F (cell r)) (F (cell r + 1)) -/ exact ⟨Convex.min_le_combo _ _ b a (by ring), Convex.combo_le_max _ _ b a (by ring)⟩

theorem tempered_bs (e0 : 0 < ε) : Tempered (bb ε) ∧ Tempered (ss ε) := by
  have g := g1 B
  --> g : 0 < gr 1
  have a (F) : Tempered fun r => pl F (max r (gr 1)) := by unfold pl clamp; /-> ⊢ Tempered fun r => F 0 + ∑ a ∈ Finset.range nc, (F (a + 1) - F a) / (gr (a + 1) - gr a) * (min (max (max r (gr 1)) (gr a)) (gr (a + 1)) - gr a) -/ fun_prop
  have b : Tempered fun r => (max r (gr 1))⁻¹ := .inv (by fun_prop) g fun _ => le_max_right _ _
  have c : Tempered fun r => (min |r| (gr 1) + 2 * ε)⁻¹ := .inv (a := 2 * ε) (by fun_prop) (by positivity) fun _ => le_add_of_nonneg_left (by positivity)
  have d : Tempered fun r => (√(min |r| (gr 1) ^ 2 + ε ^ 2))⁻¹ :=
    .inv (.sqrt (a := ε ^ 2) (by fun_prop) (by positivity) fun _ => le_add_of_nonneg_left (by positivity)) e0
      fun _ => Real.le_sqrt_of_sq_le (le_add_of_nonneg_left (by positivity))
  exact ⟨((a _).mul b).add ((Tempered.const _).mul (c.sub (.const _))),
    (((a _).add (by unfold clamp; fun_prop)).add ((Tempered.const _).mul ((a _).mul b))).add ((Tempered.const _).mul (d.sub (.const _)))⟩

theorem val_out (r0 : 0 < r) (h : 1 ≤ cell r) : bb ε r = lin Fv (cell r) r / r ∧ ss ε r = sig (cell r) r + 2 * (lin Fv (cell r) r / r) := by
  have l : gr 1 ≤ r := (gr_le B h (by have := cell_le r; omega)).trans (cell_lo B r0).le
  simp only [bb, ss, abs_of_pos r0, max_eq_left l, min_eq_right l, plF B r0, plS B r0, clamp_eq B r0 B.1.2.1, sig]
  refine ⟨by ring, ?_⟩
  --> ⊢ lin Sg (cell r) r + epa n1 * (((if n1 < cell r then gr (n1 + 1) else if n1 = cell r then r else gr n1) - gr n1) * ((if n1 < cell r then gr (n1 + 1) else if n1 = cell r then r else gr n1) - gr (n1 + 1))) + 2 * (lin Fv (cell r) r * r⁻¹) + 2 * Fv 1 * ((√(gr 1 ^ 2 + ε ^ 2))⁻¹ - (√(gr 1 ^ 2 + ε ^ 2))⁻¹) = lin Sg (cell r) r + epa (cell r) * ((r - gr (cell r)) * (r - gr (cell r + 1))) + 2 * (lin Fv (cell r) r / r)
  by_cases e : n1 = cell r
  --> e : n1 = cell r
  · simp [e, div_eq_mul_inv]
  --> e : ¬n1 = cell r
  · rw [show epa (cell r) = 0 from if_neg (Ne.symm e)]; /-> ⊢ … = lin Sg (cell r) r + 0 * … + 2 * (lin Fv (cell r) r / r) -/ split_ifs <;> ring

theorem der_out (o : ok r) (h : 1 ≤ cell r) : deriv (bb ε) r = (slF (cell r) - bb ε r) / r ∧
    deriv (ss ε) r = sig' (cell r) r + 2 * ((slF (cell r) - bb ε r) / r) ∧ ww (bb ε) (ss ε) r = sig (cell r) r - slF (cell r) := by
  have r0 := o.1
  --> r0 : 0 < r
  obtain ⟨eb, es⟩ := val_out (ε := ε) B r0 h
  --> eb : bb ε r = lin Fv (cell r) r / r;  es : ss ε r = sig (cell r) r + 2 * (lin Fv (cell r) r / r)
  have d : HasDerivAt (fun t => lin Fv (cell r) t / t) ((slF (cell r) - bb ε r) / r) r :=
    ((d_lin Fv _ r).fun_div (hasDerivAt_id' r) r0.ne').congr_deriv (by change (slF _ * _ - _) / _ = _; rw [eb]; /-> ⊢ (slF (cell r) * r - lin Fv (cell r) r * 1) / r ^ 2 = (slF (cell r) - lin Fv (cell r) r / r) / r -/ field_simp)
  have a := (d.congr_of_eventuallyEq (f₁ := bb ε) ((cell_near B o).mono fun t ⟨x, y⟩ => by rw [(val_out B x (y ▸ h)).1, y])).deriv
  --> a : deriv (bb ε) r = (slF (cell r) - bb ε r) / r
  refine ⟨a, (((d_sig _ r).fun_add (d.const_mul 2)).congr_of_eventuallyEq ((cell_near B o).mono fun t ⟨x, y⟩ => by rw [(val_out B x (y ▸ h)).2, y])).deriv, ?_⟩
  --> ⊢ ww (bb ε) (ss ε) r = sig (cell r) r - slF (cell r)
  rw [ww, a, es, eb]; field_simp; /-> ⊢ sig (cell r) r * r + 2 * lin Fv (cell r) r - lin Fv (cell r) r * 3 - (r * slF (cell r) - lin Fv (cell r) r) = r * (sig (cell r) r - slF (cell r)) -/ ring

theorem first_le (h : cell r = 0) : r ≤ gr 1 := by simpa [h] using cell_hi (r := r) (by have := B.1.2.1; /-> this : n1 < nc  ⊢ cell r < nc -/ omega)
theorem val_in (r0 : 0 < r) (h : cell r = 0) : bb ε r = Fv 1 * ((gr 1)⁻¹ - (gr 1 + 2 * ε)⁻¹ + (r + 2 * ε)⁻¹) ∧
    ss ε r = Sg 1 + 2 * Fv 1 * ((gr 1)⁻¹ - (√(gr 1 ^ 2 + ε ^ 2))⁻¹ + (√(r ^ 2 + ε ^ 2))⁻¹) := by
  have l := first_le B h; have g := g1 B
  --> l : r ≤ gr 1;  g : 0 < gr 1
  have c : cell (gr 1) = 0 := cell_eq B (Nat.zero_le _) (by rwa [gr0 B]) fun _ => le_rfl
  have e (F) : lin F 0 (gr 1) = F 1 := by simp [lin, gr0 B, g.ne']
  simp only [bb, ss, abs_of_pos r0, max_eq_right l, min_eq_left l, plF B g, plS B g, clamp_eq B r0 B.1.2.1, c, e, h, Nat.not_lt_zero, if_false,
    Nat.ne_of_gt B.1.1]
  --> ⊢ Fv 1 * (gr 1)⁻¹ + Fv 1 * ((r + 2 * ε)⁻¹ - (gr 1 + 2 * ε)⁻¹) = … ∧ Sg 1 + epa n1 * ((gr n1 - gr n1) * (gr n1 - gr (n1 + 1))) + 2 * (Fv 1 * (gr 1)⁻¹) + 2 * Fv 1 * ((√(r ^ 2 + ε ^ 2))⁻¹ - (√(gr 1 ^ 2 + ε ^ 2))⁻¹) = …
  constructor <;> ring

theorem der_in (e0 : 0 < ε) (e1 : ε ≤ gr 1 ^ 2) (o : ok r) (h : cell r = 0) : deriv (ss ε) r = -2 * Fv 1 * r / √(r ^ 2 + ε ^ 2) ^ 3 ∧
    0 ≤ bb ε r + r * deriv (bb ε) r ∧ Sg 1 - 1 ≤ ww (bb ε) (ss ε) r ∧ r * ww (bb ε) (ss ε) r ≤ 0.7 ∧ Fv 1 / gr 1 ≤ bb ε r := by
  have r0 := o.1; have l := first_le B h; have g := g1 B; have F0 := F_nonneg B (a := 1) (by omega)
  --> r0 : 0 < r;  l : r ≤ gr 1;  g : 0 < gr 1;  F0 : 0 ≤ Fv 1
  obtain ⟨-, F1, -, S0, S1, -⟩ := B.2.1
  --> F1 : Fv 1 ≤ 0.16;  S0 : 33 ≤ Sg 1;  S1 : Sg 1 ≤ 1000
  obtain ⟨eb, es⟩ := val_in (ε := ε) B r0 h
  --> eb : bb ε r = Fv 1 * ((gr 1)⁻¹ - (gr 1 + 2 * ε)⁻¹ + (r + 2 * ε)⁻¹)
  --> es : ss ε r = Sg 1 + 2 * Fv 1 * ((gr 1)⁻¹ - (√(gr 1 ^ 2 + ε ^ 2))⁻¹ + (√(r ^ 2 + ε ^ 2))⁻¹)
  have a := (((((hasDerivAt_id' r).add_const (2 * ε)).fun_inv (by positivity)).const_add ((gr 1)⁻¹ - (gr 1 + 2 * ε)⁻¹)).const_mul (Fv 1)).congr_of_eventuallyEq
    (f₁ := bb ε) ((cell_near B o).mono fun t ⟨x, y⟩ => (val_in B x (y.trans h)).1)
  --> a : HasDerivAt (bb ε) (Fv 1 * (-1 / (r + 2 * ε) ^ 2)) r
  have b := (((((d_rho e0 r).fun_inv (by positivity)).const_add _).const_mul _).const_add _).congr_of_eventuallyEq
    (f₁ := ss ε) ((cell_near B o).mono fun t ⟨x, y⟩ => (val_in B x (y.trans h)).2)
  --> b : HasDerivAt (ss ε) (2 * Fv 1 * (-(r / √(r ^ 2 + ε ^ 2)) / √(r ^ 2 + ε ^ 2) ^ 2)) r
  have k0 : 0 ≤ (gr 1)⁻¹ - (gr 1 + 2 * ε)⁻¹ := sub_nonneg.2 (by gcongr; /-> ⊢ gr 1 ≤ gr 1 + 2 * ε -/ linarith)
  have k1 : (gr 1)⁻¹ - (gr 1 + 2 * ε)⁻¹ ≤ 2 := by field_simp; /-> ⊢ gr 1 + 2 * ε - gr 1 ≤ gr 1 * 2 * (gr 1 + 2 * ε) -/ nlinarith [mul_pos g e0]
  have k2 : (√(gr 1 ^ 2 + ε ^ 2))⁻¹ ≤ (gr 1)⁻¹ := inv_anti₀ g (Real.le_sqrt_of_sq_le (by nlinarith))
  have k3 : (√(r ^ 2 + ε ^ 2))⁻¹ ≤ r⁻¹ := inv_anti₀ r0 (Real.le_sqrt_of_sq_le (by nlinarith))
  have k4 : (r + ε)⁻¹ ≤ (√(r ^ 2 + ε ^ 2))⁻¹ := inv_anti₀ (by positivity) (Real.sqrt_le_iff.2 ⟨by positivity, by nlinarith [mul_pos r0 e0]⟩)
  have k5 : 3 * (r + 2 * ε)⁻¹ + r * (-1 / (r + 2 * ε) ^ 2) ≤ 2 * (r + ε)⁻¹ := by field_simp; /-> ⊢ (3 * (r + 2 * ε) + -r) * (r + ε) ≤ 2 * (r + 2 * ε) ^ 2 -/ nlinarith
  have k6 : 0 ≤ (r + 2 * ε)⁻¹ + r * (-1 / (r + 2 * ε) ^ 2) := by field_simp; /-> ⊢ 0 * (r + 2 * ε) ^ 2 ≤ r + 2 * ε + -r -/ nlinarith
  have k7 : (gr 1 + 2 * ε)⁻¹ ≤ (r + 2 * ε)⁻¹ := by gcongr
  have m {x y : ℝ} (h : x ≤ y) := mul_le_mul_of_nonneg_left h F0
  --> m : ∀ {x y : ℝ}, x ≤ y → Fv 1 * x ≤ Fv 1 * y
  have p : 0 ≤ bb ε r + r * deriv (bb ε) r := by rw [a.deriv, eb]; /-> ⊢ 0 ≤ Fv 1 * ((gr 1)⁻¹ - (gr 1 + 2 * ε)⁻¹ + (r + 2 * ε)⁻¹) + r * (Fv 1 * (-1 / (r + 2 * ε) ^ 2)) -/ linarith [m k0, m k6]
  have q : Fv 1 / gr 1 ≤ bb ε r := by rw [eb, div_eq_mul_inv]; /-> ⊢ Fv 1 * (gr 1)⁻¹ ≤ Fv 1 * ((gr 1)⁻¹ - (gr 1 + 2 * ε)⁻¹ + (r + 2 * ε)⁻¹) -/ linarith [m k7]
  refine ⟨by rw [b.deriv]; ring, p, ?_, ?_, q⟩
  --> ⊢ Sg 1 - 1 ≤ ww (bb ε) (ss ε) r
  · rw [ww, a.deriv, eb, es]; /-> ⊢ Sg 1 - 1 ≤ Sg 1 + 2 * Fv 1 * ((gr 1)⁻¹ - (√(gr 1 ^ 2 + ε ^ 2))⁻¹ + (√(r ^ 2 + ε ^ 2))⁻¹) - 3 * (Fv 1 * ((gr 1)⁻¹ - (gr 1 + 2 * ε)⁻¹ + (r + 2 * ε)⁻¹)) - r * (Fv 1 * (-1 / (r + 2 * ε) ^ 2)) -/ linarith [m k1, m k2, m k4, m k5]
  --> ⊢ r * ww (bb ε) (ss ε) r ≤ 0.7
  · have : ww (bb ε) (ss ε) r ≤ 1000 + 4 * Fv 1 * r⁻¹ := by
      rw [ww, es]; /-> ⊢ Sg 1 + 2 * Fv 1 * ((gr 1)⁻¹ - (√(gr 1 ^ 2 + ε ^ 2))⁻¹ + (√(r ^ 2 + ε ^ 2))⁻¹) - 3 * bb ε r - r * deriv (bb ε) r ≤ 1000 + 4 * Fv 1 * r⁻¹ -/ linarith [m k3, m (inv_anti₀ r0 l), div_nonneg F0 g.le, m (by positivity : 0 ≤ (√(gr 1 ^ 2 + ε ^ 2))⁻¹)]
    refine (mul_le_mul_of_nonneg_left this r0.le).trans ?_
    --> ⊢ r * (1000 + 4 * Fv 1 * r⁻¹) ≤ 0.7
    rw [show r * (1000 + 4 * Fv 1 * r⁻¹) = 1000 * r + 4 * Fv 1 by field_simp]; /-> ⊢ 1000 * r + 4 * Fv 1 ≤ 0.7 -/ linarith [B.1.2.2.2.1]

theorem corr_eq (e0 : 0 < ε) (r0 : 0 < r) : r * bb ε r - lin Fv (cell r) r =
    Fv 1 * (((gr 1)⁻¹ - (gr 1 + 2 * ε)⁻¹) * min r (gr 1) - 2 * ε / (min r (gr 1) + 2 * ε)) := by
  have g := g1 B
  --> g : 0 < gr 1
  rcases Nat.eq_zero_or_pos (cell r) with h | h
  --> h : cell r = 0
  · rw [(val_in B r0 h).1, h, min_eq_left (first_le B h), lin, B.2.1.1]; simp only [zero_add, sub_self, zero_div]; field_simp; /-> ⊢ r * Fv 1 * ((gr 1 + 2 * ε - gr 1) * (r + 2 * ε) + gr 1 * (gr 1 + 2 * ε)) - gr 1 * (gr 1 + 2 * ε) * (r + 2 * ε) * (Fv 1 + 0 * (r - gr 0)) = Fv 1 * (r * (gr 1 + 2 * ε - gr 1) * (r + 2 * ε) - gr 1 * 2 * ε * (gr 1 + 2 * ε)) -/ ring
  --> h : cell r > 0
  · have l : gr 1 ≤ r := (gr_le B h (by have := cell_le r; omega)).trans (cell_lo B r0).le
    rw [(val_out B r0 h).1, min_eq_right l]; field_simp; /-> ⊢ lin Fv (cell r) r * (1 - 1) * (gr 1 + 2 * ε) = Fv 1 * (gr 1 + 2 * ε - gr 1 - 2 * ε) -/ ring
theorem corr_mono (e0 : 0 < ε) (r0 : 0 < r) (l : r ≤ t) : r * bb ε r - lin Fv (cell r) r ≤ t * bb ε t - lin Fv (cell t) t := by
  have g := g1 B; have F0 := F_nonneg B (a := 1) (by omega)
  --> g : 0 < gr 1;  F0 : 0 ≤ Fv 1
  have k0 : 0 ≤ (gr 1)⁻¹ - (gr 1 + 2 * ε)⁻¹ := sub_nonneg.2 (by gcongr; linarith)
  rw [corr_eq B e0 r0, corr_eq B e0 (r0.trans_le l)]; /-> ⊢ Fv 1 * (((gr 1)⁻¹ - (gr 1 + 2 * ε)⁻¹) * min r (gr 1) - 2 * ε / (min r (gr 1) + 2 * ε)) ≤ Fv 1 * (((gr 1)⁻¹ - (gr 1 + 2 * ε)⁻¹) * min t (gr 1) - 2 * ε / (min t (gr 1) + 2 * ε)) -/ gcongr

theorem far_cell (h : 4 < r) : n1 < cell r := Nat.le_findGreatest (P := fun a => gr a < r) B.1.2.1 (B.1.2.2.2.2.1.trans_lt h)
theorem far_zero (h : n1 < a) (l : a ≤ nc) : Fv a = 0 ∧ Fv (a + 1) = 0 ∧ Sg a = 0 ∧ Sg (a + 1) = 0 ∧ epa a = 0 :=
  ⟨F_zero B (by omega) (by omega), F_zero B (by omega) (by omega), S_zero B (by omega) (by omega), S_zero B (by omega) (by omega), if_neg h.ne'⟩
theorem val_far (r0 : 0 < r) (h : n1 < cell r) : bb ε r = 0 ∧ ss ε r = 0 := by
  simpa [sig, lin, far_zero B h (cell_le r)] using val_out (ε := ε) B r0 (by omega)
theorem ww_far (o : ok r) (h : n1 < cell r) : ww (bb ε) (ss ε) r = 0 := by
  simpa [sig, lin, slF, far_zero B h (cell_le r)] using (der_out (ε := ε) B o (by omega)).2.2
theorem sig_last (h : n1 ≤ a) (l : a ≤ nc) (r : ℝ) : sig a r = epa a * (r - gr (a + 1)) ^ 2 ∧ sig' a r = 2 * epa a * (r - gr (a + 1)) ∧
    0 ≤ epa a ∧ slF a = 0 ∧ lin Fv a r = 0 := by
  rcases h.lt_or_eq with h | rfl
  --> h : n1 < a
  · simp [sig, sig', lin, slS, slF, far_zero B h l]
  --> h : n1 ≤ n1;  l : n1 ≤ nc
  --> ⊢ sig n1 r = epa n1 * (r - gr (n1 + 1)) ^ 2 ∧ sig' n1 r = 2 * epa n1 * (r - gr (n1 + 1)) ∧ 0 ≤ epa n1 ∧ slF n1 = 0 ∧ lin Fv n1 r = 0
  have d := sub_pos.2 (gr_succ B (a := n1) (by omega))
  --> d : 0 < gr (n1 + 1) - gr n1
  have z := S_zero B (a := n1 + 1) (by omega) (by omega)
  --> z : Sg (n1 + 1) = 0
  have f0 := F_zero B (a := n1) (by omega) (by omega); have f1 := F_zero B (a := n1 + 1) (by omega) (by omega)
  --> f0 : Fv n1 = 0;  f1 : Fv (n1 + 1) = 0
  have w : 0 ≤ Sg n1 := by simpa [wlo, slF, f0, f1, z] using wlo_nonneg B l
  simp only [sig, sig', lin, slS, slF, epa, if_true, z, f0, f1]
  exact ⟨by field_simp; ring, by field_simp; ring, by positivity, by simp, by simp⟩

theorem bounds_out (o : ok r) (h : 1 ≤ cell r) : wlo (cell r) ≤ ww (bb ε) (ss ε) r ∧ ww (bb ε) (ss ε) r ≤ whi (cell r) := by
  have := B.1.2.1
  --> this : n1 < nc
  rcases lt_trichotomy (cell r) n1 with l | l | l
  --> l : cell r < n1
  · rw [(der_out B o h).2.2, sig, show epa (cell r) = 0 from if_neg l.ne, wlo, whi]
    --> ⊢ min (Sg (cell r)) (Sg (cell r + 1)) - slF (cell r) ≤ lin Sg (cell r) r + 0 * ((r - gr (cell r)) * (r - gr (cell r + 1))) - slF (cell r) ∧ lin Sg (cell r) r + 0 * ((r - gr (cell r)) * (r - gr (cell r + 1))) - slF (cell r) ≤ max (Sg (cell r)) (Sg (cell r + 1)) - slF (cell r)
    have := lin_mem B Sg o.1 (by omega); /-> this : min (Sg (cell r)) (Sg (cell r + 1)) ≤ lin Sg (cell r) r ∧ lin Sg (cell r) r ≤ max (Sg (cell r)) (Sg (cell r + 1)) -/ constructor <;> linarith
  --> l : cell r = n1
  · obtain ⟨e, -, p, -⟩ := sig_last B l.ge (cell_le r) r
    --> e : sig (cell r) r = epa (cell r) * (r - gr (cell r + 1)) ^ 2;  p : 0 ≤ epa (cell r)
    have z := S_zero B (a := cell r + 1) (by omega) (by omega)
    --> z : Sg (cell r + 1) = 0
    rw [(der_out B o h).2.2, wlo, whi]
    --> ⊢ min (Sg (cell r)) (Sg (cell r + 1)) - slF (cell r) ≤ sig (cell r) r - slF (cell r) ∧ sig (cell r) r - slF (cell r) ≤ max (Sg (cell r)) (Sg (cell r + 1)) - slF (cell r)
    constructor <;> apply sub_le_sub_right
    --> ⊢ min (Sg (cell r)) (Sg (cell r + 1)) ≤ sig (cell r) r
    · rw [e, z]; /-> ⊢ min (Sg (cell r)) 0 ≤ epa (cell r) * (r - gr (cell r + 1)) ^ 2 -/ exact min_le_of_right_le (by positivity)
    --> ⊢ sig (cell r) r ≤ max (Sg (cell r)) (Sg (cell r + 1))
    · exact add_le_of_le_of_nonpos (lin_mem B Sg o.1 (by omega)).2 (mul_nonpos_of_nonneg_of_nonpos p
        (mul_nonpos_of_nonneg_of_nonpos (sub_nonneg.2 (cell_lo B o.1).le) (sub_nonpos.2 (cell_hi (by omega)))))
  --> l : n1 < cell r
  · simp [ww_far B o l, wlo, whi, slF, far_zero B l (cell_le r)]

theorem bounds (e0 : 0 < ε) (e1 : ε ≤ gr 1 ^ 2) (o : ok r) : wlo (cell r) ≤ ww (bb ε) (ss ε) r ∧ blo (cell r) ≤ bb ε r ∧ r * bb ε r ≤ fhi (cell r) := by
  have := B.1.2.1; have r0 := o.1
  --> this : n1 < nc;  r0 : 0 < r
  rcases lt_or_ge n1 (cell r) with l | l
  --> l : n1 < cell r
  · simp [ww_far B o l, wlo, blo, fhi, slF, far_zero B l (cell_le r), val_far B r0 l]
  --> l : cell r ≤ n1
  have m := lin_mem B Fv r0 (by omega)
  --> m : min (Fv (cell r)) (Fv (cell r + 1)) ≤ lin Fv (cell r) r ∧ lin Fv (cell r) r ≤ max (Fv (cell r)) (Fv (cell r + 1))
  have f : r * bb ε r ≤ fhi (cell r) := by
    have a := corr_mono B e0 r0 (t := r + 4) (by linarith)
    --> a : r * bb ε r - lin Fv (cell r) r ≤ (r + 4) * bb ε (r + 4) - lin Fv (cell (r + 4)) (r + 4)
    have c := far_cell B (r := r + 4) (by linarith)
    --> c : n1 < cell (r + 4)
    rw [(val_far B (by linarith) c).1, (sig_last B c.le (cell_le _) _).2.2.2.2] at a
    --> a : r * bb ε r - lin Fv (cell r) r ≤ (r + 4) * 0 - 0
    rw [fhi]; /-> ⊢ r * bb ε r ≤ max (Fv (cell r)) (Fv (cell r + 1)) -/ linarith
  rcases Nat.eq_zero_or_pos (cell r) with h | h
  --> h : cell r = 0
  · obtain ⟨-, -, a, -, b⟩ := der_in B e0 e1 o h
    --> a : Sg 1 - 1 ≤ ww (bb ε) (ss ε) r;  b : Fv 1 / gr 1 ≤ bb ε r
    refine ⟨le_trans ?_ a, by simpa [h, blo, B.2.1.1] using b, f⟩
    --> ⊢ wlo (cell r) ≤ Sg 1 - 1
    simp only [h, wlo, slF, B.2.1.1, zero_add, sub_self, zero_div]; /-> ⊢ min (Sg 0) (Sg 1) - 0 ≤ Sg 1 - 1 -/ linarith [min_le_left (Sg 0) (Sg 1), B.2.1.2.2.2.2.2]
  --> h : cell r > 0
  · refine ⟨(bounds_out B o h).1, ?_, f⟩
    --> ⊢ blo (cell r) ≤ bb ε r
    rw [(val_out B r0 h).1]
    --> ⊢ blo (cell r) ≤ lin Fv (cell r) r / r
    exact div_le_div₀ ((le_min (F_nonneg B (by omega)) (F_nonneg B (by omega))).trans m.1) m.1 r0 (cell_hi (by omega))

theorem trial_bs (e0 : 0 < ε) : (Trial fun y : Space => bb ε ‖y‖) ∧ Trial fun y : Space => ss ε ‖y‖ := by
  let C : ContDiffBump (0 : Space) := ⟨4, 5, by norm_num, by norm_num⟩
  have tC : Test (C : Space → ℝ) := ⟨C.contDiff, C.hasCompactSupport⟩
  have key {f : ℝ → ℝ} (t : Tempered f) (z : ∀ r, 4 < r → f r = 0) : Trial fun y : Space => f ‖y‖ := by
    convert tC.trial.mul_tempered (g := fun y : Space => f ‖y‖) (by fun_prop) using 2 with y
    --> y : Space  ⊢ f ‖y‖ = ↑C y * f ‖y‖
    rcases le_or_gt ‖y‖ 4 with h | h
    --> h : ‖y‖ ≤ 4
    · rw [C.one_of_mem_closedBall (by simpa using h), one_mul]
    --> h : 4 < ‖y‖
    · simp [z _ h]
  exact ⟨key (tempered_bs B e0).1 fun r h => (val_far B (by linarith) (far_cell B h)).1,
    key (tempered_bs B e0).2 fun r h => (val_far B (by linarith) (far_cell B h)).2⟩
end LB
end
end

-- Module Sph
section
noncomputable section
namespace LB
open QM Filter Topology Function Real Set
variable {f : Space → ℝ} {e : Space}

def nu : Measure Space := ENNReal.ofReal (4 * π)⁻¹ • solidAngle
theorem nu_eq (f : Space → ℝ) : ∫ ω, f ω ∂nu = (4 * π)⁻¹ * ∫ ω, f ω ∂solidAngle := by
  rw [nu, integral_smul_measure, ENNReal.toReal_ofReal (by positivity), smul_eq_mul]
theorem sa_eq (f : Space → ℝ) : ∫ ω, f ω ∂solidAngle = 4 * π * ∫ ω, f ω ∂nu := by rw [nu_eq]; /-> ⊢ ∫ (ω : Space), f ω ∂solidAngle = 4 * π * ((4 * π)⁻¹ * ∫ (ω : Space), f ω ∂solidAngle) -/ field_simp
theorem nu_norm : ∀ᵐ ω ∂nu, ‖ω‖ = 1 := Measure.ae_smul_measure Sphere.ae_norm _
theorem nu_int (h : Continuous f) : Integrable f nu := (integrable_solidAngle h).smul_measure ENNReal.ofReal_ne_top

theorem nu_axis {z : ℝ → ℝ} (h : Continuous z) : ∫ ω, z (1 - ω 2) ∂nu = (∫ y in 0..2, z y) / 2 := by
  rw [nu_eq, integral_solidAngle (by fun_prop)]
  --> ⊢ (4 * π)⁻¹ * ∫ (θ : ℝ) in 0..π, ∫ (φ : ℝ) in -π..π, sin θ * z (1 - (direction θ φ).ofLp 2) = (∫ (y : ℝ) in 0..2, z y) / 2
  have := intervalIntegral.integral_comp_mul_deriv (a := 0) (b := π) (f := fun t => 1 - cos t) (f' := sin) (g := z)
    (fun t _ => by simpa using (hasDerivAt_cos t).const_sub 1) (by fun_prop) h
  --> this : ∫ (x : ℝ) in 0..π, (z ∘ fun t => 1 - cos t) x * sin x = ∫ (x : ℝ) in 1 - cos 0..1 - cos π, z x
  norm_num at this
  --> this : ∫ (x : ℝ) in 0..π, z (1 - cos x) * sin x = ∫ (x : ℝ) in 0..2, z x
  simp only [direction, Matrix.cons_val, intervalIntegral.integral_const, smul_eq_mul, intervalIntegral.integral_const_mul (π - -π)]
  --> ⊢ (4 * π)⁻¹ * ((π - -π) * ∫ (x : ℝ) in 0..π, sin x * z (1 - cos x)) = (∫ (y : ℝ) in 0..2, z y) / 2
  rw [show (fun x => sin x * z (1 - cos x)) = fun x => z (1 - cos x) * sin x from funext fun _ => mul_comm _ _, this]
  --> ⊢ (4 * π)⁻¹ * ((π - -π) * ∫ (x : ℝ) in 0..2, z x) = (∫ (y : ℝ) in 0..2, z y) / 2
  field_simp; /-> ⊢ ((1 - -1) * ∫ (x : ℝ) in 0..2, z x) * 2 = 4 * ∫ (x : ℝ) in 0..2, z x -/ ring

instance nu_prob : IsProbabilityMeasure nu := by
  have := nu_axis (z := fun _ => 1) continuous_const
  --> this : ∫ (ω : Space), 1 ∂nu = (∫ (y : ℝ) in 0..2, 1) / 2
  exact ⟨by simpa [Measure.real, ENNReal.toReal_eq_one_iff] using this⟩

theorem polar (hf : Integrable f) : ∫ x, f x = 4 * π * ∫ r in Ioi (0 : ℝ), r ^ 2 * ∫ ω, f (r • ω) ∂nu := by
  rw [integral_radius_solidAngle hf, ← integral_const_mul]; congr 1 with r; rw [sa_eq]; /-> r : ℝ  ⊢ r ^ 2 * (4 * π * ∫ (ω : Space), f (r • ω) ∂nu) = 4 * π * (r ^ 2 * ∫ (ω : Space), f (r • ω) ∂nu) -/ ring

theorem polar_int (hf : Integrable f) : IntegrableOn (fun r : ℝ => r ^ 2 * ∫ ω, f (r • ω) ∂nu) (Ioi 0) ∧
    ∀ᵐ r : ℝ ∂volume.restrict (Ioi 0), Integrable (fun ω => f (r • ω)) nu := by
  have I : Integrable (fun p : ℝ × Space => p.1 ^ 2 * f (p.1 • p.2)) Sphere.polar := by
    rw [Sphere.volume_eq] at hf
    --> hf : Integrable f (Measure.map (fun p => p.1 • p.2) (Sphere.polar.withDensity fun p => ENNReal.ofReal (p.1 ^ 2)))
    simpa [sq_nonneg] using (integrable_withDensity_iff_integrable_smul' (by fun_prop) (by simp)).1
      (hf.comp_measurable (by fun_prop))
  constructor
  --> ⊢ IntegrableOn (fun r => r ^ 2 * ∫ (ω : Space), f (r • ω) ∂nu) (Ioi 0) volume
  · refine (I.integral_prod_left.div_const (4 * π)).congr (.of_forall fun r => ?_)
    --> r : ℝ
    --> ⊢ (fun x => (∫ (y : Space), (x, y).1 ^ 2 * f ((x, y).1 • (x, y).2) ∂solidAngle) / (4 * π)) r = … r
    simp only [integral_const_mul, nu_eq]; /-> ⊢ (r ^ 2 * ∫ (a : Space), f (r • a) ∂solidAngle) / (4 * π) = r ^ 2 * ((4 * π)⁻¹ * ∫ (a : Space), f (r • a) ∂solidAngle) -/ ring
  --> ⊢ ∀ᵐ (r : ℝ) ∂volume.restrict (Ioi 0), Integrable (fun ω => f (r • ω)) nu
  · filter_upwards [I.prod_right_ae, ae_restrict_mem measurableSet_Ioi] with r h (r0 : 0 < r)
    --> r : ℝ;  h : Integrable (fun y => r ^ 2 * f (r • y)) solidAngle;  r0 : 0 < r
    exact ((integrable_const_mul_iff (by positivity : r ^ 2 ≠ 0).isUnit _).1 h).smul_measure ENNReal.ofReal_ne_top

theorem norm_ray {r : ℝ} {ω : Space} (r0 : 0 ≤ r) (h : ‖ω‖ = 1) : ‖r • ω‖ = r := by simp [norm_smul, h, r0]

theorem nu_rot (hf : Continuous f) {C : ℝ} (hC : ∀ x, ‖f x‖ ≤ C) (T : Space ≃ₗᵢ[ℝ] Space) : ∫ ω, f (T ω) ∂nu = ∫ ω, f ω ∂nu := by
  have I : Integrable fun x : Space => exp (-1 * ‖x‖) := (Trial.exponential .id one_pos).integrable
  have key (g : Space → ℝ) (hg : Continuous g) (C : ℝ) (hC : ∀ x, ‖g x‖ ≤ C) : ∫ x : Space, g (‖x‖⁻¹ • x) * exp (-1 * ‖x‖) =
      (4 * π * ∫ r in Ioi (0 : ℝ), r ^ 2 * exp (-1 * r)) * ∫ ω, g ω ∂nu := by
    rw [polar (I.bdd_mul (Measurable.aestronglyMeasurable (by fun_prop)) (.of_forall fun _ => hC _)), mul_assoc (4 * π), ← integral_mul_const]
    --> ⊢ 4 * π * ∫ (r : ℝ) in Ioi 0, r ^ 2 * ∫ (ω : Space), g (‖r • ω‖⁻¹ • r • ω) * rexp (-1 * ‖r • ω‖) ∂nu = 4 * π * ∫ (a : ℝ) in Ioi 0, a ^ 2 * rexp (-1 * a) * ∫ (ω : Space), g ω ∂nu
    congr 1; refine setIntegral_congr_fun measurableSet_Ioi fun r (r0 : 0 < r) => ?_
    --> r : ℝ;  r0 : 0 < r  ⊢ … = r ^ 2 * rexp (-1 * r) * ∫ (ω : Space), g ω ∂nu
    rw [mul_assoc, ← integral_const_mul (exp _)]; congr 1
    --> ⊢ ∫ (ω : Space), g (‖r • ω‖⁻¹ • r • ω) * rexp (-1 * ‖r • ω‖) ∂nu = ∫ (a : Space), rexp (-1 * r) * g a ∂nu
    refine integral_congr_ae (nu_norm.mono fun ω h => ?_)
    --> ω : Space;  h : ‖ω‖ = 1
    --> ⊢ (fun ω => g (‖r • ω‖⁻¹ • r • ω) * rexp (-1 * ‖r • ω‖)) ω = (fun a => rexp (-1 * r) * g a) ω
    simp only [norm_ray r0.le h, inv_smul_smul₀ r0.ne']; /-> ⊢ g ω * rexp (-1 * r) = rexp (-1 * r) * g ω -/ ring
  have a := key (fun _ => 1) continuous_const 1 (by simp)
  --> a : ∫ (x : Space), 1 * rexp (-1 * ‖x‖) = (4 * π * ∫ (r : ℝ) in Ioi 0, r ^ 2 * rexp (-1 * r)) * ∫ (ω : Space), 1 ∂nu
  simp only [one_mul] at a
  --> a : ∫ (x : Space), rexp (-1 * ‖x‖) = (4 * π * ∫ (r : ℝ) in Ioi 0, r ^ 2 * rexp (-1 * r)) * ∫ (ω : Space), 1 ∂nu
  apply mul_left_cancel₀ (left_ne_zero_of_mul (a ▸ (integral_exp_pos I).ne'))
  --> ⊢ (4 * π * ∫ (r : ℝ) in Ioi 0, r ^ 2 * rexp (-1 * r)) * ∫ (ω : Space), f (T ω) ∂nu = (4 * π * ∫ (r : ℝ) in Ioi 0, r ^ 2 * rexp (-1 * r)) * ∫ (ω : Space), f ω ∂nu
  rw [← key f hf C hC, ← key (fun x => f (T x)) (by fun_prop) C fun _ => hC _]
  --> ⊢ ∫ (x : Space), f (T (‖x‖⁻¹ • x)) * rexp (-1 * ‖x‖) = ∫ (x : Space), f (‖x‖⁻¹ • x) * rexp (-1 * ‖x‖)
  simpa using MeasureTheory.integral_comp T fun x : Space => f (‖x‖⁻¹ • x) * exp (-1 * ‖x‖)

theorem nu_map (he : ‖e‖ = 1) : nu.map (fun ω => 1 - inner ℝ e ω) = (2⁻¹ : NNReal) • volume.restrict (Ioc (0 : ℝ) 2) := by
  refine ext_of_forall_integral_eq_of_IsFiniteMeasure fun z => ?_
  --> z : BoundedContinuousFunction ℝ ℝ
  --> ⊢ ∫ (x : ℝ), z x ∂Measure.map (fun ω => 1 - inner ℝ e ω) nu = ∫ (x : ℝ), z x ∂2⁻¹ • volume.restrict (Ioc 0 2)
  obtain ⟨T, hT⟩ : ∃ T : Space ≃ₗᵢ[ℝ] Space, T (unit 2) = e := ⟨_, Submodule.reflection_sub (by simp [he, QM.unit])⟩
  rw [integral_map (by fun_prop) z.continuous.aestronglyMeasurable, ← nu_rot (by fun_prop) (fun _ => z.norm_coe_le_norm _) T, ← hT]
  --> ⊢ ∫ (ω : Space), z (1 - inner ℝ (T (QM.unit 2)) (T ω)) ∂nu = ∫ (x : ℝ), z x ∂2⁻¹ • volume.restrict (Ioc 0 2)
  simp only [T.inner_map_map, QM.unit, EuclideanSpace.inner_single_left, map_one, one_mul]
  --> ⊢ ∫ (ω : Space), z (1 - ω.ofLp 2) ∂nu = ∫ (x : ℝ), z x ∂2⁻¹ • volume.restrict (Ioc 0 2)
  rw [nu_axis z.continuous, intervalIntegral.integral_of_le (by simp)]; simp [NNReal.smul_def]; /-> ⊢ (∫ (x : ℝ) in Ioc 0 2, z x ∂volume) / 2 = 2⁻¹ * ∫ (x : ℝ) in Ioc 0 2, z x ∂volume -/ ring

theorem ae_angle (he : ‖e‖ = 1) : ∀ᵐ ω ∂nu, 1 - inner ℝ e ω ∈ Ioc (0 : ℝ) 2 := by
  refine ae_of_ae_map (f := fun ω => 1 - inner ℝ e ω) (p := (· ∈ Ioc (0 : ℝ) 2)) (by fun_prop) ?_
  --> ⊢ ∀ᵐ (y : ℝ) ∂Measure.map (fun ω => 1 - inner ℝ e ω) nu, y ∈ Ioc 0 2
  rw [nu_map he]; /-> ⊢ ∀ᵐ (y : ℝ) ∂2⁻¹ • volume.restrict (Ioc 0 2), y ∈ Ioc 0 2 -/ exact Measure.ae_smul_measure (ae_restrict_mem measurableSet_Ioc) _

/-- The harmonic mean of `m` on `(0, t]` is large. -/
def HM (δ t c : ℝ) (m : ℝ → ℝ) : Prop := ∃ z : ℝ → ℝ, IntegrableOn z (Ioc 0 t) ∧ (∫ y in Ioc 0 t, z y) ≤ c ∧
  ∀ y ∈ Ioc 0 t, 0 < m y ∧ δ ≤ m y * z y

theorem hm_cells {δ : ℝ} (δ0 : 0 ≤ δ) {m : ℝ → ℝ} {g p q : ℕ → ℝ} (g0 : g 0 = 0) (n : ℕ)
    (h : ∀ j < n, 0 ≤ g j ∧ g j < g (j + 1) ∧ 0 < p j ∧ 0 < q j ∧ ∀ t, 0 < t → t ≤ 1 → (1 - t) * p j + t * q j ≤ m ((1 - t) * g j + t * g (j + 1))) :
    HM δ (g n) ((∑ j ∈ Finset.range n, (g (j + 1) - g j) * (δ / p j + δ / q j)) / 2) m := by
  induction n with
  --> h : ∀ j < 0, 0 ≤ g j ∧ g j < g (j + 1) ∧ 0 < p j ∧ 0 < q j ∧ ∀ (t : ℝ), 0 < t → t ≤ 1 → (1 - t) * p j + t * q j ≤ m ((1 - t) * g j + t * g (j + 1))
  --> ⊢ HM δ (g 0) ((∑ j ∈ Finset.range 0, (g (j + 1) - g j) * (δ / p j + δ / q j)) / 2) m
  | zero => exact ⟨0, by simp [g0]⟩
  | succ n ih =>
    --> ih : (∀ j < n, 0 ≤ g j ∧ g j < g (j + 1) ∧ 0 < p j ∧ 0 < q j ∧ ∀ (t : ℝ), 0 < t → t ≤ 1 → (1 - t) * p j + t * q j ≤ m ((1 - t) * g j + t * g (j + 1))) → HM δ (g n) ((∑ j ∈ Finset.range n, (g (j + 1) - g j) * (δ / p j + δ / q j)) / 2) m
    --> h : ∀ j < n + 1, …
    --> ⊢ HM δ (g (n + 1)) ((∑ j ∈ Finset.range (n + 1), (g (j + 1) - g j) * (δ / p j + δ / q j)) / 2) m
    obtain ⟨z, I, le, hz⟩ := ih fun j hj => h j (by omega)
    --> z : ℝ → ℝ;  I : IntegrableOn z (Ioc 0 (g n)) volume
    --> le : ∫ (y : ℝ) in Ioc 0 (g n), z y ≤ (∑ j ∈ Finset.range n, (g (j + 1) - g j) * (δ / p j + δ / q j)) / 2
    --> hz : ∀ y ∈ Ioc 0 (g n), 0 < m y ∧ δ ≤ m y * z y
    obtain ⟨a0, l, p0, q0, hm⟩ := h n (by omega)
    --> a0 : 0 ≤ g n;  l : g n < g (n + 1);  p0 : 0 < p n;  q0 : 0 < q n
    --> hm : ∀ (t : ℝ), 0 < t → t ≤ 1 → (1 - t) * p n + t * q n ≤ m ((1 - t) * g n + t * g (n + 1))
    have d := sub_pos.2 l
    --> d : 0 < g (n + 1) - g n
    let v (y : ℝ) := δ / p n + (y - g n) * ((δ / q n - δ / p n) / (g (n + 1) - g n))
    let Z (y) := if y ≤ g n then z y else v y
    have e1 : EqOn z Z (Ioc 0 (g n)) := fun y hy => by simp [Z, hy.2]
    have e2 : EqOn v Z (Ioc (g n) (g (n + 1))) := fun y hy => by simp [Z, hy.1.not_ge]
    have I1 := I.congr_fun e1 measurableSet_Ioc
    --> I1 : IntegrableOn Z (Ioc 0 (g n)) volume
    have I2 := (Continuous.integrableOn_Ioc (μ := volume) (f := v) (by fun_prop)).congr_fun e2 measurableSet_Ioc
    --> I2 : IntegrableOn Z (Ioc (g n) (g (n + 1))) volume
    refine ⟨Z, ?_⟩
    --> ⊢ IntegrableOn Z (Ioc 0 (g (n + 1))) volume ∧ ∫ (y : ℝ) in Ioc 0 (g (n + 1)), Z y ≤ … / 2 ∧ ∀ y ∈ Ioc 0 (g (n + 1)), 0 < m y ∧ δ ≤ m y * Z y
    rw [← Ioc_union_Ioc_eq_Ioc a0 l.le]
    --> ⊢ IntegrableOn Z (Ioc 0 (g n) ∪ Ioc (g n) (g (n + 1))) volume ∧ ∫ (y : ℝ) in Ioc 0 (g n) ∪ Ioc (g n) (g (n + 1)), Z y ≤ … ∧ ∀ y ∈ Ioc 0 (g n) ∪ Ioc (g n) (g (n + 1)), 0 < m y ∧ δ ≤ m y * Z y
    refine ⟨I1.union I2, ?_, ?_⟩
    --> ⊢ ∫ (y : ℝ) in Ioc 0 (g n) ∪ Ioc (g n) (g (n + 1)), Z y ≤ (∑ j ∈ Finset.range (n + 1), (g (j + 1) - g j) * (δ / p j + δ / q j)) / 2
    · rw [setIntegral_union (Ioc_disjoint_Ioc_of_le le_rfl) measurableSet_Ioc I1 I2, ← setIntegral_congr_fun measurableSet_Ioc e1,
        ← setIntegral_congr_fun measurableSet_Ioc e2, ← intervalIntegral.integral_of_le l.le, Finset.sum_range_succ, add_div]
      --> ⊢ ∫ (x : ℝ) in Ioc 0 (g n), z x ∂volume + ∫ (x : ℝ) in g n..g (n + 1), v x ≤ (∑ x ∈ Finset.range n, (g (x + 1) - g x) * (δ / p x + δ / q x)) / 2 + (g (n + 1) - g n) * (δ / p n + δ / q n) / 2
      refine add_le_add le (le_of_eq ?_)
      --> ⊢ ∫ (x : ℝ) in g n..g (n + 1), v x = (g (n + 1) - g n) * (δ / p n + δ / q n) / 2
      simp only [v]
      --> ⊢ ∫ (y : ℝ) in g n..g (n + 1), δ / p n + (y - g n) * ((δ / q n - δ / p n) / (g (n + 1) - g n)) = …
      rw [intervalIntegral.integral_add (by simp) (Continuous.intervalIntegrable (by fun_prop) _ _), intervalIntegral.integral_mul_const]
      --> ⊢ (∫ (x : ℝ) in g n..g (n + 1), δ / p n) + (∫ (x : ℝ) in g n..g (n + 1), x - g n) * … = …
      simp; field_simp; /-> ⊢ δ * ((g (n + 1) - g n) ^ 2 * 2 * q n + (g (n + 1) ^ 2 - g n ^ 2 - g n * (g (n + 1) - g n) * 2) * (p n - q n)) = (g (n + 1) - g n) ^ 2 * δ * (q n + p n) -/ ring
    --> ⊢ ∀ y ∈ Ioc 0 (g n) ∪ Ioc (g n) (g (n + 1)), 0 < m y ∧ δ ≤ m y * Z y
    rintro y (hy | hy)
    --> y : ℝ;  hy : y ∈ Ioc 0 (g n)
    · rw [← e1 hy]; /-> ⊢ 0 < m y ∧ δ ≤ m y * z y -/ exact hz y hy
    --> y : ℝ;  hy : y ∈ Ioc (g n) (g (n + 1))
    obtain ⟨t, rfl⟩ : ∃ t, y = (1 - t) * g n + t * g (n + 1) := ⟨(y - g n) / (g (n + 1) - g n), by field_simp; /-> ⊢ y * (g (n + 1) - g n) = g n * (g (n + 1) - g n - (y - g n)) + (y - g n) * g (n + 1) -/ ring⟩
    --> ⊢ 0 < m ((1 - t) * g n + t * g (n + 1)) ∧ δ ≤ m ((1 - t) * g n + t * g (n + 1)) * Z ((1 - t) * g n + t * g (n + 1))
    have t0 : 0 < t := by nlinarith [hy.1]
    have t1 : 0 ≤ 1 - t := by nlinarith [hy.2]
    have := hm t t0 (by linarith)
    --> this : (1 - t) * p n + t * q n ≤ m ((1 - t) * g n + t * g (n + 1))
    refine ⟨lt_of_lt_of_le (by positivity) this, ?_⟩
    --> ⊢ δ ≤ m ((1 - t) * g n + t * g (n + 1)) * Z ((1 - t) * g n + t * g (n + 1))
    rw [← e2 hy, show v ((1 - t) * g n + t * g (n + 1)) = δ * ((1 - t) / p n + t / q n) by simp only [v]; field_simp; /-> ⊢ δ * (q n * (g (n + 1) - g n) + ((1 - t) * g n + t * g (n + 1) - g n) * (p n - q n)) = δ * (g (n + 1) - g n) * ((1 - t) * q n + p n * t) -/ ring]
    --> ⊢ δ ≤ m ((1 - t) * g n + t * g (n + 1)) * (δ * ((1 - t) / p n + t / q n))
    refine le_trans ?_ (mul_le_mul_of_nonneg_right this (by positivity))
    --> ⊢ δ ≤ ((1 - t) * p n + t * q n) * (δ * ((1 - t) / p n + t / q n))
    rw [show ((1 - t) * p n + t * q n) * (δ * ((1 - t) / p n + t / q n)) = δ + δ * t * (1 - t) * (p n - q n) ^ 2 / (p n * q n) by field_simp; /-> ⊢ ((1 - t) * p n + t * q n) * δ * ((1 - t) * q n + t * p n) = δ * (p n * q n + t * (1 - t) * (p n - q n) ^ 2) -/ ring]
    --> ⊢ δ ≤ δ + δ * t * (1 - t) * (p n - q n) ^ 2 / (p n * q n)
    exact le_add_of_nonneg_right (by positivity)

theorem HM.mono {δ t c c' : ℝ} {m : ℝ → ℝ} (h : HM δ t c m) (l : c ≤ c') : HM δ t c' m :=
  h.imp fun _ h => ⟨h.1, h.2.1.trans l, h.2.2⟩

theorem HM.le {δ : ℝ} {m : ℝ → ℝ} (h : HM δ 2 2 m) (δ0 : 0 ≤ δ) (he : ‖e‖ = 1) (hf : Integrable f nu) {G : Space → ℝ}
    (hG : Integrable G nu) (le : ∀ᵐ ω ∂nu, m (1 - inner ℝ e ω) * f ω ^ 2 ≤ G ω) : δ * (∫ ω, f ω ∂nu) ^ 2 ≤ ∫ ω, G ω ∂nu := by
  obtain ⟨z, I, l, hz⟩ := h
  --> z : ℝ → ℝ;  I : IntegrableOn z (Ioc 0 2) volume;  l : ∫ (y : ℝ) in Ioc 0 2, z y ≤ 2
  --> hz : ∀ y ∈ Ioc 0 2, 0 < m y ∧ δ ≤ m y * z y
  have I1 : Integrable z (nu.map fun ω => 1 - inner ℝ e ω) := by rw [nu_map he]; /-> ⊢ Integrable z (2⁻¹ • volume.restrict (Ioc 0 2)) -/ exact Integrable.smul_measure_nnreal I
  have I2 : Integrable (fun ω => z (1 - inner ℝ e ω)) nu := I1.comp_measurable (by fun_prop)
  have l2 : ∫ ω, z (1 - inner ℝ e ω) ∂nu ≤ 1 := by
    rw [← integral_map (by fun_prop) I1.1, nu_map he]; simp [NNReal.smul_def]; /-> ⊢ 2⁻¹ * ∫ (y : ℝ) in Ioc 0 2, z y ∂volume ≤ 1 -/ linarith
  set F := ∫ ω, f ω ∂nu with hF
  --> ⊢ δ * F ^ 2 ≤ ∫ (ω : Space), G ω ∂nu
  have : ∫ ω, 2 * δ * F * f ω - δ * F ^ 2 * z (1 - inner ℝ e ω) ∂nu ≤ ∫ ω, G ω ∂nu := by
    refine integral_mono_ae ((hf.const_mul _).sub (I2.const_mul _)) hG ?_
    --> ⊢ (fun ω => 2 * δ * F * f ω - δ * F ^ 2 * z (1 - inner ℝ e ω)) ≤ᵐ[nu] G
    filter_upwards [le, ae_angle he] with ω a c
    --> ω : Space;  a : m (1 - inner ℝ e ω) * f ω ^ 2 ≤ G ω;  c : 1 - inner ℝ e ω ∈ Ioc 0 2
    --> ⊢ 2 * δ * F * f ω - δ * F ^ 2 * z (1 - inner ℝ e ω) ≤ G ω
    obtain ⟨p, q⟩ := hz _ c
    --> p : 0 < m (1 - inner ℝ e ω);  q : δ ≤ m (1 - inner ℝ e ω) * z (1 - inner ℝ e ω)
    refine le_trans (le_of_mul_le_mul_left ?_ p) a
    --> ⊢ m (1 - inner ℝ e ω) * (2 * δ * F * f ω - δ * F ^ 2 * z (1 - inner ℝ e ω)) ≤ m (1 - inner ℝ e ω) * (m (1 - inner ℝ e ω) * f ω ^ 2)
    nlinarith [sq_nonneg (m (1 - inner ℝ e ω) * f ω - δ * F), mul_le_mul_of_nonneg_left q (by positivity : 0 ≤ δ * F ^ 2)]
  rw [integral_sub (hf.const_mul _) (I2.const_mul _), integral_const_mul, integral_const_mul, ← hF] at this
  --> this : 2 * δ * F * F - δ * F ^ 2 * ∫ (a : Space), z (1 - inner ℝ e a) ∂nu ≤ ∫ (ω : Space), G ω ∂nu
  nlinarith [mul_le_mul_of_nonneg_left l2 (by positivity : 0 ≤ δ * F ^ 2)]

def ang (f : Space → ℝ) (ω : Space) : ℝ := gradSq f ω - pd ω f ω ^ 2
theorem cont_ang (hf : ContDiff ℝ (⊤ : ℕ∞) f) : Continuous (ang f) := by
  have := Sphere.continuous_pd hf
  --> this : Continuous fun p => pd p.1 f p.2
  unfold ang gradSq; /-> ⊢ Continuous fun ω => ∑ k, pd (QM.unit k) f ω ^ 2 - pd ω f ω ^ 2 -/ fun_prop

theorem poincare (hf : ContDiff ℝ (⊤ : ℕ∞) f) : 2 * ((∫ ω, f ω ^ 2 ∂nu) - (∫ ω, f ω ∂nu) ^ 2) ≤ ∫ ω, ang f ω ∂nu := by
  have := solidHarmonic_spectrum 1 hf
  --> this : ↑1 * (↑1 + 1) * ∫ (ω : Space), f ω ^ 2 ∂solidAngle - ∑ l ∈ Finset.range 1, ∑ m ∈ Finset.Icc (-↑l) ↑l, (↑1 * (↑1 + 1) - ↑l * (↑l + 1)) * (∫ (ω : Space), solidHarmonic l m ω * f ω ∂solidAngle) ^ 2 ≤ ∫ (ω : Space), gradSq f ω - pd ω f ω ^ 2 ∂solidAngle
  have e (ω) : solidHarmonic 0 0 ω = √(1 / (4 * π)) := by simp [solidHarmonic, legendreFactor]
  simp only [Finset.sum_range_one, Nat.cast_zero, neg_zero, Finset.Icc_self, Finset.sum_singleton, e, integral_const_mul, sa_eq, mul_pow,
    sq_sqrt (by positivity : 0 ≤ 1 / (4 * π))] at this
  --> this : ↑1 * (↑1 + 1) * (4 * π * ∫ (ω : Space), f ω ^ 2 ∂nu) - (↑1 * (↑1 + 1) - 0 * (0 + 1)) * (4 ^ 2 * π ^ 2 * (1 / (4 * π) * (∫ (a : Space), f a ∂nu) ^ 2)) ≤ 4 * π * ∫ (ω : Space), gradSq f ω - pd ω f ω ^ 2 ∂nu
  apply le_of_mul_le_mul_left _ (by positivity : 0 < 4 * π)
  --> ⊢ 4 * π * (2 * (∫ (ω : Space), f ω ^ 2 ∂nu - (∫ (ω : Space), f ω ∂nu) ^ 2)) ≤ 4 * π * ∫ (ω : Space), ang f ω ∂nu
  refine le_trans (le_of_eq ?_) this
  --> ⊢ … = ↑1 * (↑1 + 1) * (4 * π * ∫ (ω : Space), f ω ^ 2 ∂nu) - (↑1 * (↑1 + 1) - 0 * (0 + 1)) * (4 ^ 2 * π ^ 2 * (1 / (4 * π) * (∫ (a : Space), f a ∂nu) ^ 2))
  push_cast; field_simp; /-> ⊢ 2 * … = (∫ (ω : Space), f ω ^ 2 ∂nu) * (1 + 1) - (∫ (ω : Space), f ω ∂nu) ^ 2 * (1 + 1 - 0 * (0 + 1)) -/ ring

theorem inner3 (x y : Space) : inner ℝ x y = x 0 * y 0 + x 1 * y 1 + x 2 * y 2 := by
  simp [PiLp.inner_apply, Fin.sum_univ_three, mul_comm]

def bart (p p' c : ℝ) : ℝ := (1 - c ^ 2) * p' - 2 * c * p - (1 - c ^ 2) * p ^ 2

theorem barta_sphere (hf : ContDiff ℝ (⊤ : ℕ∞) f) (he : ‖e‖ = 1) {p : ℝ → ℝ} (hp : ContDiff ℝ (⊤ : ℕ∞) p) :
    ∫ ω, bart (p (inner ℝ e ω)) (deriv p (inner ℝ e ω)) (inner ℝ e ω) * f ω ^ 2 ∂nu ≤ ∫ ω, ang f ω ∂nu := by
  have si : ContDiff ℝ (⊤ : ℕ∞) fun x : Space => inner ℝ e x := (innerSL ℝ e).contDiff
  have sg : ContDiff ℝ (⊤ : ℕ∞) fun x => p (inner ℝ e x) * f x ^ 2 := (hp.comp si).mul (hf.pow 2)
  have z := solidAngle_by_parts sg e
  --> z : ∫ (ω : Space), pd e (fun x => p (inner ℝ e x) * f x ^ 2) ω - inner ℝ e ω * (pd ω (fun x => p (inner ℝ e x) * f x ^ 2) ω + 2 * (p (inner ℝ e ω) * f ω ^ 2)) ∂solidAngle = 0
  rw [sa_eq] at z
  --> z : 4 * π * ∫ (ω : Space), … ∂nu = 0
  replace z := (mul_eq_zero.1 z).resolve_left (by positivity)
  --> z : ∫ (ω : Space), pd e (fun x => p (inner ℝ e x) * f x ^ 2) ω - inner ℝ e ω * (pd ω (fun x => p (inner ℝ e x) * f x ^ 2) ω + 2 * (p (inner ℝ e ω) * f ω ^ 2)) ∂nu = 0
  have df := hf.differentiable (by simp)
  --> df : Differentiable ℝ f
  have dp := hp.differentiable (by simp)
  --> dp : Differentiable ℝ p
  have di := si.differentiable (by simp)
  --> di : Differentiable ℝ fun x => inner ℝ e x
  have d (v x) : pd v (fun x => p (inner ℝ e x) * f x ^ 2) x = deriv p (inner ℝ e x) * inner ℝ e v * f x ^ 2 + p (inner ℝ e x) * (2 * f x * pd v f x) := by
    rw [pd_mul (f := fun x => p (inner ℝ e x)) (dp.comp di x) (by fun_prop), pd_comp (dp _).hasDerivAt (di x), pd_pow (df x),
      pd_of_hasFDerivAt (f := fun x => inner ℝ e x) (innerSL ℝ e).hasFDerivAt]
    --> ⊢ deriv p (inner ℝ e x) * ((innerSL ℝ) e) v * f x ^ 2 + p (inner ℝ e x) * (↑2 * f x ^ (2 - 1) * pd v f x) = …
    simp
  simp only [d] at z
  --> z : ∫ (ω : Space), deriv p (inner ℝ e ω) * inner ℝ e e * f ω ^ 2 + p (inner ℝ e ω) * (2 * f ω * pd e f ω) - inner ℝ e ω * (deriv p (inner ℝ e ω) * inner ℝ e ω * f ω ^ 2 + p (inner ℝ e ω) * (2 * f ω * pd ω f ω) + 2 * (p (inner ℝ e ω) * f ω ^ 2)) ∂nu = 0
  have c1 := hp.continuous_deriv (by simp)
  --> c1 : Continuous (deriv p)
  have c2 := Sphere.continuous_pd hf
  --> c2 : Continuous fun p => pd p.1 f p.2
  have c3 := cont_ang hf
  --> c3 : Continuous (ang f)
  have c4 := hp.continuous; have c5 := hf.continuous
  --> c4 : Continuous p;  c5 : Continuous f
  rw [← add_zero (∫ ω, ang f ω ∂nu), ← z, ← integral_add (nu_int c3) (nu_int (by fun_prop))]
  --> ⊢ … ≤ ∫ (a : Space), ang f a + (deriv p (inner ℝ e a) * inner ℝ e e * f a ^ 2 + p (inner ℝ e a) * (2 * f a * pd e f a) - inner ℝ e a * (deriv p (inner ℝ e a) * inner ℝ e a * f a ^ 2 + p (inner ℝ e a) * (2 * f a * pd a f a) + 2 * (p (inner ℝ e a) * f a ^ 2))) ∂nu
  refine integral_mono_ae (nu_int (by unfold bart; fun_prop)) (nu_int (by fun_prop)) (nu_norm.mono fun ω h => ?_)
  --> ω : Space;  h : ‖ω‖ = 1  ⊢ (fun ω => …) ω ≤ (fun a => …) ω
  let G : Space := .toLp 2 fun k => pd (unit k) f ω
  have g1 (v) : pd v f ω = inner ℝ G v := by rw [Sphere.pd_eq_sum, inner3, Fin.sum_univ_three]; simp only [G]; /-> ⊢ v.ofLp 0 * pd (QM.unit 0) f ω + v.ofLp 1 * pd (QM.unit 1) f ω + v.ofLp 2 * pd (QM.unit 2) f ω = pd (QM.unit 0) f ω * v.ofLp 0 + pd (QM.unit 1) f ω * v.ofLp 1 + pd (QM.unit 2) f ω * v.ofLp 2 -/ ring
  have g2 : gradSq f ω = inner ℝ G G := by rw [gradSq, inner3, Fin.sum_univ_three]; simp only [G]; /-> ⊢ pd (QM.unit 0) f ω ^ 2 + pd (QM.unit 1) f ω ^ 2 + pd (QM.unit 2) f ω ^ 2 = pd (QM.unit 0) f ω * pd (QM.unit 0) f ω + pd (QM.unit 1) f ω * pd (QM.unit 1) f ω + pd (QM.unit 2) f ω * pd (QM.unit 2) f ω -/ ring
  have := real_inner_self_nonneg (x := G - inner ℝ G ω • ω + (p (inner ℝ e ω) * f ω) • (e - inner ℝ e ω • ω))
  --> this : 0 ≤ inner ℝ (G - inner ℝ G ω • ω + (p (inner ℝ e ω) * f ω) • (e - inner ℝ e ω • ω)) (G - inner ℝ G ω • ω + (p (inner ℝ e ω) * f ω) • (e - inner ℝ e ω • ω))
  have ee : inner ℝ e e = 1 := by simp [he]
  have oo : inner ℝ ω ω = 1 := by simp [h]
  simp only [inner_add_left, inner_add_right, inner_sub_left, inner_sub_right, real_inner_smul_left, real_inner_smul_right, ee, oo,
    real_inner_comm G ω, real_inner_comm G e, real_inner_comm e ω] at this
  simp only [bart, ang, g1, g2, ee]; /-> ⊢ ((1 - inner ℝ e ω ^ 2) * deriv p (inner ℝ e ω) - 2 * inner ℝ e ω * p (inner ℝ e ω) - (1 - inner ℝ e ω ^ 2) * p (inner ℝ e ω) ^ 2) * f ω ^ 2 ≤ inner ℝ G G - inner ℝ G ω ^ 2 + (deriv p (inner ℝ e ω) * 1 * f ω ^ 2 + p (inner ℝ e ω) * (2 * f ω * inner ℝ G e) - inner ℝ e ω * (deriv p (inner ℝ e ω) * inner ℝ e ω * f ω ^ 2 + p (inner ℝ e ω) * (2 * f ω * inner ℝ G ω) + 2 * (p (inner ℝ e ω) * f ω ^ 2))) -/ linarith

/-- The mean over the sphere through `y`. -/
def av (u : Space → ℝ) (y : Space) : ℝ := ∫ ω, u (‖y‖ • ω) ∂nu

theorem rapid_mean {E : Type*} [NormedAddCommGroup E] [MeasurableSpace E] {F : E → ℝ} (h : Rapid F) {T : E → Space → E}
    (m : Measurable fun p : E × Space => T p.1 p.2) (hT : ∀ x ω, ‖ω‖ = 1 → ‖T x ω‖ = ‖x‖) :
    (Rapid fun x => ∫ ω, F (T x ω) ∂nu) ∧ ∀ x, Integrable (fun ω => F (T x ω)) nu := by
  refine ⟨⟨((h.measurable.comp m).stronglyMeasurable.integral_prod_right' (ν := nu)).measurable, fun n => (h.decay n).imp fun C hC x => ?_⟩, fun x => ?_⟩
  --> n : ℕ;  C : ℝ;  hC : ∀ (x : E), (1 + ‖x‖) ^ n * |F x| ≤ C;  x : E
  --> ⊢ (1 + ‖x‖) ^ n * |∫ (ω : Space), F (T x ω) ∂nu| ≤ C
  · rw [← le_div_iff₀' (by positivity)]
    --> ⊢ |∫ (ω : Space), F (T x ω) ∂nu| ≤ C / (1 + ‖x‖) ^ n
    simpa using norm_integral_le_of_norm_le_const (μ := nu) (f := fun ω => F (T x ω)) (C := C / (1 + ‖x‖) ^ n) (nu_norm.mono fun ω hω => by
      --> ω : Space;  hω : ‖ω‖ = 1  ⊢ ‖F (T x ω)‖ ≤ C / (1 + ‖x‖) ^ n
      rw [le_div_iff₀' (by positivity), ← hT x ω hω]; /-> ⊢ (1 + ‖T x ω‖) ^ n * ‖F (T x ω)‖ ≤ C -/ exact hC _)
  --> x : E
  · obtain ⟨C, hC⟩ := h.decay 0
    --> C : ℝ;  hC : ∀ (x : E), (1 + ‖x‖) ^ 0 * |F x| ≤ C
    exact .of_bound (h.measurable.comp (m.comp measurable_prodMk_left)).aestronglyMeasurable C (.of_forall fun ω => by simpa using hC _)

@[fun_prop] theorem rapid_av (h : Rapid f) : Rapid (av f) :=
  (rapid_mean h (T := fun y ω => ‖y‖ • ω) (by fun_prop) fun _ _ => norm_ray (norm_nonneg _)).1

theorem nu_const {c : ℝ} (h : ∀ ω, ‖ω‖ = 1 → f ω = c) : ∫ ω, f ω ∂nu = c := by
  rw [integral_congr_ae (nu_norm.mono h)]; /-> ⊢ ∫ (a : Space), c ∂nu = c -/ simp

theorem int_av (h : Rapid f) : ∫ y, av f y = ∫ y, f y := by
  rw [polar (rapid_av h).integrable, polar h.integrable]; congr 1
  --> ⊢ ∫ (r : ℝ) in Ioi 0, r ^ 2 * ∫ (ω : Space), av f (r • ω) ∂nu = ∫ (r : ℝ) in Ioi 0, r ^ 2 * ∫ (ω : Space), f (r • ω) ∂nu
  refine setIntegral_congr_fun measurableSet_Ioi fun r (r0 : 0 < r) => ?_
  --> r : ℝ;  r0 : 0 < r  ⊢ r ^ 2 * ∫ (ω : Space), av f (r • ω) ∂nu = r ^ 2 * ∫ (ω : Space), f (r • ω) ∂nu
  congr 1; /-> ⊢ ∫ (ω : Space), av f (r • ω) ∂nu = ∫ (ω : Space), f (r • ω) ∂nu -/ exact nu_const fun ω h => by rw [av, norm_ray r0.le h]

variable {N : ℕ} {F G A : Config N → ℝ} {i j : Fin N}
def Pr (i : Fin N) (F : Config N → ℝ) (x : Config N) : ℝ := ∫ ω, F (update x i (‖x i‖ • ω)) ∂nu
theorem Pr_update (x : Config N) (y) : Pr i F (update x i y) = av (fun y => F (update x i y)) y := by simp [Pr, av]
theorem norm_turn (x : Config N) (i j : Fin N) {ω : Space} (h : ‖ω‖ = 1) : ‖update x i (‖x i‖ • ω) j‖ = ‖x j‖ := by
  rcases eq_or_ne j i with rfl | e
  --> ⊢ ‖update x j (‖x j‖ • ω) j‖ = ‖x j‖
  · rw [update_self, norm_ray (norm_nonneg _) h]
  --> e : j ≠ i
  · simp [e]
theorem Pr_spec (h : Rapid F) (i) : Rapid (Pr i F) ∧ ∀ x, Integrable (fun ω => F (update x i (‖x i‖ • ω))) nu :=
  rapid_mean h (T := fun x ω => update x i (‖x i‖ • ω)) (Continuous.measurable (by fun_prop)) fun x ω hω => by
    --> ⊢ ‖update x i (‖x i‖ • ω)‖ = ‖x‖
    simp only [Pi.norm_def]; congr 2; funext j; /-> j : Fin N  ⊢ ‖update x i (‖x i‖ • ω) j‖₊ = ‖x j‖₊ -/ exact NNReal.eq (norm_turn x i j hω)
@[fun_prop] theorem rapid_Pr (h : Rapid F) (i) : Rapid (Pr i F) := (Pr_spec h i).1

theorem slice_le (i : Fin N) (hF : Integrable F) (hG : Integrable G) (h : ∀ x, ∫ y, F (update x i y) ≤ ∫ y, G (update x i y)) :
    ∫ x, F x ≤ ∫ x, G x := (Slice.one i).integral_le hF hG (by simpa using h)

theorem int_Pr (h : Rapid F) (i) : ∫ x, Pr i F x = ∫ x, F x := by
  have e (x : Config N) : ∫ y, Pr i F (update x i y) = ∫ y, F (update x i y) := by
    simp only [Pr_update]; /-> ⊢ ∫ (y : Space), av (fun y => F (update x i y)) y = ∫ (y : Space), F (update x i y) -/ exact int_av (by fun_prop)
  exact le_antisymm (slice_le i (rapid_Pr h i).integrable h.integrable fun x => (e x).le) (slice_le i h.integrable (rapid_Pr h i).integrable fun x => (e x).ge)

def Rad (i : Fin N) (A : Config N → ℝ) : Prop := ∀ x ω, ‖ω‖ = 1 → A (update x i (‖x i‖ • ω)) = A x
theorem rad_Pr : Rad i (Pr i F) := fun x ω h => by simp only [Pr, norm_turn x i i h, update_idem]

theorem int_rad (hA : Slow A) (r : Rad i A) (hF : Rapid F) : ∫ x, A x * F x = ∫ x, A x * Pr i F x := by
  rw [← int_Pr (F := fun x => A x * F x) (by fun_prop) i]; congr 1 with x
  --> x : Config N  ⊢ Pr i (fun x => A x * F x) x = A x * Pr i F x
  rw [Pr, Pr, ← integral_const_mul]; /-> ⊢ ∫ (ω : Space), A (update x i (‖x i‖ • ω)) * F (update x i (‖x i‖ • ω)) ∂nu = ∫ (a : Space), A x * F (update x i (‖x i‖ • a)) ∂nu -/ exact integral_congr_ae (nu_norm.mono fun ω h => by simp only [r x ω h])

theorem int_proj (hA : Slow A) (r : Rad i A) (hF : Rapid F) (hG : Rapid G) (rG : Rad i G) :
    ∫ x, A x * (G x * F x) = ∫ x, A x * (G x * Pr i F x) := by
  simp only [← mul_assoc]
  --> ⊢ ∫ (x : Config N), A x * G x * F x = ∫ (x : Config N), A x * G x * Pr i F x
  exact int_rad (by fun_prop) (fun x ω h => by simp only [r x ω h, rG x ω h]) hF

theorem Pr_comm (hF : Rapid F) (h : i ≠ j) : Pr i (Pr j F) = Pr j (Pr i F) := by
  funext x
  --> x : Config N  ⊢ Pr i (Pr j F) x = Pr j (Pr i F) x
  obtain ⟨C, hC⟩ := hF.decay 0
  --> C : ℝ;  hC : ∀ (x : Config N), (1 + ‖x‖) ^ 0 * |F x| ≤ C
  simp only [Pr, update_of_ne h, update_of_ne h.symm, update_comm h]
  --> ⊢ ∫ (ω : Space), ∫ (ω_1 : Space), F (update (update x j (‖x j‖ • ω_1)) i (‖x i‖ • ω)) ∂nu ∂nu = ∫ (ω : Space), ∫ (ω_1 : Space), F (update (update x j (‖x j‖ • ω)) i (‖x i‖ • ω_1)) ∂nu ∂nu
  refine integral_integral_swap (.of_bound (hF.measurable.comp (Continuous.measurable ?_)).aestronglyMeasurable C (.of_forall fun ω => by simpa [uncurry] using hC _))
  --> ⊢ Continuous fun a => update (update x j (‖x j‖ • a.2)) i (‖x i‖ • a.1)
  fun_prop

theorem two_proj (hA : Slow A) (r : ∀ i, Rad i A) (A0 : ∀ x, 0 ≤ A x) (hF : Rapid F) (h : i ≠ j) :
    0 ≤ ∫ x, A x * (Pr i F x * Pr j F x) ∧ ∫ x, A x * (Pr i F x * Pr j F x) ≤ ∫ x, A x * Pr i F x ^ 2 := by
  have e := int_proj hA (r j) (rapid_Pr hF i) (rapid_Pr hF j) rad_Pr
  --> e : ∫ (x : Config N), A x * (Pr j F x * Pr i F x) = ∫ (x : Config N), A x * (Pr j F x * Pr j (Pr i F) x)
  have e2 := int_proj hA (r i) (rapid_Pr hF j) (rapid_Pr (rapid_Pr hF j) i) rad_Pr
  --> e2 : ∫ (x : Config N), A x * (Pr i (Pr j F) x * Pr j F x) = ∫ (x : Config N), A x * (Pr i (Pr j F) x * Pr i (Pr j F) x)
  have e3 := int_proj hA (r j) (rapid_Pr hF i) (rapid_Pr (rapid_Pr hF i) j) rad_Pr
  --> e3 : ∫ (x : Config N), A x * (Pr j (Pr i F) x * Pr i F x) = ∫ (x : Config N), A x * (Pr j (Pr i F) x * Pr j (Pr i F) x)
  rw [Pr_comm hF h] at e2
  --> e2 : ∫ (x : Config N), A x * (Pr j (Pr i F) x * Pr j F x) = ∫ (x : Config N), A x * (Pr j (Pr i F) x * Pr j (Pr i F) x)
  simp only [mul_comm (Pr j F _)] at e
  --> e : ∫ (x : Config N), A x * (Pr i F x * Pr j F x) = ∫ (x : Config N), A x * (Pr j (Pr i F) x * Pr j F x)
  rw [e, e2]
  --> ⊢ 0 ≤ ∫ (x : Config N), A x * (Pr j (Pr i F) x * Pr j (Pr i F) x) ∧ ∫ (x : Config N), A x * (Pr j (Pr i F) x * Pr j (Pr i F) x) ≤ …
  refine ⟨integral_nonneg fun x => mul_nonneg (A0 x) (mul_self_nonneg _), ?_⟩
  --> ⊢ ∫ (x : Config N), A x * (Pr j (Pr i F) x * Pr j (Pr i F) x) ≤ ∫ (x : Config N), A x * Pr i F x ^ 2
  have a := rapid_Pr hF i
  --> a : Rapid (Pr i F)
  have c := rapid_Pr a j
  --> c : Rapid (Pr j (Pr i F))
  generalize Pr j (Pr i F) = U at *
  --> U : Config N → ℝ;  e2 : ∫ (x : Config N), A x * (U x * Pr j F x) = ∫ (x : Config N), A x * (U x * U x)
  --> e3 : ∫ (x : Config N), A x * (U x * Pr i F x) = ∫ (x : Config N), A x * (U x * U x)
  --> e : ∫ (x : Config N), A x * (Pr i F x * Pr j F x) = ∫ (x : Config N), A x * (U x * Pr j F x)
  --> c : Rapid U  ⊢ ∫ (x : Config N), A x * (U x * U x) ≤ ∫ (x : Config N), A x * Pr i F x ^ 2
  have : ∫ x, 2 * (A x * (U x * Pr i F x)) ≤ ∫ x, A x * (U x * U x) + A x * Pr i F x ^ 2 :=
    integral_mono (Rapid.integrable (by fun_prop)) (Rapid.integrable (by fun_prop)) fun x => by
      --> x : Config N  ⊢ 2 * (A x * (U x * Pr i F x)) ≤ A x * (U x * U x) + A x * Pr i F x ^ 2
      dsimp only; nlinarith [mul_nonneg (A0 x) (sq_nonneg (U x - Pr i F x))]
  rw [integral_const_mul, integral_add (Rapid.integrable (by fun_prop)) (Rapid.integrable (by fun_prop))] at this
  --> this : 2 * ∫ (a : Config N), A a * (U a * Pr i F a) ≤ (∫ (a : Config N), A a * (U a * U a)) + ∫ (a : Config N), A a * Pr i F a ^ 2
  linarith
end LB
end
end

-- Module PairN
def PairN.Facts : Prop :=
  (((Numerics.«ym» (0 : ℕ)) = (0 : ℝ)) ∧ (((Numerics.«ym» (Numerics.«mp»)) = (2 : ℝ)) ∧ (∀ «j» : ℕ, «j» < (Numerics.«mp») → (((0 : ℝ) ≤ (Numerics.«ym» «j»)) ∧ ((Numerics.«ym» «j») < (Numerics.«ym» («j» + (1 : ℕ)))))))) ∧
  (∀ «a» : ℕ, «a» < (Numerics.«nc») → (((0 : ℝ) ≤ … (the rest restates the numerics in Lean)
section

end

-- Module Pair
section
noncomputable section
namespace LB
open QM Filter Topology Numerics
variable {r t ε : ℝ}

theorem hm_trap {δ : ℝ} (δ0 : 0 ≤ δ) {m : ℝ → ℝ} {g p q : ℕ → ℝ} {n : ℕ} (g0 : g 0 = 0) (g2 : g n = 2)
    (hg : ∀ j < n, 0 ≤ g j ∧ g j < g (j + 1)) (hs : ∑ j ∈ Finset.range n, trap (g (j + 1) - g j) δ (p j) (q j) ≤ 4)
    (h : ∀ j < n, ∀ t, 0 < t → t ≤ 1 → (1 - t) * p j + t * q j ≤ m ((1 - t) * g j + t * g (j + 1))) : HM δ 2 2 m := by
  have pos (j) (hj : j ∈ Finset.range n) : 0 < p j ∧ 0 < q j := by
    by_contra c
    --> c : ¬(0 < p j ∧ 0 < q j)  ⊢ False
    have := (Finset.single_le_sum (fun i hi => ?_) hj).trans hs
    --> this : trap (g (j + 1) - g j) δ (p j) (q j) ≤ 4
    · simp only [trap, if_neg c] at this; /-> this : 5 ≤ 4 -/ linarith
    --> i : ℕ;  hi : i ∈ Finset.range n  ⊢ 0 ≤ trap (g (i + 1) - g i) δ (p i) (q i)
    have := sub_pos.2 (hg i (Finset.mem_range.1 hi)).2
    --> this : 0 < g (i + 1) - g i
    unfold trap; split_ifs with x
    --> x : 0 < p i ∧ 0 < q i  ⊢ 0 ≤ (g (i + 1) - g i) * (δ / p i + δ / q i)
    · obtain ⟨_, _⟩ := x; /-> left✝ : 0 < p i;  right✝ : 0 < q i -/ positivity
    --> x : ¬(0 < p i ∧ 0 < q i)  ⊢ 0 ≤ 5
    · simp
  have := hm_cells δ0 (m := m) g0 n fun j hj => ⟨(hg j hj).1, (hg j hj).2, (pos j (by simpa)).1, (pos j (by simpa)).2, h j hj⟩
  --> this : HM δ (g n) ((∑ j ∈ Finset.range n, (g (j + 1) - g j) * (δ / p j + δ / q j)) / 2) m
  rw [g2] at this
  --> this : HM δ 2 ((∑ j ∈ Finset.range n, (g (j + 1) - g j) * (δ / p j + δ / q j)) / 2) m
  rw [Finset.sum_congr rfl fun j hj => show trap _ _ _ _ = _ from if_pos (pos j hj)] at hs
  --> hs : ∑ j ∈ Finset.range n, (g (j + 1) - g j) * (δ / p j + δ / q j) ≤ 4
  exact this.mono (by linarith)

theorem tangent {u v : ℝ} (u0 : 0 < u) (v0 : 0 < v) : (1 - (u - v) / (2 * v)) / √v ≤ 1 / √u := by
  obtain ⟨a, a0, rfl⟩ : ∃ a, 0 < a ∧ u = a ^ 2 := ⟨√u, by positivity, (Real.sq_sqrt u0.le).symm⟩
  --> ⊢ (1 - (a ^ 2 - v) / (2 * v)) / √v ≤ 1 / √(a ^ 2)
  obtain ⟨b, b0, rfl⟩ : ∃ a, 0 < a ∧ v = a ^ 2 := ⟨√v, by positivity, (Real.sq_sqrt v0.le).symm⟩
  --> ⊢ (1 - (a ^ 2 - b ^ 2) / (2 * b ^ 2)) / √(b ^ 2) ≤ 1 / √(a ^ 2)
  rw [Real.sqrt_sq a0.le, Real.sqrt_sq b0.le]; field_simp
  --> ⊢ a * (b ^ 2 * 2 - (a ^ 2 - b ^ 2)) ≤ b ^ 3 * 2
  nlinarith [(by positivity : 0 ≤ (a - b) ^ 2 * (a + 2 * b))]
theorem chord {u v t : ℝ} (u0 : 0 < u) (v0 : 0 < v) (t0 : 0 < t) (t1 : 0 ≤ 1 - t) :
    1 / √((1 - t) * u + t * v) ≤ (1 - t) * (1 / √u) + t * (1 / √v) ∧ 1 / ((1 - t) * u + t * v) ≤ (1 - t) * (1 / u) + t * (1 / v) := by
  have w : 0 < (1 - t) * u + t * v := by positivity
  constructor
  --> ⊢ 1 / √((1 - t) * u + t * v) ≤ (1 - t) * (1 / √u) + t * (1 / √v)
  · linear_combination mul_le_mul_of_nonneg_left (tangent u0 w) t1 + mul_le_mul_of_nonneg_left (tangent v0 w) t0.le
  --> ⊢ 1 / ((1 - t) * u + t * v) ≤ (1 - t) * (1 / u) + t * (1 / v)
  · rw [div_le_iff₀ w]; field_simp; /-> ⊢ u * v ≤ ((1 - t) * v + t * u) * ((1 - t) * u + t * v) -/ nlinarith [(by positivity : 0 ≤ t * (1 - t) * (u - v) ^ 2)]

theorem ptot_hm {d A S D G p q k0 k1 k2 : ℝ} (P : PairN.Facts) (d0 : 0 ≤ d) (SA : S ≤ A) (D0 : 0 < D) (G0 : 0 < G) (p0 : 0 ≤ p) (q0 : 0 ≤ q)
    (h : ptot d A S D G p q k0 k1 k2 ≤ 4) {k u : ℝ → ℝ}
    (hu : ∀ y > 0, 0 < u y ∧ u y ≤ D + q * y ∧ (S < 0 → G + p * y ≤ u y) ∧ (A - (A - S) * D / (D + p * y)) / √(u y) ≤ k y) :
    HM d 2 2 fun y => k y - k0 - k1 * (1 - y) - k2 * leg2 (1 - y) := by
  have e (v x : ℝ) : (if v = 0 then k0 else k0 + v / x) = k0 + v / x := by split_ifs with h <;> simp [h]
  simp only [ptot, psum, pcell, e, yh] at h
  refine hm_trap d0 P.1.1 P.1.2.1 P.1.2.2 h fun j hj t t0 t1 => ?_
  --> j : ℕ;  hj : j < mp;  t : ℝ;  t0 : 0 < t;  t1 : t ≤ 1  ⊢ (long)
  clear h
  obtain ⟨a0, l⟩ := P.1.2.2 j hj
  --> a0 : 0 ≤ ym j;  l : ym j < ym (j + 1)  ⊢ (long)
  simp only [yq, yb, yh, ymid, yc, yP]
  generalize ym j = a at *; generalize ym (j + 1) = b at *
  --> a : ℝ;  a0 : 0 ≤ a;  b : ℝ;  l : a < b  ⊢ (long)
  have b0 := a0.trans_lt l; have ba := sub_pos.2 l; have t2 := sub_nonneg.2 t1; have AS := sub_nonneg.2 SA
  --> b0 : 0 < b;  ba : 0 < b - a;  t2 : 0 ≤ 1 - t;  AS : 0 ≤ A - S  ⊢ (long)
  have y0 : 0 < (1 - t) * a + t * b := by positivity
  obtain ⟨u0, u1, u2, u3⟩ := hu _ y0
  --> u0 : 0 < u ((1 - t) * a + t * b);  u1 : u ((1 - t) * a + t * b) ≤ D + q * ((1 - t) * a + t * b)
  --> u2 : S < 0 → G + p * ((1 - t) * a + t * b) ≤ u ((1 - t) * a + t * b)
  --> u3 : (A - (A - S) * D / (D + p * ((1 - t) * a + t * b))) / √(u ((1 - t) * a + t * b)) ≤ k ((1 - t) * a + t * b)
  --> ⊢ (long)
  have v0 := le_max_left 0 (-S); have v1 := le_max_right 0 (-S)
  --> v0 : 0 ≤ max 0 (-S);  v1 : -S ≤ max 0 (-S)  ⊢ (long)
  have c1 : max 0 (-S) / √(u ((1 - t) * a + t * b)) ≤ max 0 (-S) / √((1 - t) * (G + p * a) + t * (G + p * b)) := by
    rcases lt_or_ge S 0 with s | s
    --> s : S < 0
    · gcongr; /-> ⊢ (1 - t) * (G + p * a) + t * (G + p * b) ≤ u ((1 - t) * a + t * b) -/ linarith [u2 s]
    --> s : 0 ≤ S
    · simp [s]
  generalize max 0 (-S) = v at *
  --> v : ℝ;  v0 : 0 ≤ v;  v1 : -S ≤ v
  --> c1 : v / √(u ((1 - t) * a + t * b)) ≤ v / √((1 - t) * (G + p * a) + t * (G + p * b))  ⊢ (long)
  have c2 := mul_le_mul_of_nonneg_left (chord (u := G + p * a) (v := G + p * b) (by positivity) (by positivity) t0 t2).1 v0
  --> c2 : v * (1 / √((1 - t) * (G + p * a) + t * (G + p * b))) ≤ v * ((1 - t) * (1 / √(G + p * a)) + t * (1 / √(G + p * b)))
  --> ⊢ (long)
  have c3 := mul_le_mul_of_nonneg_left (chord (u := D + p * a) (v := D + p * b) (by positivity) (by positivity) t0 t2).2 (mul_nonneg AS D0.le)
  --> c3 : (A - S) * D * (1 / ((1 - t) * (D + p * a) + t * (D + p * b))) ≤ (A - S) * D * ((1 - t) * (1 / (D + p * a)) + t * (1 / (D + p * b)))
  --> ⊢ (long)
  rw [show (1 - t) * (D + p * a) + t * (D + p * b) = D + p * ((1 - t) * a + t * b) by ring] at c3
  --> c3 : (A - S) * D * (1 / (D + p * ((1 - t) * a + t * b))) ≤ …  ⊢ (long)
  have N0 : 0 ≤ A + v - (A - S) * D / (D + p * a) := by
    have : (A - S) * D / (D + p * a) ≤ A - S := by rw [div_le_iff₀ (by positivity)]; gcongr; /-> ⊢ D ≤ D + p * a -/ exact le_add_of_nonneg_right (by positivity)
    linarith
  have N1 : A + v - (A - S) * D / (D + p * a) ≤ A + v - (A - S) * D / (D + p * b) := by gcongr
  have N2 : (1 - t) * (A + v - (A - S) * D / (D + p * a)) + t * (A + v - (A - S) * D / (D + p * b)) ≤ A + v - (A - S) * D / (D + p * ((1 - t) * a + t * b)) := by
    linear_combination c3
  generalize A + v - (A - S) * D / (D + p * a) = n0 at *
  --> n0 : ℝ;  N0 : 0 ≤ n0;  N1 : n0 ≤ A + v - (A - S) * D / (D + p * b)
  --> N2 : (1 - t) * n0 + t * (A + v - (A - S) * D / (D + p * b)) ≤ A + v - (A - S) * D / (D + p * ((1 - t) * a + t * b))
  --> ⊢ (long)
  generalize A + v - (A - S) * D / (D + p * b) = n1 at *
  --> n1 : ℝ;  N1 : n0 ≤ n1
  --> N2 : (1 - t) * n0 + t * n1 ≤ A + v - (A - S) * D / (D + p * ((1 - t) * a + t * b))  ⊢ (long)
  have N3 := N0.trans N1; have N4 := sub_nonneg.2 N1
  --> N3 : 0 ≤ n1;  N4 : 0 ≤ n1 - n0  ⊢ (long)
  have m0 : 0 < D + q * ((a + b) / 2) := by positivity
  have T := (tangent (u0.trans_le u1) m0).trans (by gcongr : 1 / √(D + q * ((1 - t) * a + t * b)) ≤ 1 / √(u ((1 - t) * a + t * b)))
  --> T : (1 - (D + q * ((1 - t) * a + t * b) - (D + q * ((a + b) / 2))) / (2 * (D + q * ((a + b) / 2)))) / √(D + q * ((a + b) / 2)) ≤ 1 / √(u ((1 - t) * a + t * b))
  --> ⊢ (long)
  rw [show D + q * ((1 - t) * a + t * b) - (D + q * ((a + b) / 2)) = q * (b - a) * (t - 1 / 2) by ring] at T
  --> T : (1 - q * (b - a) * (t - 1 / 2) / (2 * (D + q * ((a + b) / 2)))) / √(D + q * ((a + b) / 2)) ≤ 1 / √(u ((1 - t) * a + t * b))
  --> ⊢ (long)
  generalize D + q * ((a + b) / 2) = m at *
  --> m : ℝ;  m0 : 0 < m
  --> T : (1 - q * (b - a) * (t - 1 / 2) / (2 * m)) / √m ≤ 1 / √(u ((1 - t) * a + t * b))
  --> ⊢ (1 - t) * ((n0 + n0 * (q * ((b - a) / 4) / m)) / √m - (k0 + v / √(G + p * a) + k1 * (1 - a) + k2 * leg2 (1 - a)) - max 0 (-k2) * (3 * (b - a) ^ 2 / 8)) + t * ((n1 - n1 * (q * ((b - a) / 4) / m)) / √m - (k0 + v / √(G + p * b) + k1 * (1 - b) + k2 * leg2 (1 - b)) - max 0 (-k2) * (3 * (b - a) ^ 2 / 8)) ≤ k ((1 - t) * a + t * b) - k0 - k1 * (1 - ((1 - t) * a + t * b)) - k2 * leg2 (1 - ((1 - t) * a + t * b))
  have c4 := mul_le_mul_of_nonneg_left T (by positivity : 0 ≤ (1 - t) * n0 + t * n1)
  --> c4 : ((1 - t) * n0 + t * n1) * ((1 - q * (b - a) * (t - 1 / 2) / (2 * m)) / √m) ≤ ((1 - t) * n0 + t * n1) * (1 / √(u ((1 - t) * a + t * b)))
  have c5 := div_le_div_of_nonneg_right N2 (Real.sqrt_nonneg (u ((1 - t) * a + t * b)))
  --> c5 : ((1 - t) * n0 + t * n1) / √(u ((1 - t) * a + t * b)) ≤ (A + v - (A - S) * D / (D + p * ((1 - t) * a + t * b))) / √(u ((1 - t) * a + t * b))
  have c6 : 0 ≤ t * (1 - t) * (n1 - n0) * (q * (b - a) / (2 * m) / √m) := by positivity
  have c7 : 0 ≤ (max 0 (-k2) - -k2) * (3 / 2 * t * (1 - t) * (b - a) ^ 2) + max 0 (-k2) * (3 / 2 * (b - a) ^ 2 * (t - 1 / 2) ^ 2) := by
    have := sub_nonneg.2 (le_max_right 0 (-k2)); /-> this : 0 ≤ max 0 (-k2) - -k2 -/ positivity
  simp only [leg2]
  --> ⊢ (1 - t) * (… - (… + k2 * ((3 * (1 - a) ^ 2 - 1) / 2)) - max 0 (-k2) * (3 * (b - a) ^ 2 / 8)) + t * (… - (… + k2 * ((3 * (1 - b) ^ 2 - 1) / 2)) - max 0 (-k2) * (3 * (b - a) ^ 2 / 8)) ≤ … - k2 * ((3 * (1 - ((1 - t) * a + t * b)) ^ 2 - 1) / 2)
  linear_combination u3 + c1 + c2 + c4 + c5 + c6 + c7

def Kf (w b : ℝ → ℝ) (r t y : ℝ) : ℝ :=
  (w r + w t + (b r + b t) / 2 + (b r - b t) * (r ^ 2 - t ^ 2) / 2 / ((r - t) ^ 2 + 2 * r * t * y)) / √((r - t) ^ 2 + 2 * r * t * y)
def dd (a b : ℕ) : ℝ := share (Gs a b) (Gs b a) (Gbb a b)
theorem dd_pos (a b) : 0 < dd a b := by unfold dd share; /-> ⊢ 0 < max (Gs a b) 0 + max 0 (Gs a b + Gs b a + Gbb a b - max (Gs a b) 0 - max (Gs b a) 0) / 2 + 1e-9 -/ positivity
theorem Gbb_comm (a b) : Gbb a b = Gbb b a := by simp only [Gbb, mul_comm]
theorem Gp_comm (a b) : Gp a b = Gp b a := by simp only [Gp, mul_comm]
theorem Gd_comm (a b) : Gd a b = Gd b a := by simp only [Gd, mul_comm]
theorem pK_comm (a b) : pK a b = pK b a := by simp only [pK, Gaa, mul_comm]; /-> ⊢ ∑ k ∈ Finset.range rk0, fa a k * fa b k + uno a + uno b + et 1 a b + et 1 b a = ∑ x ∈ Finset.range rk0, fa a x * fa b x + uno b + uno a + et 1 b a + et 1 a b -/ ring
theorem pdel_eq (a b) : pdel a b = dd a b + dd b a := by simp only [pdel, both, dd, Gbb_comm a b]
theorem pdel_pos (a b) : 0 < pdel a b := pdel_eq a b ▸ add_pos (dd_pos _ _) (dd_pos _ _)
def PairOK (w b : ℝ → ℝ) (r t : ℝ) : Prop := HM (pdel (cell r) (cell t)) 2 2 fun y =>
  Kf w b r t y - pK (cell r) (cell t) - Gp (cell r) (cell t) * (1 - y) - Gd (cell r) (cell t) * leg2 (1 - y)

theorem slope_le (B : Base.Facts) (r0 : 0 < r) (l : r ≤ t) (h : cell t < nc) :
    sigm (cell r) (cell t) * (t - r) ≤ lin Fv (cell t) t - lin Fv (cell r) r := by
  have s := le_refl (sigm (cell r) (cell t))
  --> s : sigm (cell r) (cell t) ≤ sigm (cell r) (cell t)
  conv_rhs at s => unfold sigm
  --> s : sigm (cell r) (cell t) ≤ min (min (rat (cell r) (cell t)) (rat (cell r) (cell t + 1))) (min (rat (cell r + 1) (cell t)) (rat (cell r + 1) (cell t + 1)))
  simp only [le_min_iff] at s
  --> s : (sigm (cell r) (cell t) ≤ rat (cell r) (cell t) ∧ sigm (cell r) (cell t) ≤ rat (cell r) (cell t + 1)) ∧ sigm (cell r) (cell t) ≤ rat (cell r + 1) (cell t) ∧ sigm (cell r) (cell t) ≤ rat (cell r + 1) (cell t + 1)
  generalize sigm (cell r) (cell t) = σ at *
  --> σ : ℝ
  --> s : (σ ≤ rat (cell r) (cell t) ∧ σ ≤ rat (cell r) (cell t + 1)) ∧ σ ≤ rat (cell r + 1) (cell t) ∧ σ ≤ rat (cell r + 1) (cell t + 1)
  --> ⊢ σ * (t - r) ≤ lin Fv (cell t) t - lin Fv (cell r) r
  rcases (cell_mono l).eq_or_lt with e | e
  --> e : cell r = cell t
  · have := mul_le_mul_of_nonneg_right s.1.1 (sub_nonneg.2 l)
    --> this : σ * (t - r) ≤ rat (cell r) (cell t) * (t - r)
    simp only [e, rat, lt_irrefl, if_false, slF, lin] at this ⊢; /-> this : σ * (t - r) ≤ (Fv (cell t + 1) - Fv (cell t)) / (gr (cell t + 1) - gr (cell t)) * (t - r)  ⊢ σ * (t - r) ≤ Fv (cell t) + (Fv (cell t + 1) - Fv (cell t)) / (gr (cell t + 1) - gr (cell t)) * (t - gr (cell t)) - (Fv (cell t) + (Fv (cell t + 1) - Fv (cell t)) / (gr (cell t + 1) - gr (cell t)) * (r - gr (cell t))) -/ linarith
  --> e : cell r < cell t
  have key (i j) (a : i ≤ j) (b : j ≤ nc) (h : σ ≤ rat i j) : σ * (gr j - gr i) ≤ Fv j - Fv i := by
    rcases a.eq_or_lt with rfl | a
    --> a : i ≤ i;  b : i ≤ nc;  h : σ ≤ rat i i  ⊢ σ * (gr i - gr i) ≤ Fv i - Fv i
    · simp
    --> a : i < j
    · rwa [rat, if_pos a, le_div_iff₀ (sub_pos.2 (gr_lt B a (by omega)))] at h
  obtain ⟨x, x0, x1, er, fr⟩ := lin_mix B Fv r0 (by omega)
  --> x : ℝ;  x0 : 0 ≤ x;  x1 : 0 ≤ 1 - x;  er : r = (1 - x) * gr (cell r) + x * gr (cell r + 1)
  --> fr : lin Fv (cell r) r = (1 - x) * Fv (cell r) + x * Fv (cell r + 1)
  obtain ⟨y, y0, y1, et, ft⟩ := lin_mix B Fv (r0.trans_le l) h
  --> y : ℝ;  y0 : 0 ≤ y;  y1 : 0 ≤ 1 - y;  et : t = (1 - y) * gr (cell t) + y * gr (cell t + 1)
  --> ft : lin Fv (cell t) t = (1 - y) * Fv (cell t) + y * Fv (cell t + 1)
  rw [fr, ft]
  --> ⊢ σ * (t - r) ≤ (1 - y) * Fv (cell t) + y * Fv (cell t + 1) - ((1 - x) * Fv (cell r) + x * Fv (cell r + 1))
  linear_combination σ * et - σ * er +
    mul_le_mul_of_nonneg_left (key _ _ (by omega) (by omega) s.1.1) (mul_nonneg x1 y1) +
    mul_le_mul_of_nonneg_left (key _ _ (by omega) (by omega) s.1.2) (mul_nonneg x1 y0) +
    mul_le_mul_of_nonneg_left (key _ _ (by omega) (by omega) s.2.1) (mul_nonneg x0 y1) +
    mul_le_mul_of_nonneg_left (key _ _ (by omega) (by omega) s.2.2) (mul_nonneg x0 y0)

theorem pair_fin (B : Base.Facts) (P : PairN.Facts) (e0 : 0 < ε) (e1 : ε ≤ gr 1 ^ 2) (o1 : ok r) (o2 : ok t) (l : r ≤ t) (h : cell t < nc) :
    PairOK (ww (bb ε) (ss ε)) (bb ε) r t := by
  have r0 := o1.1; have t0 := o2.1; have cl := cell_mono l
  --> r0 : 0 < r;  t0 : 0 < t;  cl : cell r ≤ cell t
  obtain ⟨w1, b1, -⟩ := bounds B e0 e1 o1; obtain ⟨w2, b2, -⟩ := bounds B e0 e1 o2
  --> w1 : wlo (cell r) ≤ ww (bb ε) (ss ε) r;  b1 : blo (cell r) ≤ bb ε r
  --> w2 : wlo (cell t) ≤ ww (bb ε) (ss ε) t;  b2 : blo (cell t) ≤ bb ε t
  have a1 := cell_lo B r0; have a2 := cell_hi (cl.trans_lt h); have a3 := cell_lo B t0; have a4 := cell_hi h
  --> a1 : gr (cell r) < r;  a2 : r ≤ gr (cell r + 1);  a3 : gr (cell t) < t;  a4 : t ≤ gr (cell t + 1)
  have g1 := gr_nonneg B (a := cell r) (by omega); have g2 := gr_nonneg B (a := cell t) (by omega)
  --> g1 : 0 ≤ gr (cell r);  g2 : 0 ≤ gr (cell t)
  have g3 := r0.trans_le a2; have g4 := t0.trans_le a4
  --> g3 : 0 < gr (cell r + 1);  g4 : 0 < gr (cell t + 1)
  have D0 : 0 < (gr (cell t + 1) - gr (cell r)) ^ 2 := pow_pos (by linarith) 2
  have SA : pS (cell r) (cell t) ≤ pA (cell r) (cell t) := min_le_right _ _
  refine ptot_hm P (pdel_pos _ _).le SA D0 ?_ (by positivity) (by positivity) (P.2.2.2.1 _ h (cell r) (by omega))
    (u := fun y => (r - t) ^ 2 + 2 * r * t * y) fun y y0 => ?_
  --> ⊢ 0 < if cell t ≤ cell r + 1 then 1 else (gr (cell t) - gr (cell r + 1)) ^ 2
  · split_ifs with c
    --> c : cell t ≤ cell r + 1  ⊢ 0 < 1
    · simp
    --> c : ¬cell t ≤ cell r + 1  ⊢ 0 < (gr (cell t) - gr (cell r + 1)) ^ 2
    · exact pow_pos (sub_pos.2 (gr_lt B (by omega) (by omega))) 2
  --> y : ℝ;  y0 : y > 0  ⊢ (long)
  have d1 : (r - t) ^ 2 ≤ (gr (cell t + 1) - gr (cell r)) ^ 2 := sq_le_sq' (by linarith) (by linarith)
  have u0 : 0 < (r - t) ^ 2 + 2 * r * t * y := by positivity
  have p1 : 2 * gr (cell r) * gr (cell t) * y ≤ 2 * r * t * y := by gcongr
  refine ⟨u0, add_le_add d1 (by gcongr), fun s => add_le_add ?_ p1, div_le_div_of_nonneg_right ?_ (Real.sqrt_nonneg _)⟩
  --> s : pS (cell r) (cell t) < 0
  --> ⊢ (if cell t ≤ cell r + 1 then 1 else (gr (cell t) - gr (cell r + 1)) ^ 2) ≤ (r - t) ^ 2
  · split_ifs with c
    --> c : cell t ≤ cell r + 1  ⊢ 1 ≤ (r - t) ^ 2
    · have := P.2.1 (cell r) (by omega)
      --> this : 0 ≤ pS (cell r) (cell r) ∧ 0 ≤ pS (cell r) (cell r + 1)
      obtain e | e : cell t = cell r ∨ cell t = cell r + 1 := by omega
      all_goals rw [e] at s; linarith
    --> c : ¬cell t ≤ cell r + 1  ⊢ (gr (cell t) - gr (cell r + 1)) ^ 2 ≤ (r - t) ^ 2
    · have := gr_le B (a := cell r + 1) (c := cell t) (by omega) (by omega)
      --> this : gr (cell r + 1) ≤ gr (cell t)
      rw [sub_sq_comm r t]; /-> ⊢ (gr (cell t) - gr (cell r + 1)) ^ 2 ≤ (t - r) ^ 2 -/ exact sq_le_sq' (by linarith) (by linarith)
  --> ⊢ pA (cell r) (cell t) - (pA (cell r) (cell t) - pS (cell r) (cell t)) * (gr (cell t + 1) - gr (cell r)) ^ 2 / ((gr (cell t + 1) - gr (cell r)) ^ 2 + 2 * gr (cell r) * gr (cell t) * y) ≤ ww (bb ε) (ss ε) r + ww (bb ε) (ss ε) t + (bb ε r + bb ε t) / 2 + (bb ε r - bb ε t) * (r ^ 2 - t ^ 2) / 2 / ((r - t) ^ 2 + 2 * r * t * y)
  have lam : (r - t) ^ 2 / ((r - t) ^ 2 + 2 * r * t * y) ≤
      (gr (cell t + 1) - gr (cell r)) ^ 2 / ((gr (cell t + 1) - gr (cell r)) ^ 2 + 2 * gr (cell r) * gr (cell t) * y) := by
    rw [div_le_div_iff₀ u0 (by positivity)]; /-> ⊢ (r - t) ^ 2 * … ≤ (gr (cell t + 1) - gr (cell r)) ^ 2 * ((r - t) ^ 2 + 2 * r * t * y) -/ linarith [mul_le_mul d1 p1 (by positivity) D0.le]
  rw [mul_div_assoc]
  --> ⊢ pA (cell r) (cell t) - … * ((gr (cell t + 1) - gr (cell r)) ^ 2 / …) ≤ …
  refine (sub_le_sub_left (mul_le_mul_of_nonneg_left lam (sub_nonneg.2 SA)) _).trans ?_
  --> ⊢ pA (cell r) (cell t) - … * ((r - t) ^ 2 / ((r - t) ^ 2 + 2 * r * t * y)) ≤ …
  have sl := slope_le B r0 l h; have cm := corr_mono B e0 r0 l; have tr := sub_nonneg.2 l
  --> sl : sigm (cell r) (cell t) * (t - r) ≤ lin Fv (cell t) t - lin Fv (cell r) r
  --> cm : r * bb ε r - lin Fv (cell r) r ≤ t * bb ε t - lin Fv (cell t) t;  tr : 0 ≤ t - r
  have S1 : pS (cell r) (cell t) ≤ ww (bb ε) (ss ε) r + ww (bb ε) (ss ε) t + sigm (cell r) (cell t) := min_le_of_left_le (by linarith)
  have A1 : pA (cell r) (cell t) ≤ ww (bb ε) (ss ε) r + ww (bb ε) (ss ε) t + (bb ε r + bb ε t) / 2 := by unfold pA; /-> ⊢ wlo (cell r) + wlo (cell t) + (blo (cell r) + blo (cell t)) / 2 ≤ … -/ linarith
  apply le_of_mul_le_mul_right _ u0
  --> ⊢ (pA (cell r) (cell t) - …) * ((r - t) ^ 2 + 2 * r * t * y) ≤ (… + …) * ((r - t) ^ 2 + 2 * r * t * y)
  rw [sub_mul, mul_assoc (_ - _), div_mul_cancel₀ _ u0.ne', add_mul, div_mul_cancel₀ _ u0.ne']
  --> ⊢ pA (cell r) (cell t) * ((r - t) ^ 2 + 2 * r * t * y) - … * (r - t) ^ 2 ≤ (… + (bb ε r + bb ε t) / 2) * ((r - t) ^ 2 + 2 * r * t * y) + …
  linear_combination mul_le_mul_of_nonneg_right S1 (sq_nonneg (r - t)) + mul_le_mul_of_nonneg_right A1 (by positivity : 0 ≤ 2 * r * t * y) +
    mul_le_mul_of_nonneg_right sl tr + mul_le_mul_of_nonneg_right cm tr

theorem pair_inf (B : Base.Facts) (P : PairN.Facts) (e0 : 0 < ε) (e1 : ε ≤ gr 1 ^ 2) (o1 : ok r) (o2 : ok t) (h : cell t = nc) :
    PairOK (ww (bb ε) (ss ε)) (bb ε) r t := by
  have r0 := o1.1; have t0 := o2.1; have T := B.1.2.2.2.2.2; have lo := cell_lo B t0
  --> r0 : 0 < r;  t0 : 0 < t;  T : 5 ≤ gr nc;  lo : gr (cell t) < t
  have ft : n1 < cell t := h ▸ B.1.2.1
  obtain ⟨w1, b1, f1⟩ := bounds B e0 e1 o1
  --> w1 : wlo (cell r) ≤ ww (bb ε) (ss ε) r;  b1 : blo (cell r) ≤ bb ε r;  f1 : r * bb ε r ≤ fhi (cell r)
  have w0 := (wlo_nonneg B (cell_le r)).trans w1; have b0 := (blo_nonneg B (cell_le r)).trans b1
  --> w0 : 0 ≤ ww (bb ε) (ss ε) r;  b0 : 0 ≤ bb ε r
  have f0 := (mul_nonneg r0.le b0).trans f1
  --> f0 : 0 ≤ fhi (cell r)
  refine ⟨fun _ => 1, by simp, by simp, fun y ⟨y0, y2⟩ => ?_⟩
  --> y : ℝ;  x✝ : y ∈ Set.Ioc 0 2;  y0 : 0 < y;  y2 : y ≤ 2
  --> ⊢ 0 < (fun y => Kf (ww (bb ε) (ss ε)) (bb ε) r t y - pK (cell r) (cell t) - Gp (cell r) (cell t) * (1 - y) - Gd (cell r) (cell t) * leg2 (1 - y)) y ∧ pdel (cell r) (cell t) ≤ (fun y => Kf (ww (bb ε) (ss ε)) (bb ε) r t y - pK (cell r) (cell t) - Gp (cell r) (cell t) * (1 - y) - Gd (cell r) (cell t) * leg2 (1 - y)) y * (fun x => 1) y
  have k : -(fhi (cell r) / (gr nc - 4) ^ 2) ≤ Kf (ww (bb ε) (ss ε)) (bb ε) r t y := by
    rw [Kf, ww_far B o2 ft, (val_far B t0 ft).1]
    --> ⊢ -(fhi (cell r) / (gr nc - 4) ^ 2) ≤ (ww (bb ε) (ss ε) r + 0 + (bb ε r + 0) / 2 + (bb ε r - 0) * (r ^ 2 - t ^ 2) / 2 / ((r - t) ^ 2 + 2 * r * t * y)) / √((r - t) ^ 2 + 2 * r * t * y)
    rcases lt_or_ge 4 r with c | c
    --> c : 4 < r
    · rw [ww_far B o1 (far_cell B c), (val_far B r0 (far_cell B c)).1]; simp; /-> ⊢ 0 ≤ fhi (cell r) / (gr nc - 4) ^ 2 -/ positivity
    --> c : r ≤ 4
    have u0 : 0 < (r - t) ^ 2 + 2 * r * t * y := by positivity
    have d1 : t - r ≤ √((r - t) ^ 2 + 2 * r * t * y) := Real.le_sqrt_of_sq_le (by nlinarith [mul_pos (mul_pos r0 t0) y0])
    have e := Real.sq_sqrt u0.le; have d0 := Real.sqrt_pos.2 u0
    --> e : √((r - t) ^ 2 + 2 * r * t * y) ^ 2 = (r - t) ^ 2 + 2 * r * t * y
    --> d0 : 0 < √((r - t) ^ 2 + 2 * r * t * y)
    generalize √((r - t) ^ 2 + 2 * r * t * y) = d at *
    --> d : ℝ;  d1 : t - r ≤ d;  e : d ^ 2 = (r - t) ^ 2 + 2 * r * t * y;  d0 : 0 < d
    --> ⊢ -(fhi (cell r) / (gr nc - 4) ^ 2) ≤ … / d
    rw [h] at lo
    --> lo : gr nc < t
    have T0 : 0 < gr nc - 4 := by linarith
    refine le_trans (b := -(r * bb ε r / d ^ 2)) (by gcongr; linarith) ?_
    --> ⊢ -(r * bb ε r / d ^ 2) ≤ …
    have := mul_le_mul_of_nonneg_left (pow_le_pow_left₀ t0.le (by linarith : t ≤ r + d) 2) b0
    --> this : bb ε r * t ^ 2 ≤ bb ε r * (r + d) ^ 2
    rw [← e]; field_simp; /-> ⊢ -(r * bb ε r * d * 2) ≤ d ^ 2 * ((ww (bb ε) (ss ε) r + 0) * 2 + (bb ε r + 0)) + (bb ε r - 0) * (r ^ 2 - t ^ 2) -/ nlinarith [mul_nonneg w0 (sq_nonneg d)]
  have p := P.2.2.1 (cell r) (Nat.lt_succ_of_le (cell_le r))
  --> p : pdel (cell r) nc + pK (cell r) nc + |Gp (cell r) nc| + |Gd (cell r) nc| + fhi (cell r) / (gr nc - 4) ^ 2 ≤ 0
  have m (g c : ℝ) (h : |c| ≤ 1) : g * c ≤ |g| := (le_abs_self _).trans (by rw [abs_mul]; /-> g c : ℝ;  h : |c| ≤ 1  ⊢ |g| * |c| ≤ |g| -/ exact mul_le_of_le_one_right (abs_nonneg _) h)
  have m1 := m (Gp (cell r) nc) (1 - y) (abs_le.2 ⟨by linarith, by linarith⟩)
  --> m1 : Gp (cell r) nc * (1 - y) ≤ |Gp (cell r) nc|
  have m2 := m (Gd (cell r) nc) (leg2 (1 - y)) (abs_le.2 ⟨by unfold leg2; linarith [sq_nonneg (1 - y)], by unfold leg2; /-> ⊢ (3 * (1 - y) ^ 2 - 1) / 2 ≤ 1 -/ linarith [mul_le_mul_of_nonneg_left y2 y0.le]⟩)
  --> m2 : Gd (cell r) nc * leg2 (1 - y) ≤ |Gd (cell r) nc|
  simp only [h]; /-> ⊢ 0 < Kf (ww (bb ε) (ss ε)) (bb ε) r t y - pK (cell r) nc - Gp (cell r) nc * (1 - y) - Gd (cell r) nc * leg2 (1 - y) ∧ pdel (cell r) nc ≤ (Kf (ww (bb ε) (ss ε)) (bb ε) r t y - pK (cell r) nc - Gp (cell r) nc * (1 - y) - Gd (cell r) nc * leg2 (1 - y)) * 1 -/ constructor <;> linarith [pdel_pos (cell r) nc]

theorem pair_ok (B : Base.Facts) (P : PairN.Facts) (e0 : 0 < ε) (e1 : ε ≤ gr 1 ^ 2) (o1 : ok r) (o2 : ok t) :
    PairOK (ww (bb ε) (ss ε)) (bb ε) r t := by
  wlog l : r ≤ t generalizing r t
  --> this : ∀ {r t : ℝ}, ok r → ok t → r ≤ t → PairOK (ww (bb ε) (ss ε)) (bb ε) r t;  l : ¬r ≤ t
  · have := this o2 o1 (by linarith)
    --> this : PairOK (ww (bb ε) (ss ε)) (bb ε) t r
    unfold PairOK at *
    --> this✝ : ∀ {r t : ℝ}, ok r → ok t → r ≤ t → HM (pdel (cell r) (cell t)) 2 2 fun y => Kf (ww (bb ε) (ss ε)) (bb ε) r t y - pK (cell r) (cell t) - Gp (cell r) (cell t) * (1 - y) - Gd (cell r) (cell t) * leg2 (1 - y)
    --> this : HM (pdel (cell t) (cell r)) 2 2 fun y => Kf (ww (bb ε) (ss ε)) (bb ε) t r y - pK (cell t) (cell r) - Gp (cell t) (cell r) * (1 - y) - Gd (cell t) (cell r) * leg2 (1 - y)
    --> ⊢ HM (pdel (cell r) (cell t)) 2 2 fun y => Kf (ww (bb ε) (ss ε)) (bb ε) r t y - pK (cell r) (cell t) - Gp (cell r) (cell t) * (1 - y) - Gd (cell r) (cell t) * leg2 (1 - y)
    rw [pdel_eq, add_comm, ← pdel_eq, pK_comm, Gp_comm, Gd_comm]
    --> ⊢ HM (pdel (cell t) (cell r)) 2 2 fun y => Kf (ww (bb ε) (ss ε)) (bb ε) r t y - pK (cell t) (cell r) - Gp (cell t) (cell r) * (1 - y) - Gd (cell t) (cell r) * leg2 (1 - y)
    convert this using 5; unfold Kf; /-> ⊢ (ww (bb ε) (ss ε) r + ww (bb ε) (ss ε) t + (bb ε r + bb ε t) / 2 + (bb ε r - bb ε t) * (r ^ 2 - t ^ 2) / 2 / ((r - t) ^ 2 + 2 * r * t * x✝)) / √((r - t) ^ 2 + 2 * r * t * x✝) = (ww (bb ε) (ss ε) t + ww (bb ε) (ss ε) r + (bb ε t + bb ε r) / 2 + (bb ε t - bb ε r) * (t ^ 2 - r ^ 2) / 2 / ((t - r) ^ 2 + 2 * t * r * x✝)) / √((t - r) ^ 2 + 2 * t * r * x✝) -/ ring_nf
  --> l : r ≤ t
  exact (cell_le t).eq_or_lt.elim (pair_inf B P e0 e1 o1 o2) (pair_fin B P e0 e1 o1 o2 l)

theorem norm_dir {y : Space} (h : 0 < ‖y‖) : ‖dir y‖ = 1 := by simp [dir, norm_smul, h.ne']
theorem dir_ray {ω : Space} (r0 : 0 < r) (h : ‖ω‖ = 1) : dir (r • ω) = ω := by rw [dir, norm_ray r0.le h, inv_smul_smul₀ r0.ne']
theorem kap_eq (b s : ℝ → ℝ) (y z : Space) : kap b s y z =
    (ww b s ‖y‖ + b ‖y‖ / 2) / ‖y - z‖ - b ‖y‖ / 2 * (‖z‖ ^ 2 - ‖y‖ ^ 2) / ‖y - z‖ ^ 3 := by
  by_cases h : ‖y - z‖ = 0
  --> h : ‖y - z‖ = 0
  · simp only [kap, frc, h]; /-> ⊢ ww b s ‖y‖ * 0⁻¹ + ∑ x, b ‖y‖ * y.ofLp x * ((y - z).ofLp x / 0 ^ 3) = (ww b s ‖y‖ + b ‖y‖ / 2) / 0 - b ‖y‖ / 2 * (‖z‖ ^ 2 - ‖y‖ ^ 2) / 0 ^ 3 -/ simp
  --> h : ¬‖y - z‖ = 0
  simp only [kap, frc, Fin.sum_univ_three]; field_simp; simp only [Sphere.norm_sq, PiLp.sub_apply]; ring
theorem dist_ray {ω z : Space} (r0 : 0 < r) (h : ‖ω‖ = 1) (z0 : 0 < ‖z‖) :
    ‖r • ω - z‖ = √((r - ‖z‖) ^ 2 + 2 * r * ‖z‖ * (1 - inner ℝ (dir z) ω)) := by
  rw [← Real.sqrt_sq (norm_nonneg (r • ω - z)), norm_sub_sq_real, norm_ray r0.le h, dir, real_inner_smul_left, real_inner_smul_left, real_inner_comm]
  --> ⊢ √(r ^ 2 - 2 * (r * inner ℝ z ω) + ‖z‖ ^ 2) = √((r - ‖z‖) ^ 2 + 2 * r * ‖z‖ * (1 - ‖z‖⁻¹ * inner ℝ z ω))
  congr 1; field_simp; /-> ⊢ r * (r - 2 * inner ℝ z ω) + ‖z‖ ^ 2 = (r - ‖z‖) ^ 2 + r * 2 * (‖z‖ - inner ℝ z ω) -/ ring
def axis : Space := (-s3⁻¹) • !₂[1, 1, 1]
theorem s3_sq : s3 ^ 2 = 3 := by simp [s3]
end LB
end
end

-- Module Many
section
noncomputable section
namespace LB
open QM Filter Topology Numerics Function
variable {b s : ℝ → ℝ} {ψ : Config 14 → ℝ} {i j : Fin 14}

theorem s3_pos : 0 < s3 := by simp [s3]
theorem norm_axis : ‖axis‖ = 1 := by
  rw [← pow_eq_one_iff_of_nonneg (norm_nonneg _) two_ne_zero, Sphere.norm_sq]; simp [axis, s3_sq]; /-> ⊢ 3⁻¹ + 3⁻¹ + 3⁻¹ = 1 -/ norm_num

section
variable {E : Type*} [NormedAddCommGroup E] [NormedSpace ℝ E] [MeasurableSpace E] [BorelSpace E] {A C : E → Space}
def c2 (f : ℕ → ℕ → ℝ) (y z : Space) : ℝ := f (cell ‖y‖) (cell ‖z‖)
def c1 (f : ℕ → ℝ) (y : Space) : ℝ := f (cell ‖y‖)
theorem slow_cell2 (f : ℕ → ℕ → ℝ) {A C : E → ℝ} (a : Measurable A) (c : Measurable C) : Slow fun x => f (cell (A x)) (cell (C x)) := by
  refine .of_bounded ((measurable_of_countable (uncurry f)).comp ((meas_cell.comp a).prodMk (meas_cell.comp c)))
    (∑ p ∈ Finset.Iic (nc, nc), |f p.1 p.2|) fun x => ?_
  --> x : E  ⊢ |f (cell (A x)) (cell (C x))| ≤ ∑ p ≤ (nc, nc), |f p.1 p.2|
  exact Finset.single_le_sum (f := fun p : ℕ × ℕ => |f p.1 p.2|) (a := (cell (A x), cell (C x))) (fun _ _ => abs_nonneg _) (by simp [cell_le])
@[fun_prop] theorem slow_c2 (f) (a : Measurable A) (c : Measurable C) : Slow fun x => c2 f (A x) (C x) := slow_cell2 f a.norm c.norm
@[fun_prop] theorem slow_c1 (f) (a : Measurable A) : Slow fun x => c1 f (A x) := slow_cell2 (fun a _ => f a) a.norm a.norm
def cs (y z : Space) : ℝ := inner ℝ (dir y) (dir z)
@[fun_prop] theorem slow_cs (a : Measurable A) (c : Measurable C) : Slow fun x => cs (A x) (C x) := by
  have (y : Space) : ‖dir y‖ ≤ 1 := by simpa [dir, norm_smul] using inv_mul_le_one
  exact .of_bounded ((a.norm.inv.smul a).inner (c.norm.inv.smul c)) 1 fun x => (abs_real_inner_le_norm _ _).trans (mul_le_one₀ (this _) (norm_nonneg _) (this _))
end
def cs2 (y z : Space) : ℝ := (3 * cs y z ^ 2 - cs y y * cs z z) / 2
def KL (y z : Space) : ℝ := c2 Gp y z * cs y z + c2 Gd y z * cs2 y z
def Lin (y : Space) : ℝ := c1 dp1 y * cs y axis + c1 dp2 y * cs2 y axis
theorem cs_comm (y z) : cs y z = cs z y := real_inner_comm _ _
theorem cs_self {y : Space} (h : 0 < ‖y‖) : cs y y = 1 := by simp [cs, norm_dir h]
theorem slow_KL (i j : Fin 14) : Slow fun x : Config 14 => KL (x i) (x j) := by unfold KL cs2; /-> ⊢ Slow fun x => c2 Gp (x i) (x j) * cs (x i) (x j) + c2 Gd (x i) (x j) * ((3 * cs (x i) (x j) ^ 2 - cs (x i) (x i) * cs (x j) (x j)) / 2) -/ fun_prop
@[fun_prop] theorem slow_Lin : Slow Lin := by unfold Lin cs2; /-> ⊢ Slow fun y => c1 dp1 y * cs y axis + c1 dp2 y * ((3 * cs y axis ^ 2 - cs y y * cs axis axis) / 2) -/ fun_prop
theorem rad_c2 (f) (i j l : Fin 14) : Rad l fun x => c2 f (x i) (x j) := fun x ω h => by simp only [c2, norm_turn _ _ _ h]

def MM (b s : ℝ → ℝ) (y z : Space) : ℝ := kap b s y z + kap b s z y - c2 pK y z - KL y z
theorem MM_comm (y z) : MM b s y z = MM b s z y := by
  simp only [MM, KL, cs2, c2]; rw [pK_comm, Gp_comm, Gd_comm, cs_comm y z]; /-> ⊢ kap b s y z + kap b s z y - pK (cell ‖z‖) (cell ‖y‖) - (Gp (cell ‖z‖) (cell ‖y‖) * cs z y + Gd (cell ‖z‖) (cell ‖y‖) * ((3 * cs z y ^ 2 - cs y y * cs z z) / 2)) = kap b s z y + kap b s y z - pK (cell ‖z‖) (cell ‖y‖) - (Gp (cell ‖z‖) (cell ‖y‖) * cs z y + Gd (cell ‖z‖) (cell ‖y‖) * ((3 * cs z y ^ 2 - cs z z * cs y y) / 2)) -/ ring
def frac (a c : ℕ) : ℝ := dd a c / pdel a c

theorem polar_le {f g : Space → ℝ} (hf : Integrable f) (hg : Integrable g)
    (h : ∀ r, ok r → Integrable (fun ω => g (r • ω)) nu → ∫ ω, f (r • ω) ∂nu ≤ ∫ ω, g (r • ω) ∂nu) : ∫ y, f y ≤ ∫ y, g y := by
  rw [polar hf, polar hg]
  --> ⊢ 4 * Real.pi * ∫ (r : ℝ) in Set.Ioi 0, r ^ 2 * ∫ (ω : Space), f (r • ω) ∂nu ≤ 4 * Real.pi * ∫ (r : ℝ) in Set.Ioi 0, r ^ 2 * ∫ (ω : Space), g (r • ω) ∂nu
  refine mul_le_mul_of_nonneg_left (integral_mono_ae (polar_int hf).1 (polar_int hg).1 ?_) (by positivity)
  --> ⊢ (fun r => …) ≤ᵐ[volume.restrict (Set.Ioi 0)] fun r => …
  filter_upwards [ae_ok', (polar_int hg).2] with r a c
  --> r : ℝ;  a : ok r;  c : Integrable (fun ω => g (r • ω)) nu
  --> ⊢ r ^ 2 * ∫ (ω : Space), f (r • ω) ∂nu ≤ r ^ 2 * ∫ (ω : Space), g (r • ω) ∂nu
  exact mul_le_mul_of_nonneg_left (h r a c) (sq_nonneg r)

theorem test_slice (t : Test ψ) (x : Config 14) (i) : Test fun y => ψ (update x i y) := by simpa using (Slice.one i).test t x
theorem weight_kk (hb : Tempered b) (hs : Tempered s) (i j : Fin 14) : Weight fun x : Config 14 => kap b s (x i) (x j) :=
  weight_kap hb hs (by fun_prop) (by fun_prop)
theorem weight_MM (hb : Tempered b) (hs : Tempered s) (i j : Fin 14) : Weight fun x : Config 14 => c2 frac (x i) (x j) * MM b s (x i) (x j) :=
  ((((weight_kk hb hs i j).add (weight_kk hb hs j i)).sub (Slow.weight (by fun_prop))).sub (slow_KL i j).weight).slow_mul (by fun_prop)
theorem iw {A : Config 14 → ℝ} (h : Weight A) (t : Rapid ψ) : Integrable fun x => A x * ψ x ^ 2 := by fun_prop
theorem ic (f) (i j : Fin 14) {F : Config 14 → ℝ} (t : Rapid F) : Integrable fun x => c2 f (x i) (x j) * F x :=
  (t.slow_mul (by fun_prop)).integrable
theorem ic2 (f) (i j : Fin 14) {F : Config 14 → ℝ} (t : Rapid F) : Integrable fun x => c2 f (x i) (x j) * F x ^ 2 := ic f i j (by fun_prop)

theorem pair_half (hb : Tempered b) (hs : Tempered s) (H : ∀ r t, ok r → ok t → PairOK (ww b s) b r t) (t : Test ψ) (h : i ≠ j) :
    ∫ x, c2 dd (x i) (x j) * Pr i ψ x ^ 2 ≤ ∫ x, c2 frac (x i) (x j) * MM b s (x i) (x j) * ψ x ^ 2 := by
  classical
  have e (F : Config 14 → ℝ) : F =ᵐ[volume] fun x => if ok ‖x j‖ then F x else 0 := (ae_particle ae_ok j).mono fun x o => by simp [o]
  rw [integral_congr_ae (e _)]; conv_rhs => rw [integral_congr_ae (e _)]
  --> ⊢ (∫ (a : Config 14), if ok ‖a j‖ then c2 dd (a i) (a j) * Pr i ψ a ^ 2 else 0) ≤ ∫ (a : Config 14), if ok ‖a j‖ then c2 frac (a i) (a j) * MM b s (a i) (a j) * ψ a ^ 2 else 0
  refine slice_le i ((ic2 _ _ _ (rapid_Pr t.rapid i)).congr (e _)) ((iw (weight_MM hb hs i j) t.rapid).congr (e _)) fun x => ?_
  --> x : Fin 14 → Space
  --> ⊢ (∫ (y : Space), if ok ‖update x i y j‖ then c2 dd (update x i y i) (update x i y j) * Pr i ψ (update x i y) ^ 2 else 0) ≤ ∫ (y : Space), if ok ‖update x i y j‖ then c2 frac (update x i y i) (update x i y j) * MM b s (update x i y i) (update x i y j) * ψ (update x i y) ^ 2 else 0
  simp only [update_self, update_of_ne h.symm, Pr_update]
  --> ⊢ (∫ (y : Space), if ok ‖x j‖ then c2 dd y (x j) * av (fun y => ψ (update x i y)) y ^ 2 else 0) ≤ ∫ (y : Space), if ok ‖x j‖ then c2 frac y (x j) * MM b s y (x j) * ψ (update x i y) ^ 2 else 0
  have tu := test_slice t x i
  --> tu : Test fun y => ψ (update x i y)
  generalize x j = z
  --> z : Space
  --> ⊢ (∫ (y : Space), if ok ‖z‖ then c2 dd y z * … else 0) ≤ ∫ (y : Space), if ok ‖z‖ then c2 frac y z * MM b s y z * ψ (update x i y) ^ 2 else 0
  by_cases o : ok ‖z‖; swap; /-> o : ¬ok ‖z‖ -/ · simp [o]
  --> o : ok ‖z‖
  simp only [o, if_true]
  --> ⊢ ∫ (y : Space), … ≤ ∫ (y : Space), …
  suffices ∀ u : Space → ℝ, Test u → ∫ y, c2 dd y z * av u y ^ 2 ≤ ∫ y, c2 frac y z * MM b s y z * u y ^ 2 from this _ tu
  --> ⊢ ∀ (u : Space → ℝ), Test u → ∫ (y : Space), c2 dd y z * av u y ^ 2 ≤ ∫ (y : Space), c2 frac y z * MM b s y z * u y ^ 2
  intro u tu
  --> u : Space → ℝ;  tu : Test u
  have ra := rapid_av tu.rapid
  --> ra : Rapid (av u)
  have w : Weight fun y => MM b s y z := (((weight_kap hb hs (A := fun y => y) (B := fun _ => z) .id (by fun_prop)).add
    (weight_kap hb hs (B := fun y => y) (A := fun _ => z) (.const _) (by fun_prop))).sub (Slow.weight (by fun_prop))).sub (Slow.weight (by unfold KL cs2; /-> ⊢ Slow fun y => c2 Gp y z * cs y z + c2 Gd y z * ((3 * cs y z ^ 2 - cs y y * cs z z) / 2) -/ fun_prop))
  refine polar_le (Rapid.integrable (by fun_prop)) ((w.slow_mul (by fun_prop)).mul_rapid (by fun_prop)).integrable fun r o1 I => ?_
  --> r : ℝ;  o1 : ok r;  I : Integrable (fun ω => c2 frac (r • ω) z * MM b s (r • ω) z * u (r • ω) ^ 2) nu
  --> ⊢ ∫ (ω : Space), c2 dd (r • ω) z * av u (r • ω) ^ 2 ∂nu ≤ ∫ (ω : Space), c2 frac (r • ω) z * MM b s (r • ω) z * u (r • ω) ^ 2 ∂nu
  have r0 := o1.1; have z0 := o.1
  --> r0 : 0 < r;  z0 : 0 < ‖z‖
  have f0 : 0 < frac (cell r) (cell ‖z‖) := div_pos (dd_pos _ _) (pdel_pos _ _)
  rw [nu_const (c := dd (cell r) (cell ‖z‖) * (∫ ω, u (r • ω) ∂nu) ^ 2) fun ω h => by rw [c2, av, norm_ray r0.le h]]
  --> ⊢ dd (cell r) (cell ‖z‖) * (∫ (ω : Space), u (r • ω) ∂nu) ^ 2 ≤ …
  have := HM.le (H r _ o1 o) (pdel_pos _ _).le (norm_dir z0) (f := fun ω => u (r • ω)) (nu_int (tu.continuous.comp (by fun_prop))) (I.div_const (frac (cell r) (cell ‖z‖))) ?_
  --> this : pdel (cell r) (cell ‖z‖) * (∫ (ω : Space), u (r • ω) ∂nu) ^ 2 ≤ ∫ (ω : Space), c2 frac (r • ω) z * MM b s (r • ω) z * u (r • ω) ^ 2 / frac (cell r) (cell ‖z‖) ∂nu
  · rw [integral_div, le_div_iff₀' f0, ← mul_assoc, frac, div_mul_cancel₀ _ (pdel_pos _ _).ne'] at this; /-> this : dd (cell r) (cell ‖z‖) * (∫ (ω : Space), u (r • ω) ∂nu) ^ 2 ≤ ∫ (a : Space), c2 frac (r • a) z * MM b s (r • a) z * u (r • a) ^ 2 ∂nu -/ exact this
  --> ⊢ ∀ᵐ (ω : Space) ∂nu, (Kf (ww b s) b r ‖z‖ (1 - inner ℝ (dir z) ω) - pK (cell r) (cell ‖z‖) - Gp (cell r) (cell ‖z‖) * (1 - (1 - inner ℝ (dir z) ω)) - Gd (cell r) (cell ‖z‖) * leg2 (1 - (1 - inner ℝ (dir z) ω))) * u (r • ω) ^ 2 ≤ … / frac (cell r) (cell ‖z‖)
  filter_upwards [nu_norm, ae_angle (norm_dir z0)] with ω h ⟨y0, _⟩
  --> ω : Space;  h : ‖ω‖ = 1;  y0 : 0 < 1 - inner ℝ (dir z) ω;  right✝ : 1 - inner ℝ (dir z) ω ≤ 2
  have n := norm_ray r0.le h
  --> n : ‖r • ω‖ = r
  have c : cs (r • ω) z = inner ℝ (dir z) ω := by rw [cs, dir_ray r0 h, real_inner_comm]
  simp only [MM, KL, cs2, c2, kap_eq, norm_sub_rev z, dist_ray r0 h z0, n, cs_self z0, cs_self (n.symm ▸ r0), c, Kf, leg2]
  have u0 : 0 < (r - ‖z‖) ^ 2 + 2 * r * ‖z‖ * (1 - inner ℝ (dir z) ω) := by positivity
  have e := Real.sq_sqrt u0.le; have d0 := Real.sqrt_pos.2 u0
  --> e : √((r - ‖z‖) ^ 2 + 2 * r * ‖z‖ * (1 - inner ℝ (dir z) ω)) ^ 2 = (r - ‖z‖) ^ 2 + 2 * r * ‖z‖ * (1 - inner ℝ (dir z) ω)
  --> d0 : 0 < √((r - ‖z‖) ^ 2 + 2 * r * ‖z‖ * (1 - inner ℝ (dir z) ω))  ⊢ (long)
  generalize √((r - ‖z‖) ^ 2 + 2 * r * ‖z‖ * (1 - inner ℝ (dir z) ω)) = d at *
  --> d : ℝ;  e : d ^ 2 = (r - ‖z‖) ^ 2 + 2 * r * ‖z‖ * (1 - inner ℝ (dir z) ω);  d0 : 0 < d  ⊢ (long)
  rw [← e, le_div_iff₀ f0]; apply le_of_eq; ring

def ZZ (ψ : Config 14 → ℝ) (i j : Fin 14) (x : Config 14) : ℝ := (c2 Gaa (x i) (x j) + KL (x i) (x j)) * ψ x ^ 2 +
  c2 Gba (x i) (x j) * (Pr i ψ x * ψ x) + c2 Gba (x j) (x i) * (Pr j ψ x * ψ x) + c2 Gbb (x i) (x j) * (Pr i ψ x * Pr j ψ x)
def la (a _ : ℕ) : ℝ := ∑ k ∈ Finset.range rk0, fa a k * ref0 k
def lb (a _ : ℕ) : ℝ := ∑ k ∈ Finset.range rk0, fb a k * ref0 k
def LL (ψ : Config 14 → ℝ) (i : Fin 14) (x : Config 14) : ℝ := (c2 la (x i) (x i) + Lin (x i)) * ψ x ^ 2 + c2 lb (x i) (x i) * (Pr i ψ x * ψ x)

theorem onsager' {X : Type} {K : X → X → ℝ} (h : PosKernel K) (x : Fin 14 → X) (p : X) :
    0 ≤ ∑ i, ∑ j, K (x i) (x j) - 2 * ∑ i, K (x i) p + K p p := by
  have := h.onsager x (.univ : Finset Unit) 1 fun _ => p
  --> this : ∑ i, (∑ a, 1 a * K (x i) p - K (x i) (x i) / 2) - (∑ a, ∑ b, 1 a * K p p * 1 b) / 2 ≤ ∑ i, ∑ j < i, K (x i) (x j)
  rw [sum_sym (fun i j => K (x i) (x j)) fun _ _ => h.symm _ _]
  --> ⊢ 0 ≤ 2 * ∑ i, ∑ j < i, K (x i) (x j) + ∑ i, K (x i) (x i) - 2 * ∑ i, K (x i) p + K p p
  simp [← Finset.sum_div] at this; /-> this : ∑ x_1, K (x x_1) p ≤ ∑ i, ∑ j < i, K (x i) (x j) + K p p / 2 + (∑ i, K (x i) (x i)) / 2 -/ linarith

theorem onsager_pt (ψ : Config 14 → ℝ) (x) : 0 ≤ ∑ i, ∑ j, ZZ ψ i j x - 2 * ∑ i, LL ψ i x + refs * ψ x ^ 2 := by
  have g (n : ℕ) : PosKernel fun p q : (ℕ → ℝ) × Space => ∑ k ∈ Finset.range n, p.1 k * q.1 k :=
    .sum fun k _ => posKernel_rank_one _
  have r (f : Space → ℝ) := posKernel_rank_one fun p : (ℕ → ℝ) × Space => f (dir p.2)
  --> r : ∀ (f : Space → ℝ), PosKernel fun x y => f (dir x.2) * f (dir y.2)
  have k1 : PosKernel fun p q : (ℕ → ℝ) × Space => cs p.2 q.2 := by
    simpa only [cs, inner3] using ((r (· 0)).add (r (· 1))).add (r (· 2))
  have k2 : PosKernel fun p q : (ℕ → ℝ) × Space => cs2 p.2 q.2 := by
    have := (PosKernel.sum (s := (.univ : Finset (Fin 3))) fun k _ => PosKernel.sum (s := (.univ : Finset (Fin 3))) fun l _ =>
      r fun y => y k * y l - if k = l then inner ℝ y y / 3 else 0).const_mul (by norm_num : (0 : ℝ) ≤ 3 / 2)
    --> this : PosKernel fun x y => 3 / 2 * ∑ a, ∑ a_1, ((dir x.2).ofLp a * (dir x.2).ofLp a_1 - if a = a_1 then inner ℝ (dir x.2) (dir x.2) / 3 else 0) * ((dir y.2).ofLp a * (dir y.2).ofLp a_1 - if a = a_1 then inner ℝ (dir y.2) (dir y.2) / 3 else 0)
    convert this using 3
    --> x✝¹ x✝ : (ℕ → ℝ) × Space
    --> ⊢ cs2 x✝¹.2 x✝.2 = 3 / 2 * ∑ a, ∑ a_1, ((dir x✝¹.2).ofLp a * (dir x✝¹.2).ofLp a_1 - if a = a_1 then inner ℝ (dir x✝¹.2) (dir x✝¹.2) / 3 else 0) * ((dir x✝.2).ofLp a * (dir x✝.2).ofLp a_1 - if a = a_1 then inner ℝ (dir x✝.2) (dir x✝.2) / 3 else 0)
    simp only [cs2, cs, inner3, Fin.sum_univ_three]; simp; ring
  have a := onsager' (g rk0) (fun i => (fun k => fa (cell ‖x i‖) k * ψ x + fb (cell ‖x i‖) k * Pr i ψ x, 0)) (fun k => ref0 k * ψ x, 0)
  --> a : 0 ≤ ∑ i, ∑ j, ∑ k ∈ Finset.range rk0, (fun k => fa (cell ‖x i‖) k * ψ x + fb (cell ‖x i‖) k * Pr i ψ x, 0).1 k * (fun k => fa (cell ‖x j‖) k * ψ x + fb (cell ‖x j‖) k * Pr j ψ x, 0).1 k - 2 * ∑ i, ∑ k ∈ Finset.range rk0, (fun k => fa (cell ‖x i‖) k * ψ x + fb (cell ‖x i‖) k * Pr i ψ x, 0).1 k * (fun k => ref0 k * ψ x, 0).1 k + ∑ k ∈ Finset.range rk0, (fun k => ref0 k * ψ x, 0).1 k * (fun k => ref0 k * ψ x, 0).1 k
  have c := onsager' ((g rk1).mul k1) (fun i => (fun k => fp (cell ‖x i‖) k * ψ x, x i)) (fun k => ref1 k * ψ x, axis)
  have d := onsager' ((g rk2).mul k2) (fun i => (fun k => fd (cell ‖x i‖) k * ψ x, x i)) (fun k => ref2 k * ψ x, axis)
  have m (n : ℕ) (u v : ℕ → ℝ) (p q : ℝ) : ∑ k ∈ Finset.range n, u k * p * (v k * q) = (∑ k ∈ Finset.range n, u k * v k) * (p * q) := by
    rw [Finset.sum_mul]; /-> ⊢ ∑ k ∈ Finset.range n, u k * p * (v k * q) = ∑ i ∈ Finset.range n, u i * v i * (p * q) -/ exact Finset.sum_congr rfl fun _ _ => by ring
  have add {A A' : Fin 14 → Fin 14 → ℝ} {L L' : Fin 14 → ℝ} {C C' : ℝ} (h : 0 ≤ ∑ i, ∑ j, A i j - 2 * ∑ i, L i + C) (h' : 0 ≤ ∑ i, ∑ j, A' i j - 2 * ∑ i, L' i + C') :
      0 ≤ ∑ i, ∑ j, (A i j + A' i j) - 2 * ∑ i, (L i + L' i) + (C + C') := by simp only [Finset.sum_add_distrib]; /-> ⊢ 0 ≤ ∑ x, ∑ x_1, A x x_1 + ∑ x, ∑ x_1, A' x x_1 - 2 * (∑ x, L x + ∑ x, L' x) + (C + C') -/ linarith
  refine (add (add a c) d).trans (le_of_eq (congrArg₂ _ (congrArg₂ _ (Finset.sum_congr rfl fun i _ => Finset.sum_congr rfl fun j _ => ?_)
    (congrArg _ (Finset.sum_congr rfl fun i _ => ?_))) ?_))
  --> i : Fin 14;  x✝¹ : i ∈ Finset.univ;  j : Fin 14;  x✝ : j ∈ Finset.univ  ⊢ (long)
  all_goals simp only [add_mul, mul_add, Finset.sum_add_distrib, m, ZZ, LL, KL, Lin, c1, c2, la, lb, Gaa, Gba, Gbb, Gp, Gd, dp1, dp2, refs]
  · simp only [mul_comm (fb _ _) (fa _ _)]; ring
  · ring
  --> ⊢ (∑ k ∈ Finset.range rk0, ref0 k * ref0 k) * (ψ x * ψ x) + (∑ k ∈ Finset.range rk1, ref1 k * ref1 k) * (ψ x * ψ x) * cs axis axis + (∑ k ∈ Finset.range rk2, ref2 k * ref2 k) * (ψ x * ψ x) * cs2 axis axis = (∑ k ∈ Finset.range rk0, ref0 k * ref0 k) * ψ x ^ 2 + (∑ k ∈ Finset.range rk1, ref1 k * ref1 k) * ψ x ^ 2 + (∑ k ∈ Finset.range rk2, ref2 k * ref2 k) * ψ x ^ 2
  · simp only [cs2, cs_self (y := axis) (by simp [norm_axis])]; /-> ⊢ … + … * 1 + … * ((3 * 1 ^ 2 - 1 * 1) / 2) = … -/ ring

theorem proj_c2 (f) (i j : Fin 14) (t : Rapid ψ) : ∫ x, c2 f (x i) (x j) * (Pr i ψ x * ψ x) = ∫ x, c2 f (x i) (x j) * Pr i ψ x ^ 2 := by
  simpa only [sq] using int_proj (by fun_prop) (rad_c2 f i j i) t (rapid_Pr t i) rad_Pr
theorem weight_GK (i j : Fin 14) : Weight fun x : Config 14 => c2 Gaa (x i) (x j) + KL (x i) (x j) := (Slow.add (by fun_prop) (slow_KL i j)).weight

theorem int_ZZ (t : Rapid ψ) (i j) : Integrable (ZZ ψ i j) ∧ ∫ x, ZZ ψ i j x = (∫ x, (c2 Gaa (x i) (x j) + KL (x i) (x j)) * ψ x ^ 2) +
    (∫ x, c2 Gba (x i) (x j) * Pr i ψ x ^ 2) + (∫ x, c2 Gba (x j) (x i) * Pr j ψ x ^ 2) + ∫ x, c2 Gbb (x i) (x j) * (Pr i ψ x * Pr j ψ x) := by
  have a := iw (weight_GK i j) t
  --> a : Integrable (fun x => (c2 Gaa (x i) (x j) + KL (x i) (x j)) * ψ x ^ 2) volume
  have b := ic Gba i j ((rapid_Pr t i).mul_slow t.slow)
  --> b : Integrable (fun x => c2 Gba (x i) (x j) * (Pr i ψ x * ψ x)) volume
  have c := ic Gba j i ((rapid_Pr t j).mul_slow t.slow)
  --> c : Integrable (fun x => c2 Gba (x j) (x i) * (Pr j ψ x * ψ x)) volume
  have d := ic Gbb i j ((rapid_Pr t i).mul_slow (rapid_Pr t j).slow)
  --> d : Integrable (fun x => c2 Gbb (x i) (x j) * (Pr i ψ x * Pr j ψ x)) volume
  refine ⟨((a.add b).add c).add d, ?_⟩
  --> ⊢ ∫ (x : Config 14), ZZ ψ i j x = (((∫ (x : Config 14), (c2 Gaa (x i) (x j) + KL (x i) (x j)) * ψ x ^ 2) + ∫ (x : Config 14), c2 Gba (x i) (x j) * Pr i ψ x ^ 2) + ∫ (x : Config 14), c2 Gba (x j) (x i) * Pr j ψ x ^ 2) + ∫ (x : Config 14), c2 Gbb (x i) (x j) * (Pr i ψ x * Pr j ψ x)
  unfold ZZ
  --> ⊢ ∫ (x : Config 14), … + c2 Gba (x i) (x j) * (Pr i ψ x * ψ x) + c2 Gba (x j) (x i) * (Pr j ψ x * ψ x) + … = (((∫ (x : Config 14), (c2 Gaa (x i) (x j) + KL (x i) (x j)) * ψ x ^ 2) + ∫ (x : Config 14), c2 Gba (x i) (x j) * Pr i ψ x ^ 2) + ∫ (x : Config 14), c2 Gba (x j) (x i) * Pr j ψ x ^ 2) + ∫ (x : Config 14), c2 Gbb (x i) (x j) * (Pr i ψ x * Pr j ψ x)
  rw [integral_add ((a.fun_add b).fun_add c) d, integral_add (a.fun_add b) c, integral_add a b, proj_c2 _ _ _ t, proj_c2 _ _ _ t]

def un2 (a c : ℕ) : ℝ := uno a + et 1 a c
def EE (ψ : Config 14 → ℝ) (i j : Fin 14) : ℝ := (∫ x, c2 (et 1) (x i) (x j) * ψ x ^ 2) + ∫ x, c2 (et 0 - et 1) (x i) (x j) * Pr i ψ x ^ 2
theorem pair_full (hb : Tempered b) (hs : Tempered s) (H : ∀ r t, ok r → ok t → PairOK (ww b s) b r t) (t : Test ψ) (h : i ≠ j) :
    (∫ x, ZZ ψ i j x) + EE ψ i j + EE ψ j i + (∫ x, c1 uno (x i) * ψ x ^ 2) + (∫ x, c1 uno (x j) * ψ x ^ 2) ≤
      (∫ x, kap b s (x i) (x j) * ψ x ^ 2) + ∫ x, kap b s (x j) (x i) * ψ x ^ 2 := by
  have r := t.rapid
  --> r : Rapid ψ
  have pp (i j) := (rapid_Pr r i).mul_slow (rapid_Pr r j).slow
  --> pp : ∀ (i j : Fin 14), Rapid fun x => Pr i ψ x * Pr j ψ x
  have a {i j : Fin 14} (h : i ≠ j) : ∫ x, c2 (dd - Gs) (x i) (x j) * (Pr i ψ x * Pr j ψ x) ≤
      (∫ x, c2 dd (x i) (x j) * Pr i ψ x ^ 2) - ∫ x, c2 Gs (x i) (x j) * Pr i ψ x ^ 2 := by
    rw [← integral_sub (ic2 _ _ _ (rapid_Pr r i)) (ic2 _ _ _ (rapid_Pr r i))]; simp only [← sub_mul]
    --> ⊢ … ≤ ∫ (a : Config 14), (c2 dd (a i) (a j) - c2 Gs (a i) (a j)) * Pr i ψ a ^ 2
    exact (two_proj (by fun_prop) (rad_c2 (dd - Gs) i j) (fun x => by simp only [c2, Pi.sub_apply, dd, share]; grind) r h).2
  have c := (two_proj (by fun_prop) (rad_c2 (fun a c => dd a c - Gs a c + (dd c a - Gs c a) - Gbb a c) i j)
    (fun x => by simp only [c2, dd, share, Gbb_comm (cell ‖x j‖) (cell ‖x i‖)]; grind) r h).1
  --> c : 0 ≤ ∫ (x : Config 14), c2 (fun a c => dd a c - Gs a c + (dd c a - Gs c a) - Gbb a c) (x i) (x j) * (Pr i ψ x * Pr j ψ x)
  replace c : 0 ≤ (∫ x, c2 (dd - Gs) (x i) (x j) * (Pr i ψ x * Pr j ψ x)) + (∫ x, c2 (dd - Gs) (x j) (x i) * (Pr j ψ x * Pr i ψ x)) -
      ∫ x, c2 Gbb (x i) (x j) * (Pr i ψ x * Pr j ψ x) := by
    rw [← integral_add (ic _ _ _ (pp _ _)) (ic _ _ _ (pp _ _)), ← integral_sub ((ic _ _ _ (pp _ _)).fun_add (ic _ _ _ (pp _ _))) (ic _ _ _ (pp _ _))]
    --> ⊢ 0 ≤ ∫ (a : Config 14), c2 (dd - Gs) (a i) (a j) * (Pr i ψ a * Pr j ψ a) + c2 (dd - Gs) (a j) (a i) * (Pr j ψ a * Pr i ψ a) - c2 Gbb (a i) (a j) * (Pr i ψ a * Pr j ψ a)
    refine c.trans (le_of_eq ?_); congr 1 with x; simp only [c2, Pi.sub_apply]; ring
  have I1 (i j) := iw (weight_MM hb hs i j) r
  --> I1 : ∀ (i j : Fin 14), Integrable (fun x => c2 frac (x i) (x j) * MM b s (x i) (x j) * ψ x ^ 2) volume
  have I2 := iw (weight_GK i j) r
  --> I2 : Integrable (fun x => (c2 Gaa (x i) (x j) + KL (x i) (x j)) * ψ x ^ 2) volume
  have I3 (i j) := ic2 un2 i j r
  --> I3 : ∀ (i j : Fin 14), Integrable (fun x => c2 un2 (x i) (x j) * ψ x ^ 2) volume
  have e : (∫ x, c2 frac (x i) (x j) * MM b s (x i) (x j) * ψ x ^ 2) + (∫ x, c2 frac (x j) (x i) * MM b s (x j) (x i) * ψ x ^ 2) +
      (∫ x, (c2 Gaa (x i) (x j) + KL (x i) (x j)) * ψ x ^ 2) + (∫ x, c2 un2 (x i) (x j) * ψ x ^ 2) + (∫ x, c2 un2 (x j) (x i) * ψ x ^ 2) =
      (∫ x, kap b s (x i) (x j) * ψ x ^ 2) + ∫ x, kap b s (x j) (x i) * ψ x ^ 2 := by
    have J := (I1 i j).fun_add (I1 j i)
    --> J : Integrable (fun i_1 => c2 frac (i_1 i) (i_1 j) * MM b s (i_1 i) (i_1 j) * ψ i_1 ^ 2 + c2 frac (i_1 j) (i_1 i) * MM b s (i_1 j) (i_1 i) * ψ i_1 ^ 2) volume
    rw [← integral_add (I1 _ _) (I1 _ _), ← integral_add J I2, ← integral_add (J.fun_add I2) (I3 _ _), ← integral_add ((J.fun_add I2).fun_add (I3 _ _)) (I3 _ _),
      ← integral_add (iw (weight_kk hb hs _ _) r) (iw (weight_kk hb hs _ _) r)]
    --> ⊢ ∫ (a : Config 14), c2 frac (a i) (a j) * MM b s (a i) (a j) * ψ a ^ 2 + c2 frac (a j) (a i) * MM b s (a j) (a i) * ψ a ^ 2 + (c2 Gaa (a i) (a j) + KL (a i) (a j)) * ψ a ^ 2 + c2 un2 (a i) (a j) * ψ a ^ 2 + c2 un2 (a j) (a i) * ψ a ^ 2 = ∫ (a : Config 14), kap b s (a i) (a j) * ψ a ^ 2 + kap b s (a j) (a i) * ψ a ^ 2
    congr 1 with x
    --> x : Config 14
    --> ⊢ c2 frac (x i) (x j) * MM b s (x i) (x j) * ψ x ^ 2 + c2 frac (x j) (x i) * MM b s (x j) (x i) * ψ x ^ 2 + (c2 Gaa (x i) (x j) + KL (x i) (x j)) * ψ x ^ 2 + c2 un2 (x i) (x j) * ψ x ^ 2 + c2 un2 (x j) (x i) * ψ x ^ 2 = kap b s (x i) (x j) * ψ x ^ 2 + kap b s (x j) (x i) * ψ x ^ 2
    have : c2 frac (x i) (x j) + c2 frac (x j) (x i) = 1 := by
      have := dd_pos (cell ‖x i‖) (cell ‖x j‖); have := dd_pos (cell ‖x j‖) (cell ‖x i‖)
      --> this✝ : 0 < dd (cell ‖x i‖) (cell ‖x j‖);  this : 0 < dd (cell ‖x j‖) (cell ‖x i‖)
      simp only [c2, frac, pdel_eq]; field_simp; /-> ⊢ dd (cell ‖x i‖) (cell ‖x j‖) * (dd (cell ‖x j‖) (cell ‖x i‖) + dd (cell ‖x i‖) (cell ‖x j‖)) + dd (cell ‖x j‖) (cell ‖x i‖) * (dd (cell ‖x i‖) (cell ‖x j‖) + dd (cell ‖x j‖) (cell ‖x i‖)) = (dd (cell ‖x i‖) (cell ‖x j‖) + dd (cell ‖x j‖) (cell ‖x i‖)) * (dd (cell ‖x j‖) (cell ‖x i‖) + dd (cell ‖x i‖) (cell ‖x j‖)) -/ ring
    rw [MM_comm (x j), ← add_mul, ← add_mul _ _ (MM _ _ _ _), this]; simp only [MM, c2, pK, un2]; /-> ⊢ 1 * (kap b s (x i) (x j) + kap b s (x j) (x i) - (Gaa (cell ‖x i‖) (cell ‖x j‖) + uno (cell ‖x i‖) + uno (cell ‖x j‖) + et 1 (cell ‖x i‖) (cell ‖x j‖) + et 1 (cell ‖x j‖) (cell ‖x i‖)) - KL (x i) (x j)) * ψ x ^ 2 + (Gaa (cell ‖x i‖) (cell ‖x j‖) + KL (x i) (x j)) * ψ x ^ 2 + (uno (cell ‖x i‖) + et 1 (cell ‖x i‖) (cell ‖x j‖)) * ψ x ^ 2 + (uno (cell ‖x j‖) + et 1 (cell ‖x j‖) (cell ‖x i‖)) * ψ x ^ 2 = … -/ ring
  rw [(int_ZZ r i j).2]
  --> ⊢ (((((∫ (x : Config 14), (c2 Gaa (x i) (x j) + KL (x i) (x j)) * ψ x ^ 2) + ∫ (x : Config 14), c2 Gba (x i) (x j) * Pr i ψ x ^ 2) + ∫ (x : Config 14), c2 Gba (x j) (x i) * Pr j ψ x ^ 2) + ∫ (x : Config 14), c2 Gbb (x i) (x j) * (Pr i ψ x * Pr j ψ x)) + EE ψ i j + EE ψ j i + …) + … ≤ …
  have s1 (i j) : ∫ x, c2 un2 (x i) (x j) * ψ x ^ 2 = (∫ x, c1 uno (x i) * ψ x ^ 2) + ∫ x, c2 (et 1) (x i) (x j) * ψ x ^ 2 :=
    Eq.trans (integral_congr_ae (.of_forall fun x => add_mul _ _ _)) (integral_add (ic2 (fun a _ => uno a) i i r) (ic2 (et 1) i j r))
  have s2 (i j) : ∫ x, c2 Gs (x i) (x j) * Pr i ψ x ^ 2 = (∫ x, c2 Gba (x i) (x j) * Pr i ψ x ^ 2) + ∫ x, c2 (et 0 - et 1) (x i) (x j) * Pr i ψ x ^ 2 :=
    Eq.trans (integral_congr_ae (.of_forall fun x => add_mul _ _ _)) (integral_add (ic2 Gba i j (rapid_Pr r i)) (ic2 (et 0 - et 1) i j (rapid_Pr r i)))
  unfold EE
  --> ⊢ (… + ((∫ (x : Config 14), c2 (et 1) (x i) (x j) * ψ x ^ 2) + ∫ (x : Config 14), c2 (et 0 - et 1) (x i) (x j) * Pr i ψ x ^ 2) + ((∫ (x : Config 14), c2 (et 1) (x j) (x i) * ψ x ^ 2) + ∫ (x : Config 14), c2 (et 0 - et 1) (x j) (x i) * Pr j ψ x ^ 2) + …) + … ≤ …
  linarith [s1 i j, s1 j i, s2 i j, s2 j i, a h, a h.symm, pair_half hb hs H t h, pair_half hb hs H t h.symm]

theorem many (hb : Tempered b) (hs : Tempered s) (H : ∀ r t, ok r → ok t → PairOK (ww b s) b r t) (t : Test ψ) :
    ∑ i, ∑ j ∈ Finset.univ.erase i, EE ψ i j + ∑ i, ((∫ x, (c1 pn0 (x i) + Lin (x i)) * ψ x ^ 2) + ∫ x, c1 ps0 (x i) * Pr i ψ x ^ 2) ≤
      ∑ i, ∑ j, (∫ x, kap b s (x i) (x j) * ψ x ^ 2) + refs / 2 * ∫ x, ψ x ^ 2 := by
  have r := t.rapid
  --> r : Rapid ψ
  have L1 (i) : Integrable fun x => (c2 la (x i) (x i) + Lin (x i)) * ψ x ^ 2 := iw (Slow.weight (by fun_prop)) r
  have L2 (i) := ic lb i i ((rapid_Pr r i).mul_slow r.slow)
  --> L2 : ∀ (i : Fin 14), Integrable (fun x => c2 lb (x i) (x i) * (Pr i ψ x * ψ x)) volume
  have IL (i) (_ : i ∈ Finset.univ) : Integrable (LL ψ i) := (L1 i).add (L2 i)
  have IZ (i j) (_ : j ∈ Finset.univ) := (int_ZZ r i j).1
  --> IZ : ∀ (i j : Fin 14), j ∈ Finset.univ → Integrable (ZZ ψ i j) volume
  have IZ2 (i) (_ : i ∈ Finset.univ) := integrable_finsetSum _ (IZ i)
  --> IZ2 : ∀ i ∈ Finset.univ, Integrable (fun a => ∑ i_1, ZZ ψ i i_1 a) volume
  have p : 0 ≤ ∫ x, ∑ i, ∑ j, ZZ ψ i j x - 2 * ∑ i, LL ψ i x + refs * ψ x ^ 2 := integral_nonneg (onsager_pt ψ)
  rw [integral_add ((integrable_finsetSum _ IZ2).sub' ((integrable_finsetSum _ IL).const_mul 2)) (t.memLp.integrable_sq.const_mul _),
    integral_sub (integrable_finsetSum _ IZ2) ((integrable_finsetSum _ IL).const_mul 2), integral_const_mul, integral_const_mul,
    integral_finsetSum _ IZ2, integral_finsetSum _ IL] at p
  --> p : 0 ≤ ((∑ i, ∫ (a : Config 14), ∑ i_1, ZZ ψ i i_1 a) - 2 * ∑ i, ∫ (a : Config 14), LL ψ i a) + refs * ∫ (a : Config 14), ψ a ^ 2
  simp only [integral_finsetSum _ (IZ _)] at p
  --> p : 0 ≤ ((∑ x, ∑ i, ∫ (a : Config 14), ZZ ψ x i a) - …) + refs * ∫ (a : Config 14), ψ a ^ 2
  let o (i : Fin 14) := ∫ x, c1 uno (x i) * ψ x ^ 2
  have a (i j) : (∫ x, ZZ ψ i j x) + EE ψ i j + EE ψ j i + o i + o j ≤ (∫ x, kap b s (x i) (x j) * ψ x ^ 2) + (∫ x, kap b s (x j) (x i) * ψ x ^ 2) +
      if i = j then (∫ x, ZZ ψ i i x) + 2 * o i + 2 * EE ψ i i else 0 := by
    split_ifs with h
    --> h : i = j  ⊢ … ≤ … + (… + 2 * EE ψ i i)
    · subst h; simp [kap, frc]; /-> ⊢ (∫ (x : Config 14), ZZ ψ i i x) + EE ψ i i + EE ψ i i + o i + o i ≤ … + 2 * EE ψ i i -/ linarith
    --> h : ¬i = j
    --> ⊢ (∫ (x : Config 14), ZZ ψ i j x) + EE ψ i j + EE ψ j i + o i + o j ≤ ((∫ (x : Config 14), kap b s (x i) (x j) * ψ x ^ 2) + ∫ (x : Config 14), kap b s (x j) (x i) * ψ x ^ 2) + 0
    · simpa using pair_full hb hs H t h
  have e (i) : (∫ x, (c1 pn0 (x i) + Lin (x i)) * ψ x ^ 2) + ∫ x, c1 ps0 (x i) * Pr i ψ x ^ 2 = 13 * o i - (∫ x, ZZ ψ i i x) / 2 + ∫ x, LL ψ i x := by
    have I3 : Integrable fun x => c1 uno (x i) * ψ x ^ 2 := ic2 (fun a _ => uno a) i i r
    have I2 := (iw (weight_GK i i) r).div_const 2
    --> I2 : Integrable (fun x => (c2 Gaa (x i) (x i) + KL (x i) (x i)) * ψ x ^ 2 / 2) volume
    have I (f) := ic2 f i i (rapid_Pr r i)
    --> I : ∀ (f : ℕ → ℕ → ℝ), Integrable (fun x => c2 f (x i) (x i) * Pr i ψ x ^ 2) volume
    have e1 : ∫ x, (c1 pn0 (x i) + Lin (x i)) * ψ x ^ 2 = 13 * o i - (∫ x, (c2 Gaa (x i) (x i) + KL (x i) (x i)) * ψ x ^ 2) / 2 +
        ∫ x, (c2 la (x i) (x i) + Lin (x i)) * ψ x ^ 2 := by
      rw [← integral_const_mul, ← integral_div, ← integral_sub (I3.const_mul _) I2, ← integral_add ((I3.const_mul _).sub' I2) (L1 i)]
      --> ⊢ … = ∫ (a : Config 14), 13 * (c1 uno (a i) * ψ a ^ 2) - (c2 Gaa (a i) (a i) + KL (a i) (a i)) * ψ a ^ 2 / 2 + (c2 la (a i) (a i) + Lin (a i)) * ψ a ^ 2
      refine integral_congr_ae ((ae_particle ae_ok i).mono fun x o => ?_)
      --> a : ∀ (i j : Fin 14), … + o✝ i + o✝ j ≤ … + if i = j then (∫ (x : Config 14), ZZ ψ i i x) + 2 * o✝ i + 2 * EE ψ i i else 0
      --> x : Config 14;  o : ok ‖x i‖  ⊢ (fun x => …) x = (fun a => …) x
      simp only [c1, c2, KL, cs2, cs_self o.1, pn0, la]; ring
    have e2 : ∫ x, c1 ps0 (x i) * Pr i ψ x ^ 2 = (∫ x, c2 lb (x i) (x i) * Pr i ψ x ^ 2) - (∫ x, c2 Gba (x i) (x i) * Pr i ψ x ^ 2) -
        (∫ x, c2 Gbb (x i) (x i) * Pr i ψ x ^ 2) / 2 := by
      rw [← integral_div, ← integral_sub (I _) (I _), ← integral_sub ((I _).sub' (I _)) ((I _).div_const _)]
      --> ⊢ … = ∫ (a : Config 14), c2 lb (a i) (a i) * Pr i ψ a ^ 2 - c2 Gba (a i) (a i) * Pr i ψ a ^ 2 - c2 Gbb (a i) (a i) * Pr i ψ a ^ 2 / 2
      congr 1 with x; simp only [c1, c2, ps0, lb]; /-> x : Config 14  ⊢ (∑ k ∈ Finset.range rk0, fb (cell ‖x i‖) k * ref0 k - Gba (cell ‖x i‖) (cell ‖x i‖) - Gbb (cell ‖x i‖) (cell ‖x i‖) / 2) * Pr i ψ x ^ 2 = (∑ k ∈ Finset.range rk0, fb (cell ‖x i‖) k * ref0 k) * Pr i ψ x ^ 2 - Gba (cell ‖x i‖) (cell ‖x i‖) * Pr i ψ x ^ 2 - Gbb (cell ‖x i‖) (cell ‖x i‖) * Pr i ψ x ^ 2 / 2 -/ ring
    unfold LL
    --> ⊢ … = … + ∫ (x : Config 14), (c2 la (x i) (x i) + Lin (x i)) * ψ x ^ 2 + c2 lb (x i) (x i) * (Pr i ψ x * ψ x)
    rw [(int_ZZ r i i).2, integral_add (L1 i) (L2 i), proj_c2 _ _ _ r]; simp only [← sq]; /-> ⊢ … = 13 * o i - ((((∫ (x : Config 14), (c2 Gaa (x i) (x i) + KL (x i) (x i)) * ψ x ^ 2) + ∫ (x : Config 14), c2 Gba (x i) (x i) * Pr i ψ x ^ 2) + ∫ (x : Config 14), c2 Gba (x i) (x i) * Pr i ψ x ^ 2) + ∫ (x : Config 14), c2 Gbb (x i) (x i) * Pr i ψ x ^ 2) / 2 + ((∫ (a : Config 14), (c2 la (a i) (a i) + Lin (a i)) * ψ a ^ 2) + ∫ (x : Config 14), c2 lb (x i) (x i) * Pr i ψ x ^ 2) -/ linarith
  have := Finset.sum_le_sum (s := .univ) fun i _ => Finset.sum_le_sum (s := .univ) fun j _ => a i j
  --> this : ∑ i, ∑ i_1, ((∫ (x : Config 14), ZZ ψ i i_1 x) + EE ψ i i_1 + EE ψ i_1 i + o i + o i_1) ≤ ∑ i, ∑ i_1, (((∫ (x : Config 14), kap b s (x i) (x i_1) * ψ x ^ 2) + ∫ (x : Config 14), kap b s (x i_1) (x i) * ψ x ^ 2) + if i = i_1 then (∫ (x : Config 14), ZZ ψ i i x) + 2 * o i + 2 * EE ψ i i else 0)
  simp only [e, Finset.sum_erase_eq_sub (Finset.mem_univ _)]
  --> ⊢ ∑ x, (∑ j, EE ψ x j - EE ψ x x) + ∑ x, (13 * o x - (∫ (x_1 : Config 14), ZZ ψ x x x_1) / 2 + ∫ (x_1 : Config 14), LL ψ x x_1) ≤ …
  simp only [Finset.sum_add_distrib, Finset.sum_sub_distrib, Finset.sum_ite_eq, Finset.mem_univ, if_true, Finset.sum_const, Finset.card_univ, Fintype.card_fin,
    nsmul_eq_mul, ← Finset.mul_sum, ← Finset.sum_div] at this ⊢
  --> this : (∑ x, ∑ x_1, ∫ (x_2 : Config 14), ZZ ψ x x_1 x_2) + ∑ x, ∑ x_1, EE ψ x x_1 + ∑ x, ∑ x_1, EE ψ x_1 x + ↑14 * ∑ x, o x + ↑14 * ∑ x, o x ≤ ((∑ x, ∑ x_1, ∫ (x_2 : Config 14), kap b s (x_2 x) (x_2 x_1) * ψ x_2 ^ 2) + ∑ x, ∑ x_1, ∫ (x_2 : Config 14), kap b s (x_2 x_1) (x_2 x) * ψ x_2 ^ 2) + ((∑ x, ∫ (x_1 : Config 14), ZZ ψ x x x_1) + 2 * ∑ x, o x + 2 * ∑ i, EE ψ i i)
  --> ⊢ ∑ x, ∑ j, EE ψ x j - ∑ x, EE ψ x x + (13 * ∑ i, o i - (∑ i, ∫ (x : Config 14), ZZ ψ i i x) / 2 + ∑ x, ∫ (x_1 : Config 14), LL ψ x x_1) ≤ …
  rw [Finset.sum_comm (f := fun i j : Fin 14 => ∫ x, kap b s (x j) (x i) * ψ x ^ 2)] at this
  --> this : … ≤ (… + ∑ y, ∑ x, ∫ (x_1 : Config 14), kap b s (x_1 y) (x_1 x) * ψ x_1 ^ 2) + …
  push_cast at this; /-> this : … + 14 * ∑ x, o x + 14 * ∑ x, o x ≤ (… + ∑ x, ∑ x_1, ∫ (x_2 : Config 14), kap b s (x_2 x) (x_2 x_1) * ψ x_2 ^ 2) + … -/ linarith [Finset.sum_comm (s := .univ) (t := .univ) (f := EE ψ)]
end LB
end
end

-- Module NucN
def NucN.Facts : Prop :=
  (((Numerics.«yn» (0 : ℕ)) = (0 : ℝ)) ∧ (((Numerics.«yn» (Numerics.«mn»)) = (2 : ℝ)) ∧ (∀ «j» : ℕ, «j» < (Numerics.«mn») → (((0 : ℝ) ≤ (Numerics.«yn» «j»)) ∧ (((Numerics.«yn» «j») < (Numerics.«yn» («j» + (1 : ℕ)))) ∧ ((Numerics.«yn» («j» + (1 : ℕ))) ≤ (2 : ℝ))))))) ∧
  (∀ … (the rest restates the numerics in Lean)
section

end

-- Module Nuc
section
noncomputable section
namespace LB
open QM Filter Topology Numerics
variable {r ε w b t y : ℝ} {a j : ℕ}

theorem qlo_le {c m h : ℝ} (c1 : |c| ≤ 1) (m1 : |m| ≤ 1) (d : |c - m| ≤ h) (a0 a1 a2 a3 a4 : ℝ) :
    qlo a0 a1 a2 a3 a4 m h ≤ a0 + a1 * c + a2 * c ^ 2 + a3 * c ^ 3 + a4 * c ^ 4 := by
  have h0 := (abs_nonneg _).trans d
  --> h0 : 0 ≤ h
  have k (a : ℝ) (n : ℕ) : -(|a| * (h * n)) ≤ a * (c ^ n - m ^ n) := by
    apply neg_le_of_abs_le; rw [abs_mul]; gcongr
    --> ⊢ |c ^ n - m ^ n| ≤ h * ↑n
    refine (abs_pow_sub_pow_le ..).trans ((mul_le_of_le_one_right (by positivity) (pow_le_one₀ (by positivity) (max_le c1 m1))).trans (by gcongr))
  have k1 := k a1 1; have k2 := k a2 2; have k3 := k a3 3; have k4 := k a4 4
  --> k1 : -(|a1| * (h * ↑1)) ≤ a1 * (c ^ 1 - m ^ 1);  k2 : -(|a2| * (h * ↑2)) ≤ a2 * (c ^ 2 - m ^ 2)
  --> k3 : -(|a3| * (h * ↑3)) ≤ a3 * (c ^ 3 - m ^ 3);  k4 : -(|a4| * (h * ↑4)) ≤ a4 * (c ^ 4 - m ^ 4)
  unfold qlo; push_cast at *; /-> k2 : -(|a2| * (h * 2)) ≤ a2 * (c ^ 2 - m ^ 2);  k3 : -(|a3| * (h * 3)) ≤ a3 * (c ^ 3 - m ^ 3);  k4 : -(|a4| * (h * 4)) ≤ a4 * (c ^ 4 - m ^ 4);  k1 : -(|a1| * (h * 1)) ≤ a1 * (c ^ 1 - m ^ 1)  ⊢ a0 + m * (a1 + m * (a2 + m * (a3 + m * a4))) - (|a1| + 2 * |a2| + 3 * |a3| + 4 * |a4|) * h ≤ … -/ linarith

theorem ycell (N : NucN.Facts) (y0 : 0 ≤ y) (y2 : y ≤ 2) : ∃ j < mn, 0 ≤ yn j ∧ yn j ≤ y ∧ y ≤ yn (j + 1) ∧ yn (j + 1) ≤ 2 ∧
    ∀ a0 a1 a2 a3 a4, qlo a0 a1 a2 a3 a4 (cm j) (hn j) ≤ a0 + a1 * (1 - y) + a2 * (1 - y) ^ 2 + a3 * (1 - y) ^ 3 + a4 * (1 - y) ^ 4 := by
  obtain ⟨e0, e2, h⟩ := N.1
  --> e0 : yn 0 = 0;  e2 : yn mn = 2;  h : ∀ j < mn, 0 ≤ yn j ∧ yn j < yn (j + 1) ∧ yn (j + 1) ≤ 2
  obtain ⟨j, hj, l, u⟩ := exists_mesh_cell (m := mn) (x := y) yn (Nat.pos_of_ne_zero fun z => by rw [z] at e2; linarith) (by rw [e0, e2]; /-> ⊢ y ∈ Set.Icc 0 2 -/ exact ⟨y0, y2⟩)
  --> j : ℕ;  hj : j < mn;  l : yn j ≤ y;  u : y ≤ yn (j + 1)
  obtain ⟨p, -, q⟩ := h j hj
  --> p : 0 ≤ yn j;  q : yn (j + 1) ≤ 2
  refine ⟨j, hj, p, l, u, q, qlo_le ?_ ?_ ?_⟩ <;> simp only [abs_le, cm, hn] <;> constructor <;> linarith

def uu (r t y : ℝ) : ℝ := (r - t) ^ 2 + 2 * r * t * y
def kk (w b r t y : ℝ) : ℝ := (w + b / 2) / √(uu r t y) - b / 2 * (t ^ 2 - r ^ 2) / √(uu r t y) ^ 3
structure In (a : ℕ) (r w b : ℝ) : Prop where
  g0 : 0 < gr a
  lo : gr a ≤ r
  hi : r ≤ gr (a + 1)
  A : w + b / 2 ≤ Ahi a
  b0 : 0 ≤ blo a
  bl : blo a ≤ b
  f : r * b ≤ fhi a

theorem In.gap (I : In a r w b) : max 0 (max (gr a - t) (t - gr (a + 1))) ^ 2 ≤ (r - t) ^ 2 := by
  have := I.lo; have := I.hi; rw [sq_le_sq]; /-> this✝ : gr a ≤ r;  this : r ≤ gr (a + 1)  ⊢ |max 0 (max (gr a - t) (t - gr (a + 1)))| ≤ |r - t| -/ grind
theorem In.ulo (I : In a r w b) (t0 : 0 < t) {y0 : ℝ} (p : 0 ≤ y0) (l : y0 ≤ y) : ulo a t y0 ≤ uu r t y := by
  have := I.lo; have := I.g0.trans_le I.lo
  --> this✝ : gr a ≤ r;  this : 0 < r
  exact add_le_add I.gap (by gcongr)
theorem In.uhi (I : In a r w b) (t0 : 0 < t) {y1 : ℝ} (p : 0 ≤ y) (l : y ≤ y1) : uu r t y ≤ uhi a t y1 := by
  have := I.lo; have := I.hi; have := (I.g0.trans_le I.lo).trans_le I.hi
  --> this✝¹ : gr a ≤ r;  this✝ : r ≤ gr (a + 1);  this : 0 < gr (a + 1)
  exact add_le_add (by rw [sq_le_sq]; grind) (by gcongr)
theorem In.ulo_pos (I : In a r w b) (h : gr (a + 1) < t) (p : 0 ≤ y) : 0 < Numerics.ulo a t y := by
  have := I.g0; have : 0 < t := by linarith [I.lo, I.hi]
  have := sub_pos.2 h; unfold Numerics.ulo; /-> this : 0 < t - gr (a + 1)  ⊢ 0 < max 0 (max (gr a - t) (t - gr (a + 1))) ^ 2 + 2 * gr a * t * y -/ positivity
theorem In.nlow (I : In a r w b) (t0 : 0 < t) {y0 y1 N x : ℝ} (p : 0 ≤ y0) (l : y0 ≤ y) (u : y ≤ y1) (u0 : 0 < uu r t y)
    (hN : 0 < Numerics.ulo a t y0 ∨ 0 ≤ N) (hf : gr (a + 1) ≤ t ∨ fhi a = 0) (hx : N ≤ x - Ahi a) :
    nlow a t y0 y1 N ≤ x / √(uu r t y) - kk w b r t y := by
  have a1 := I.ulo t0 p l; have a2 := I.uhi t0 (p.trans l) u
  --> a1 : Numerics.ulo a t y0 ≤ uu r t y;  a2 : uu r t y ≤ Numerics.uhi a t y1
  obtain ⟨g0, lo, hi, A, b0, bl, f⟩ := I
  --> g0 : 0 < gr a;  lo : gr a ≤ r;  hi : r ≤ gr (a + 1);  A : w + b / 2 ≤ Ahi a;  b0 : 0 ≤ blo a
  --> bl : blo a ≤ b;  f : r * b ≤ fhi a
  have r0 := g0.trans_le lo; have b1 := b0.trans bl
  --> r0 : 0 < r;  b1 : 0 ≤ b
  rw [kk, ← sub_add, ← sub_div]
  --> ⊢ Numerics.nlow a t y0 y1 N ≤ (x - (w + b / 2)) / √(uu r t y) + b / 2 * (t ^ 2 - r ^ 2) / √(uu r t y) ^ 3
  refine add_le_add (le_trans (b := N / √(uu r t y)) ?_ (by gcongr; linarith)) ?_
  --> ⊢ (if 0 ≤ N then N / √(Numerics.uhi a t y1) else N / √(Numerics.ulo a t y0)) ≤ N / √(uu r t y)
  · split_ifs with h
    --> h : 0 ≤ N  ⊢ N / √(Numerics.uhi a t y1) ≤ N / √(uu r t y)
    · gcongr
    --> h : ¬0 ≤ N  ⊢ N / √(Numerics.ulo a t y0) ≤ N / √(uu r t y)
    · have := hN.resolve_right h
      --> this : 0 < Numerics.ulo a t y0
      rw [← neg_le_neg_iff, ← neg_div, ← neg_div]; gcongr; /-> ⊢ 0 ≤ -N -/ linarith
  --> ⊢ blo a / 2 * (t ^ 2 - gr (a + 1) ^ 2) / √(Numerics.uhi a t y1) ^ 3 ≤ b / 2 * (t ^ 2 - r ^ 2) / √(uu r t y) ^ 3
  · rcases hf with h | h
    --> h : gr (a + 1) ≤ t
    · have : 0 ≤ t ^ 2 - gr (a + 1) ^ 2 := by nlinarith
      have : 0 ≤ t ^ 2 - r ^ 2 := by nlinarith
      gcongr
    --> h : fhi a = 0
    · have z : b = 0 := by nlinarith
      simp [z, le_antisymm (z ▸ bl) b0]
theorem In.nlow' (I : In a r w b) (h : gr (a + 1) < t) {y0 y1 : ℝ} (p : 0 ≤ y0) (l : y0 ≤ y) (u : y ≤ y1) :
    Numerics.nlow a t y0 y1 (-Ahi a) ≤ -kk w b r t y := by
  have t0 : 0 < t := by linarith [I.lo, I.hi, I.g0]
  simpa using I.nlow (x := 0) t0 p l u ((I.ulo_pos h p).trans_le (I.ulo t0 p l)) (.inl (I.ulo_pos h p)) (.inl h.le) le_rfl

def pp (a : ℕ) (c : ℝ) : ℝ := pc a 0 + pc a 1 * c + pc a 2 * c ^ 2 + pc a 3 * c ^ 3
def PP (a : ℕ) (r y : ℝ) : ℝ := pp a (1 - y) - gam a / √(uu r tH y)
def PP' (a : ℕ) (r y : ℝ) : ℝ := pc a 1 + 2 * pc a 2 * (1 - y) + 3 * pc a 3 * (1 - y) ^ 2 - gam a * r * tH / √(uu r tH y) ^ 3
theorem tH_pos : 0 < tH := mul_pos (by norm_num) s3_pos
theorem tM_pos : 0 < tM := by unfold tM; /-> ⊢ 0 < √27.513809 -/ positivity

theorem exists_field (a : ℕ) (r0 : 0 < r) (h : r ≠ tH) : ∃ p : ℝ → ℝ, ContDiff ℝ (⊤ : ℕ∞) p ∧ ∀ c < 1, p c = PP a r (1 - c) ∧ deriv p c = PP' a r (1 - c) := by
  have d0 : 0 < (r - tH) ^ 2 := by have := sub_ne_zero.2 h; /-> this : r - tH ≠ 0 -/ positivity
  have t0 := tH_pos
  --> t0 : 0 < tH
  let q (D : ℝ) := D + (D ^ 2 + 1) * Real.smoothTransition (1 - D / (r - tH) ^ 2)
  have q0 (D) : 0 < q D := by
    rcases lt_or_ge 0 D with l | l
    --> l : 0 < D
    · exact add_pos_of_pos_of_nonneg l (mul_nonneg (by positivity) (Real.smoothTransition.nonneg _))
    --> l : D ≤ 0
    · simp only [q]; rw [Real.smoothTransition.one_of_one_le (by linarith [div_nonpos_of_nonpos_of_nonneg l d0.le])]; /-> ⊢ 0 < D + (D ^ 2 + 1) * 1 -/ nlinarith [sq_nonneg (D + 1 / 2)]
  have sq' : ContDiff ℝ (⊤ : ℕ∞) fun c => q (uu r tH (1 - c)) := by unfold q uu; /-> ⊢ ContDiff ℝ ↑⊤ fun c => (r - tH) ^ 2 + 2 * r * tH * (1 - c) + (((r - tH) ^ 2 + 2 * r * tH * (1 - c)) ^ 2 + 1) * (1 - ((r - tH) ^ 2 + 2 * r * tH * (1 - c)) / (r - tH) ^ 2).smoothTransition -/ fun_prop
  refine ⟨fun c => pp a c - gam a / √(q (uu r tH (1 - c))), ContDiff.sub (by unfold pp; /-> ⊢ ContDiff ℝ ↑⊤ fun c => pc a 0 + pc a 1 * c + pc a 2 * c ^ 2 + pc a 3 * c ^ 3 -/ fun_prop)
    (contDiff_const.div (sq'.sqrt fun _ => (q0 _).ne') fun _ => (Real.sqrt_pos.2 (q0 _)).ne'), fun c hc => ?_⟩
  --> c : ℝ;  hc : c < 1
  --> ⊢ (fun c => pp a c - gam a / √(q (uu r tH (1 - c)))) c = PP a r (1 - c) ∧ deriv (fun c => pp a c - gam a / √(q (uu r tH (1 - c)))) c = PP' a r (1 - c)
  have e : (fun c => pp a c - gam a / √(q (uu r tH (1 - c)))) =ᶠ[𝓝 c] fun c => pp a c - gam a / √(uu r tH (1 - c)) := by
    filter_upwards [gt_mem_nhds hc] with c hc
    --> hc✝ : c✝ < 1  ⊢ pp a c - gam a / √(q (uu r tH (1 - c))) = pp a c - gam a / √(uu r tH (1 - c))
    have := sub_pos.2 hc
    --> this : 0 < 1 - c
    simp only [q]; rw [Real.smoothTransition.zero_of_nonpos, mul_zero, add_zero]
    --> ⊢ 1 - uu r tH (1 - c) / (r - tH) ^ 2 ≤ 0
    exact sub_nonpos.2 ((one_le_div d0).2 (le_add_of_nonneg_right (by positivity)))
  have u0 : 0 < uu r tH (1 - c) := by have := sub_pos.2 hc; unfold uu; /-> this : 0 < 1 - c  ⊢ 0 < (r - tH) ^ 2 + 2 * r * tH * (1 - c) -/ positivity
  have du : HasDerivAt (fun c => uu r tH (1 - c)) _ c := (((hasDerivAt_id' c).const_sub 1).const_mul _).const_add _
  --> du : HasDerivAt (fun c => uu r tH (1 - c)) (2 * r * tH * -1) c
  have dp : HasDerivAt (pp a) _ c := ((((hasDerivAt_id' c).const_mul _).const_add _).fun_add ((hasDerivAt_pow 2 c).const_mul _)).fun_add ((hasDerivAt_pow 3 c).const_mul _)
  --> dp : HasDerivAt (pp a) (pc a 1 * 1 + pc a 2 * (↑2 * c ^ (2 - 1)) + pc a 3 * (↑3 * c ^ (3 - 1))) c
  refine ⟨e.eq_of_nhds.trans (by simp [PP]), ?_⟩
  --> ⊢ deriv (fun c => pp a c - gam a / √(q (uu r tH (1 - c)))) c = PP' a r (1 - c)
  rw [e.deriv_eq, (dp.fun_sub ((hasDerivAt_const c (gam a)).fun_div (du.sqrt u0.ne') (by positivity))).deriv, PP']; push_cast; /-> ⊢ pc a 1 * 1 + pc a 2 * (2 * c ^ 1) + pc a 3 * (3 * c ^ 2) - (0 * √(uu r tH (1 - c)) - gam a * (2 * r * tH * -1 / (2 * √(uu r tH (1 - c))))) / √(uu r tH (1 - c)) ^ 2 = pc a 1 + 2 * pc a 2 * (1 - (1 - c)) + 3 * pc a 3 * (1 - (1 - c)) ^ 2 - gam a * r * tH / √(uu r tH (1 - c)) ^ 3 -/ ring

theorem ncell_le (I : In a r w b) (T0 : 0 ≤ Tb a) (γ0 : 0 ≤ gam a) (hC : gr (a + 1) < tC) (hf : gr (a + 1) ≤ tH ∨ fhi a = 0)
    (hN : 0 < ulo a tH (yn j) ∨ 0 ≤ NH a j) (p : 0 ≤ yn j) (l : yn j < y) (u : y ≤ yn (j + 1)) (u2 : yn (j + 1) ≤ 2) :
    ncell a j ≤ Tb a * bart (PP a r y) (PP' a r y) (1 - y) + dp1 a * (1 - y) + dp2 a * leg2 (1 - y) - v0 a - 6 * kk w b r tC (2 - y) - kk w b r tH y +
      (3 * al a 0 + 5.527201 * al a 2 - 8.455 * s3 * al a 1 * (1 - y) + 65.959824 * al a 2 * (1 - y) ^ 2) := by
  have t0 := tH_pos; have y0 := p.trans_lt l; have y1 := y0.trans_le u; have g0 := I.g0; have r0 := g0.trans_le I.lo
  --> t0 : 0 < tH;  y0 : 0 < y;  y1 : 0 < yn (j + 1);  g0 : 0 < gr a;  r0 : 0 < r
  have hi := I.hi
  --> hi : r ≤ gr (a + 1)
  have u0 : 0 < uu r tH y := by unfold uu; /-> ⊢ 0 < (r - tH) ^ 2 + 2 * r * tH * y -/ positivity
  have Q := qlo_le (c := 1 - y) (m := cm j) (h := hn j) (by rw [abs_le]; /-> ⊢ -1 ≤ 1 - y ∧ 1 - y ≤ 1 -/ constructor <;> linarith)
    (by rw [abs_le, cm]; constructor <;> linarith) (by rw [abs_le, cm, hn]; /-> ⊢ -((yn (j + 1) - yn j) / 2) ≤ 1 - y - (1 - (yn j + yn (j + 1)) / 2) ∧ 1 - y - (1 - (yn j + yn (j + 1)) / 2) ≤ (yn (j + 1) - yn j) / 2 -/ constructor <;> linarith)
  --> Q : ∀ (a0 a1 a2 a3 a4 : ℝ), qlo a0 a1 a2 a3 a4 (cm j) (hn j) ≤ a0 + a1 * (1 - y) + a2 * (1 - y) ^ 2 + a3 * (1 - y) ^ 3 + a4 * (1 - y) ^ 4
  have y2 : 0 ≤ 2 - y := by linarith
  have h0 : 0 ≤ (2 - y) * (y / uu r tH y) := by positivity
  have h1 : (2 - y) * (y / uu r tH y) ≤ hhi a j := by
    refine mul_le_mul (by linarith) ?_ (by positivity) (by linarith)
    --> ⊢ y / uu r tH y ≤ yn (j + 1) / ulo a tH (yn (j + 1))
    rw [div_le_div_iff₀ u0 (by unfold ulo; /-> ⊢ 0 < max 0 (max (gr a - tH) (tH - gr (a + 1))) ^ 2 + 2 * gr a * tH * yn (j + 1) -/ positivity)]
    --> ⊢ y * ulo a tH (yn (j + 1)) ≤ yn (j + 1) * uu r tH y
    refine le_trans ?_ (mul_le_mul_of_nonneg_left (I.ulo t0 y0.le le_rfl) y1.le)
    --> ⊢ y * ulo a tH (yn (j + 1)) ≤ yn (j + 1) * ulo a tH y
    unfold ulo; /-> ⊢ y * (max 0 (max (gr a - tH) (tH - gr (a + 1))) ^ 2 + 2 * gr a * tH * yn (j + 1)) ≤ yn (j + 1) * (max 0 (max (gr a - tH) (tH - gr (a + 1))) ^ 2 + 2 * gr a * tH * y) -/ linarith [mul_le_mul_of_nonneg_right u (sq_nonneg (max 0 (max (gr a - tH) (tH - gr (a + 1)))))]
  have h2 := h0.trans h1
  --> h2 : 0 ≤ hhi a j
  have nC := I.nlow' hC (y := 2 - y) (y0 := 2 - yn (j + 1)) (y1 := 2 - yn j) (by linarith) (by linarith) (by linarith)
  --> nC : nlow a tC (2 - yn (j + 1)) (2 - yn j) (-Ahi a) ≤ -kk w b r tC (2 - y)
  have nH := I.nlow t0 p l.le u u0 hN hf (x := Tb a * gam a * (2 * (1 - y) - (2 - y) * (y / uu r tH y) * r * tH)) (by unfold NH; /-> ⊢ Tb a * gam a * (2 * (1 - yn (j + 1)) - hhi a j * gr (a + 1) * tH) - Ahi a ≤ Tb a * gam a * (2 * (1 - y) - (2 - y) * (y / uu r tH y) * r * tH) - Ahi a -/ gcongr)
  --> nH : nlow a tH (yn j) (yn (j + 1)) (NH a j) ≤ Tb a * gam a * (2 * (1 - y) - (2 - y) * (y / uu r tH y) * r * tH) / √(uu r tH y) - kk w b r tH y
  have d1 := Real.sqrt_le_sqrt (I.ulo t0 p l.le); have d2 := Real.sqrt_le_sqrt (I.uhi t0 y0.le u)
  --> d1 : √(ulo a tH (yn j)) ≤ √(uu r tH y);  d2 : √(uu r tH y) ≤ √(uhi a tH (yn (j + 1)))
  have e := Real.sq_sqrt u0.le; have d0 := Real.sqrt_pos.2 u0
  --> e : √(uu r tH y) ^ 2 = uu r tH y;  d0 : 0 < √(uu r tH y)
  have pe : |pp a (1 - y) - (pc a 0 + cm j * (pc a 1 + cm j * (pc a 2 + cm j * pc a 3)))| ≤ (|pc a 1| + 2 * |pc a 2| + 3 * |pc a 3|) * hn j := by
    have q1 := Q (pc a 0) (pc a 1) (pc a 2) (pc a 3) 0; have q2 := Q (-pc a 0) (-pc a 1) (-pc a 2) (-pc a 3) 0
    --> q1 : qlo (pc a 0) (pc a 1) (pc a 2) (pc a 3) 0 (cm j) (hn j) ≤ pc a 0 + pc a 1 * (1 - y) + pc a 2 * (1 - y) ^ 2 + pc a 3 * (1 - y) ^ 3 + 0 * (1 - y) ^ 4
    --> q2 : qlo (-pc a 0) (-pc a 1) (-pc a 2) (-pc a 3) 0 (cm j) (hn j) ≤ -pc a 0 + -pc a 1 * (1 - y) + -pc a 2 * (1 - y) ^ 2 + -pc a 3 * (1 - y) ^ 3 + 0 * (1 - y) ^ 4
    simp only [qlo, abs_neg, abs_zero] at q1 q2
    --> q1 : pc a 0 + cm j * (pc a 1 + cm j * (pc a 2 + cm j * (pc a 3 + cm j * 0))) - (|pc a 1| + 2 * |pc a 2| + 3 * |pc a 3| + 4 * 0) * hn j ≤ …
    --> q2 : -pc a 0 + cm j * (-pc a 1 + cm j * (-pc a 2 + cm j * (-pc a 3 + cm j * 0))) - (|pc a 1| + 2 * |pc a 2| + 3 * |pc a 3| + 4 * 0) * hn j ≤ …
    rw [abs_le, pp]; /-> ⊢ -(… * hn j) ≤ pc a 0 + pc a 1 * (1 - y) + pc a 2 * (1 - y) ^ 2 + pc a 3 * (1 - y) ^ 3 - (pc a 0 + cm j * (pc a 1 + cm j * (pc a 2 + cm j * pc a 3))) ∧ pc a 0 + pc a 1 * (1 - y) + pc a 2 * (1 - y) ^ 2 + pc a 3 * (1 - y) ^ 3 - (pc a 0 + cm j * (pc a 1 + cm j * (pc a 2 + cm j * pc a 3))) ≤ (|pc a 1| + 2 * |pc a 2| + 3 * |pc a 3|) * hn j -/ constructor <;> linarith only [q1, q2]
  unfold ncell PP PP'
  generalize √(uu r tH y) = d at *
  --> d : ℝ;  nH : … ≤ … / d - kk w b r tH y;  d1 : √(ulo a tH (yn j)) ≤ d
  --> d2 : d ≤ √(uhi a tH (yn (j + 1)));  e : d ^ 2 = uu r tH y;  d0 : 0 < d  ⊢ (long)
  generalize pc a 0 + cm j * (pc a 1 + cm j * (pc a 2 + cm j * pc a 3)) = pm at *
  --> pm : ℝ;  pe : |pp a (1 - y) - pm| ≤ (|pc a 1| + 2 * |pc a 2| + 3 * |pc a 3|) * hn j  ⊢ (long)
  generalize (|pc a 1| + 2 * |pc a 2| + 3 * |pc a 3|) * hn j = er at *
  --> er : ℝ;  pe : |pp a (1 - y) - pm| ≤ er  ⊢ (long)
  generalize √(ulo a tH (yn j)) = dl at *; generalize √(uhi a tH (yn (j + 1))) = dh at *
  --> dl : ℝ;  d1 : dl ≤ d;  dh : ℝ;  d2 : d ≤ dh  ⊢ (long)
  have p2 : |pp a (1 - y) * d - gam a| ≤ perr pm er (gam a) dl dh := by
    rw [show pp a (1 - y) * d - gam a = (pm * dh - gam a) + (pp a (1 - y) - pm) * d + pm * (d - dh) by ring]
    --> ⊢ |pm * dh - gam a + (pp a (1 - y) - pm) * d + pm * (d - dh)| ≤ perr pm er (gam a) dl dh
    refine (abs_add_three _ _ _).trans ?_
    --> ⊢ |pm * dh - gam a| + |(pp a (1 - y) - pm) * d| + |pm * (d - dh)| ≤ perr pm er (gam a) dl dh
    have := (abs_nonneg _).trans pe
    --> this : 0 ≤ er
    rw [abs_mul, abs_mul, abs_of_pos d0, abs_sub_comm d, abs_of_nonneg (sub_nonneg.2 d2), perr]; /-> ⊢ |pm * dh - gam a| + |pp a (1 - y) - pm| * d + |pm| * (dh - d) ≤ |pm * dh - gam a| + er * dh + |pm| * (dh - dl) -/ gcongr
  have p3 := mul_le_mul (mul_le_mul_of_nonneg_left h1 T0) (pow_le_pow_left₀ (abs_nonneg _) p2 2) (by positivity) (by positivity)
  --> p3 : Tb a * ((2 - y) * (y / uu r tH y)) * |pp a (1 - y) * d - gam a| ^ 2 ≤ Tb a * hhi a j * perr pm er (gam a) dl dh ^ 2
  --> ⊢ (long)
  refine (sub_le_sub (add_le_add (add_le_add (Q _ _ _ _ _) (mul_le_mul_of_nonneg_left nC (by norm_num))) nH) p3).trans (le_of_eq ?_)
  rw [sq_abs, ← e]; simp only [bart, leg2, pp]; norm_num; field_simp; ring

def L0 : List (ℝ × Space) := [(6, !₂[2.32, 2.32, 2.32]), (3, 0), (1, !₂[3.602, 1.251, 3.602]),
   (1, !₂[-1.9, -1.9, -1.9]), (1, !₂[1.251, 3.602, 3.602]), (1, !₂[3.602, 3.602, 1.251])]
def spk (ε r : ℝ) : ℝ := (if cell r = 0 then 2 * Real.pi * Fv 1 else 0) * spike ε r
def UU (ε : ℝ) (l : ℕ) (r : ℝ) : ℝ := (if cell r = 0 then -4 else 0) + r ^ 2 * ((if cell r = 0 then 0 else Uc l (cell r)) - spk ε r)
def VP (ε : ℝ) (y : Space) : ℝ := c1 pn y + Lin y - ext (bb ε) (ss ε) L0 y - spk ε ‖y‖

theorem Lin_ray {ω : Space} (r0 : 0 < r) (h : ‖ω‖ = 1) : Lin (r • ω) = dp1 (cell r) * inner ℝ axis ω + dp2 (cell r) * leg2 (inner ℝ axis ω) := by
  have : dir axis = axis := by simp [dir, norm_axis]
  simp only [Lin, c1, cs2, cs, norm_ray r0.le h, dir_ray r0 h, this, real_inner_self_eq_norm_sq, h, norm_axis, leg2, real_inner_comm axis ω]; /-> ⊢ dp1 (cell r) * inner ℝ axis ω + dp2 (cell r) * ((3 * inner ℝ axis ω ^ 2 - 1 ^ 2 * 1 ^ 2) / 2) = dp1 (cell r) * inner ℝ axis ω + dp2 (cell r) * ((3 * inner ℝ axis ω ^ 2 - 1) / 2) -/ ring
theorem kap_ray (b s : ℝ → ℝ) {ω z : Space} (r0 : 0 < r) (h : ‖ω‖ = 1) (t0 : 0 < t) (e : ‖z‖ ^ 2 = t ^ 2) (i : inner ℝ z ω = t * (1 - y)) :
    kap b s (r • ω) z = kk (ww b s r) (b r) r t y := by
  obtain rfl := (sq_eq_sq₀ (norm_nonneg _) t0.le).1 e
  --> t0 : 0 < ‖z‖;  e : ‖z‖ ^ 2 = ‖z‖ ^ 2;  i : inner ℝ z ω = ‖z‖ * (1 - y)
  --> ⊢ kap b s (r • ω) z = kk (ww b s r) (b r) r ‖z‖ y
  rw [kap_eq, dist_ray r0 h t0, norm_ray r0.le h, dir, real_inner_smul_left, i, inv_mul_cancel_left₀ t0.ne', sub_sub_cancel]; /-> ⊢ (ww b s r + b r / 2) / √((r - ‖z‖) ^ 2 + 2 * r * ‖z‖ * y) - b r / 2 * (‖z‖ ^ 2 - r ^ 2) / √((r - ‖z‖) ^ 2 + 2 * r * ‖z‖ * y) ^ 3 = kk (ww b s r) (b r) r ‖z‖ y -/ rfl
theorem kap_zero (b s : ℝ → ℝ) {ω : Space} (r0 : 0 < r) (h : ‖ω‖ = 1) : kap b s (r • ω) 0 = (ww b s r + b r) / r := by
  rw [kap_eq, sub_zero, norm_ray r0.le h, norm_zero]; field_simp; /-> ⊢ (ww b s r * 2 + b r) * r ^ 2 - b r * (0 ^ 2 - r ^ 2) = 2 * r ^ 2 * (ww b s r + b r) -/ ring

variable (B : Base.Facts) (N : NucN.Facts) (e0 : 0 < ε) (e1 : ε ≤ gr 1 ^ 2) (o : ok r) {f : Space → ℝ}
include B N e0 e1 o

theorem sphere_mid (a1 : 1 ≤ cell r) (a2 : cell r ≤ n1) (ne : r ≠ tH) (hf : ContDiff ℝ (⊤ : ℕ∞) f) (J : Integrable (fun ω => VP ε (r • ω) * f ω ^ 2) nu) :
    vs (cell r) * (∫ ω, f ω ∂nu) ^ 2 + (pn (cell r) + v0 (cell r) - 3 * whi (cell r) / gr (cell r) - 3 * fhi (cell r) / gr (cell r) ^ 2) * (∫ ω, f ω ^ 2 ∂nu) ≤
      (∫ ω, VP ε (r • ω) * f ω ^ 2 ∂nu) + Tb (cell r) * ∫ ω, ang f ω ∂nu := by
  have r0 := o.1; have n := B.1.2.1; have g0 := gr_pos B a1 (by omega); have lo := cell_lo B r0
  --> r0 : 0 < r;  n : n1 < nc;  g0 : 0 < gr (cell r);  lo : gr (cell r) < r
  obtain ⟨w1, b1, f1⟩ := bounds B e0 e1 o
  --> w1 : wlo (cell r) ≤ ww (bb ε) (ss ε) r;  b1 : blo (cell r) ≤ bb ε r;  f1 : r * bb ε r ≤ fhi (cell r)
  have w2 := (bounds_out (ε := ε) B o a1).2
  --> w2 : ww (bb ε) (ss ε) r ≤ whi (cell r)
  have b0 := blo_nonneg B (cell_le r); have b2 := b0.trans b1; have w0 := ((wlo_nonneg B (cell_le r)).trans w1).trans w2
  --> b0 : 0 ≤ blo (cell r);  b2 : 0 ≤ bb ε r;  w0 : 0 ≤ whi (cell r)
  have b3 : bb ε r ≤ fhi (cell r) / gr (cell r) := by rw [le_div_iff₀' g0]; /-> ⊢ gr (cell r) * bb ε r ≤ fhi (cell r) -/ exact le_trans (by gcongr) f1
  have I : In (cell r) r (ww (bb ε) (ss ε) r) (bb ε r) := ⟨g0, lo.le, cell_hi (by omega), by unfold Ahi; linarith, b0, b1, f1⟩
  obtain ⟨vs0, T0, γ0, -, hC, hM, hH, hj, hs⟩ := (N.2.2.2.1 (cell r) (by omega)).resolve_left (by omega)
  --> vs0 : 0 ≤ vs (cell r);  T0 : 0 ≤ Tb (cell r);  γ0 : 0 ≤ gam (cell r);  hC : gr (cell r + 1) < tC
  --> hM : gr (cell r + 1) < tM;  hH : gr (cell r + 1) ≤ tH ∨ fhi (cell r) = 0
  --> hj : ∀ j < mn, (0 < ulo (cell r) tH (yn j) ∨ 0 ≤ NH (cell r) j) ∧ 0 ≤ qlo (-al (cell r) 0) (-al (cell r) 1 * tM) (-al (cell r) 2 * tM ^ 2) 0 0 (cm j) (hn j) + nlow (cell r) tM (yn j) (yn (j + 1)) (-Ahi (cell r))
  --> hs : ∑ j ∈ Finset.range mn, trap1 (yn (j + 1) - yn j) (vs (cell r)) (ncell (cell r) j) ≤ 4
  have H := hm_trap vs0 N.1.1 N.1.2.1 (fun j h => ⟨(N.1.2.2 j h).1, (N.1.2.2 j h).2.1⟩) (p := ncell (cell r)) (q := ncell (cell r)) hs
    (m := fun y => Tb (cell r) * bart (PP (cell r) r y) (PP' (cell r) r y) (1 - y) + dp1 (cell r) * (1 - y) + dp2 (cell r) * leg2 (1 - y) - v0 (cell r) -
      6 * kk (ww (bb ε) (ss ε) r) (bb ε r) r tC (2 - y) - kk (ww (bb ε) (ss ε) r) (bb ε r) r tH y +
      (3 * al (cell r) 0 + 5.527201 * al (cell r) 2 - 8.455 * s3 * al (cell r) 1 * (1 - y) + 65.959824 * al (cell r) 2 * (1 - y) ^ 2)) fun j h t t0 t1 => by
      --> j : ℕ;  h : j < mn;  t : ℝ;  t0 : 0 < t;  t1 : t ≤ 1  ⊢ (long)
      obtain ⟨x, y, z⟩ := N.1.2.2 j h
      --> x : 0 ≤ yn j;  y : yn j < yn (j + 1);  z : yn (j + 1) ≤ 2  ⊢ (long)
      exact le_trans (by linarith) (ncell_le I T0 γ0 hC hH (hj j h).1 x (by linarith [mul_lt_mul_of_pos_left y t0])
        (by linarith [mul_le_mul_of_nonneg_left y.le (sub_nonneg.2 t1)]) z)
  --> H : HM (vs (cell r)) 2 2 fun y => Tb (cell r) * bart (PP (cell r) r y) (PP' (cell r) r y) (1 - y) + dp1 (cell r) * (1 - y) + dp2 (cell r) * leg2 (1 - y) - v0 (cell r) - 6 * kk (ww (bb ε) (ss ε) r) (bb ε r) r tC (2 - y) - kk (ww (bb ε) (ss ε) r) (bb ε r) r tH y + (3 * al (cell r) 0 + 5.527201 * al (cell r) 2 - 8.455 * s3 * al (cell r) 1 * (1 - y) + 65.959824 * al (cell r) 2 * (1 - y) ^ 2)
  obtain ⟨p, sp, hp⟩ := exists_field (cell r) r0 ne
  --> p : ℝ → ℝ;  sp : ContDiff ℝ (↑⊤) p
  --> hp : ∀ c < 1, p c = PP (cell r) r (1 - c) ∧ deriv p c = PP' (cell r) r (1 - c)
  have c1' := sp.continuous_deriv (by simp); have c4 := sp.continuous; have c5 := hf.continuous
  --> c1' : Continuous (deriv p);  c4 : Continuous p;  c5 : Continuous f
  have J1 : Integrable (fun ω => bart (p (inner ℝ axis ω)) (deriv p (inner ℝ axis ω)) (inner ℝ axis ω) * f ω ^ 2) nu := nu_int (by unfold bart; /-> ⊢ Continuous fun ω => ((1 - inner ℝ axis ω ^ 2) * deriv p (inner ℝ axis ω) - 2 * inner ℝ axis ω * p (inner ℝ axis ω) - (1 - inner ℝ axis ω ^ 2) * p (inner ℝ axis ω) ^ 2) * f ω ^ 2 -/ fun_prop)
  have J2 := (nu_int (f := fun ω => f ω ^ 2) (by fun_prop)).const_mul (pn (cell r) + v0 (cell r) - 3 * whi (cell r) / gr (cell r) - 3 * fhi (cell r) / gr (cell r) ^ 2)
  --> J2 : Integrable (fun x => (pn (cell r) + v0 (cell r) - 3 * whi (cell r) / gr (cell r) - 3 * fhi (cell r) / gr (cell r) ^ 2) * f x ^ 2) nu
  have := H.le vs0 norm_axis (nu_int c5) ((J.fun_add (J1.const_mul (Tb (cell r)))).sub' J2) ?_
  --> this : vs (cell r) * (∫ (ω : Space), f ω ∂nu) ^ 2 ≤ ∫ (ω : Space), VP ε (r • ω) * f ω ^ 2 + Tb (cell r) * (bart (p (inner ℝ axis ω)) (deriv p (inner ℝ axis ω)) (inner ℝ axis ω) * f ω ^ 2) - (pn (cell r) + v0 (cell r) - 3 * whi (cell r) / gr (cell r) - 3 * fhi (cell r) / gr (cell r) ^ 2) * f ω ^ 2 ∂nu
  · rw [integral_sub (J.fun_add (J1.const_mul _)) J2, integral_add J (J1.const_mul _), integral_const_mul, integral_const_mul] at this
    --> this : … ≤ ∫ (a : Space), VP ε (r • a) * f a ^ 2 ∂nu + Tb (cell r) * ∫ (a : Space), bart (p (inner ℝ axis a)) (deriv p (inner ℝ axis a)) (inner ℝ axis a) * f a ^ 2 ∂nu - … * ∫ (a : Space), f a ^ 2 ∂nu
    linarith only [this, mul_le_mul_of_nonneg_left (barta_sphere hf norm_axis sp) T0]
  filter_upwards [nu_norm, ae_angle norm_axis] with ω h ⟨y0, _⟩
  --> ω : Space;  h : ‖ω‖ = 1;  y0 : 0 < 1 - inner ℝ axis ω;  right✝ : 1 - inner ℝ axis ω ≤ 2  ⊢ (long)
  rw [← mul_assoc, ← add_mul, ← sub_mul]; refine mul_le_mul_of_nonneg_right ?_ (sq_nonneg _)
  have hS : ω 0 + ω 1 + ω 2 = -s3 * inner ℝ axis ω := by have := s3_pos; rw [inner3]; simp [axis]; field_simp; /-> this : 0 < s3  ⊢ ω.ofLp 0 + ω.ofLp 1 + ω.ofLp 2 = -(-ω.ofLp 0 + -ω.ofLp 1 + -ω.ofLp 2) -/ ring
  have hS2 : (ω 0 + ω 1 + ω 2) ^ 2 = 3 * inner ℝ axis ω ^ 2 := by rw [hS, mul_pow, neg_sq, s3_sq]
  have h1 := Sphere.norm_sq ω; rw [h] at h1
  --> h1 : 1 ^ 2 = ω.ofLp 0 ^ 2 + ω.ofLp 1 ^ 2 + ω.ofLp 2 ^ 2  ⊢ (long)
  have kC := kap_ray (bb ε) (ss ε) (z := !₂[2.32, 2.32, 2.32]) (t := tC) (y := 2 - (1 - inner ℝ axis ω)) r0 h (mul_pos (by norm_num) s3_pos)
    (by rw [Sphere.norm_sq, tC, mul_pow, s3_sq]; simp; norm_num) (by rw [inner3, tC]; simp; /-> ⊢ 2.32 * ω.ofLp 0 + 2.32 * ω.ofLp 1 + 2.32 * ω.ofLp 2 = 2.32 * s3 * (1 - (2 - (1 - inner ℝ axis ω))) -/ linarith only [hS])
  --> kC : kap (bb ε) (ss ε) (r • ω) !₂[2.32, 2.32, 2.32] = kk (ww (bb ε) (ss ε) r) (bb ε r) r tC (2 - (1 - inner ℝ axis ω))
  --> ⊢ (long)
  have kH := kap_ray (bb ε) (ss ε) (z := !₂[-1.9, -1.9, -1.9]) (y := 1 - inner ℝ axis ω) r0 h tH_pos
    (by rw [Sphere.norm_sq, tH, mul_pow, s3_sq]; simp; norm_num) (by rw [inner3, tH]; simp; /-> ⊢ -(1.9 * ω.ofLp 0) + -(1.9 * ω.ofLp 1) + -(1.9 * ω.ofLp 2) = 1.9 * s3 * inner ℝ axis ω -/ linarith only [hS])
  --> kH : kap (bb ε) (ss ε) (r • ω) !₂[-1.9, -1.9, -1.9] = kk (ww (bb ε) (ss ε) r) (bb ε r) r tH (1 - inner ℝ axis ω)
  --> ⊢ (long)
  have kM (x y z : ℝ) (e : x ^ 2 + y ^ 2 + z ^ 2 = 27.513809) : al (cell r) 0 + al (cell r) 1 * (x * ω 0 + y * ω 1 + z * ω 2) +
      al (cell r) 2 * (x * ω 0 + y * ω 1 + z * ω 2) ^ 2 ≤ -kap (bb ε) (ss ε) (r • ω) !₂[x, y, z] := by
    have t0 := tM_pos
    --> t0 : 0 < tM
    have nz : ‖!₂[x, y, z]‖ ^ 2 = tM ^ 2 := by rw [Sphere.norm_sq, tM, Real.sq_sqrt (by norm_num)]; /-> ⊢ !₂[x, y, z].ofLp 0 ^ 2 + !₂[x, y, z].ofLp 1 ^ 2 + !₂[x, y, z].ofLp 2 ^ 2 = 27.513809 -/ exact e
    obtain ⟨u, hu⟩ : ∃ u, inner ℝ !₂[x, y, z] ω = tM * (1 - u) := ⟨1 - inner ℝ !₂[x, y, z] ω / tM, by field_simp; /-> ⊢ inner ℝ !₂[x, y, z] ω = tM - (tM - inner ℝ !₂[x, y, z] ω) -/ ring⟩
    have ab := abs_le.1 (abs_real_inner_le_norm !₂[x, y, z] ω)
    --> ab : -(‖!₂[x, y, z]‖ * ‖ω‖) ≤ inner ℝ !₂[x, y, z] ω ∧ inner ℝ !₂[x, y, z] ω ≤ ‖!₂[x, y, z]‖ * ‖ω‖
    rw [h, hu, (sq_eq_sq₀ (norm_nonneg _) t0.le).1 nz] at ab
    --> ab : -(tM * 1) ≤ tM * (1 - u) ∧ tM * (1 - u) ≤ tM * 1
    obtain ⟨j, j1, p, l, u', -, Q⟩ := ycell (y := u) N (le_of_mul_le_mul_left (by linarith only [ab.2]) t0) (le_of_mul_le_mul_left (by linarith only [ab.1]) t0)
    --> sp : ContDiff ℝ (↑⊤) p✝
    --> hp : ∀ c < 1, p✝ c = PP (cell r) r (1 - c) ∧ deriv p✝ c = PP' (cell r) r (1 - c)
    --> c1' : Continuous (deriv p✝);  c4 : Continuous p✝
    --> J1 : Integrable (fun ω => bart (p✝ (inner ℝ axis ω)) (deriv p✝ (inner ℝ axis ω)) (inner ℝ axis ω) * f ω ^ 2) nu
    --> j : ℕ;  j1 : j < mn;  p : 0 ≤ yn j;  l : yn j ≤ u;  u' : u ≤ yn (j + 1)
    --> Q : ∀ (a0 a1 a2 a3 a4 : ℝ), qlo a0 a1 a2 a3 a4 (cm j) (hn j) ≤ a0 + a1 * (1 - u) + a2 * (1 - u) ^ 2 + a3 * (1 - u) ^ 3 + a4 * (1 - u) ^ 4
    rw [kap_ray _ _ r0 h t0 nz hu, show x * ω 0 + y * ω 1 + z * ω 2 = tM * (1 - u) from (inner3 _ _).symm.trans hu]
    --> ⊢ al (cell r) 0 + al (cell r) 1 * (tM * (1 - u)) + al (cell r) 2 * (tM * (1 - u)) ^ 2 ≤ -kk (ww (bb ε) (ss ε) r) (bb ε r) r tM u
    linarith only [(hj j j1).2.trans (add_le_add (Q _ _ _ _ _) (I.nlow' hM p l u'))]
  have kL : (ww (bb ε) (ss ε) r + bb ε r) / r ≤ (whi (cell r) + fhi (cell r) / gr (cell r)) / gr (cell r) :=
    div_le_div₀ (by linarith only [w0, b2, b3]) (add_le_add w2 b3) g0 lo.le
  simp only [VP, hp _ (sub_pos.1 y0), Lin_ray r0 h, c1, norm_ray r0.le h, spk, Nat.ne_of_gt a1, if_false, ext, L0, List.map_cons, List.sum_cons,
    List.map_nil, List.sum_nil, kC, kH, kap_zero _ _ r0 h, sub_sub_cancel]
  linear_combination 3 * kL + kM 3.602 1.251 3.602 (by norm_num) + kM 1.251 3.602 3.602 (by norm_num) + kM 3.602 3.602 1.251 (by norm_num) -
    8.455 * al (cell r) 1 * hS - 21.986608 * al (cell r) 2 * hS2 + 5.527201 * al (cell r) 2 * h1

theorem sphere_ok (ne : r ≠ tH) (hf : ContDiff ℝ (⊤ : ℕ∞) f) (J : Integrable (fun ω => VP ε (r • ω) * f ω ^ 2) nu) :
    UU ε 0 r * (∫ ω, f ω ∂nu) ^ 2 + UU ε 1 r * ((∫ ω, f ω ^ 2 ∂nu) - (∫ ω, f ω ∂nu) ^ 2) ≤
      (bb ε r + ww (bb ε) (ss ε) r / 2) * (∫ ω, ang f ω ∂nu) + r ^ 2 * (∫ ω, VP ε (r • ω) * f ω ^ 2 ∂nu) + r ^ 2 * ps (cell r) * (∫ ω, f ω ∂nu) ^ 2 := by
  have r0 := o.1; have n := B.1.2.1; have c5 := hf.continuous
  --> r0 : 0 < r;  n : n1 < nc;  c5 : Continuous f
  obtain ⟨w1, b1, f1⟩ := bounds B e0 e1 o
  --> w1 : wlo (cell r) ≤ ww (bb ε) (ss ε) r;  b1 : blo (cell r) ≤ bb ε r;  f1 : r * bb ε r ≤ fhi (cell r)
  have b0 := blo_nonneg B (cell_le r); have w0 := wlo_nonneg B (cell_le r)
  --> b0 : 0 ≤ blo (cell r);  w0 : 0 ≤ wlo (cell r)
  have J2 := nu_int (f := fun ω => f ω ^ 2) (by fun_prop)
  --> J2 : Integrable (fun ω => f ω ^ 2) nu
  have var : 0 ≤ (∫ ω, f ω ^ 2 ∂nu) - (∫ ω, f ω ∂nu) ^ 2 := by
    simpa using HM.le (δ := 1) (m := fun _ => 1) ⟨fun _ => 1, by simp⟩ zero_le_one norm_axis (nu_int c5) J2 (by simp)
  have po := poincare hf
  --> po : 2 * (∫ (ω : Space), f ω ^ 2 ∂nu - (∫ (ω : Space), f ω ∂nu) ^ 2) ≤ ∫ (ω : Space), ang f ω ∂nu
  have an : 0 ≤ ∫ ω, ang f ω ∂nu := by linarith
  by_cases c : 1 ≤ cell r ∧ cell r ≤ n1
  --> c : 1 ≤ cell r ∧ cell r ≤ n1
  · have m := mul_le_mul_of_nonneg_left (sphere_mid B N e0 e1 o c.1 c.2 ne hf J) (sq_nonneg r)
    --> m : r ^ 2 * (vs (cell r) * (∫ (ω : Space), f ω ∂nu) ^ 2 + (pn (cell r) + v0 (cell r) - 3 * whi (cell r) / gr (cell r) - 3 * fhi (cell r) / gr (cell r) ^ 2) * ∫ (ω : Space), f ω ^ 2 ∂nu) ≤ r ^ 2 * (∫ (ω : Space), VP ε (r • ω) * f ω ^ 2 ∂nu + Tb (cell r) * ∫ (ω : Space), ang f ω ∂nu)
    have c0 := ((N.2.2.2.1 (cell r) (by omega)).resolve_left (by omega)).2.2.2.1
    --> c0 : 0 ≤ cent (cell r)
    have hi := cell_hi (r := r) (by omega)
    --> hi : r ≤ gr (cell r + 1)
    have k : r ^ 2 * (cent (cell r) + Tb (cell r)) ≤ bb ε r + ww (bb ε) (ss ε) r / 2 := by
      rw [cent, sub_add_cancel, ← le_div_iff₀' (by positivity)]; gcongr; /-> ⊢ 0 ≤ bb ε r + ww (bb ε) (ss ε) r / 2 -/ linarith
    simp only [UU, spk, Uc, c, Nat.ne_of_gt c.1, if_false, and_self, if_true, one_ne_zero]
    --> ⊢ (0 + r ^ 2 * (pn (cell r) + v0 (cell r) + ps (cell r) + (vs (cell r) - 3 * whi (cell r) / gr (cell r) - 3 * fhi (cell r) / gr (cell r) ^ 2) - 0 * spike ε r)) * (∫ (ω : Space), f ω ∂nu) ^ 2 + (0 + r ^ 2 * (pn (cell r) + v0 (cell r) + 0 + (2 * cent (cell r) - 3 * whi (cell r) / gr (cell r) - 3 * fhi (cell r) / gr (cell r) ^ 2) - 0 * spike ε r)) * … ≤ …
    linear_combination m + mul_le_mul_of_nonneg_right k an + mul_le_mul_of_nonneg_left po (mul_nonneg (sq_nonneg r) c0)
  --> c : ¬(1 ≤ cell r ∧ cell r ≤ n1)
  have key (K : ℝ) (h : ∀ ω, ‖ω‖ = 1 → r ^ 2 * ext (bb ε) (ss ε) L0 (r • ω) ≤ K) :
      (r ^ 2 * (pn (cell r) + v0 (cell r) - spk ε r) - K) * (∫ ω, f ω ^ 2 ∂nu) ≤ r ^ 2 * ∫ ω, VP ε (r • ω) * f ω ^ 2 ∂nu := by
    rw [← integral_const_mul, ← integral_const_mul]; refine integral_mono_ae (J2.const_mul _) (J.const_mul _) ?_
    --> ⊢ (fun a => … * f a ^ 2) ≤ᵐ[nu] fun a => r ^ 2 * (VP ε (r • a) * f a ^ 2)
    filter_upwards [nu_norm, ae_angle norm_axis] with ω n ⟨y0, y2⟩
    --> ω : Space;  n : ‖ω‖ = 1;  y0 : 0 < 1 - inner ℝ axis ω;  y2 : 1 - inner ℝ axis ω ≤ 2
    --> ⊢ (r ^ 2 * (pn (cell r) + v0 (cell r) - spk ε r) - K) * f ω ^ 2 ≤ r ^ 2 * (VP ε (r • ω) * f ω ^ 2)
    obtain ⟨j, j1, -, -, -, -, Q⟩ := ycell N y0.le y2
    --> j : ℕ;  j1 : j < mn
    --> Q : ∀ (a0 a1 a2 a3 a4 : ℝ), qlo a0 a1 a2 a3 a4 (cm j) (hn j) ≤ a0 + a1 * (1 - (1 - inner ℝ axis ω)) + a2 * (1 - (1 - inner ℝ axis ω)) ^ 2 + a3 * (1 - (1 - inner ℝ axis ω)) ^ 3 + a4 * (1 - (1 - inner ℝ axis ω)) ^ 4
    have := mul_le_mul_of_nonneg_left ((((N.2.2.1 _ (Nat.lt_succ_of_le (cell_le r))).resolve_left c) j j1).trans (Q _ _ _ _ _)) (sq_nonneg r)
    --> this : r ^ 2 * v0 (cell r) ≤ r ^ 2 * (-dp2 (cell r) / 2 + dp1 (cell r) * (1 - (1 - inner ℝ axis ω)) + 1.5 * dp2 (cell r) * (1 - (1 - inner ℝ axis ω)) ^ 2 + 0 * (1 - (1 - inner ℝ axis ω)) ^ 3 + 0 * (1 - (1 - inner ℝ axis ω)) ^ 4)
    rw [← mul_assoc]; refine mul_le_mul_of_nonneg_right ?_ (sq_nonneg _)
    --> ⊢ r ^ 2 * (pn (cell r) + v0 (cell r) - spk ε r) - K ≤ r ^ 2 * VP ε (r • ω)
    simp only [VP, Lin_ray r0 n, c1, norm_ray r0.le n, leg2]; /-> ⊢ … ≤ r ^ 2 * (pn (cell r) + (dp1 (cell r) * inner ℝ axis ω + dp2 (cell r) * ((3 * inner ℝ axis ω ^ 2 - 1) / 2)) - ext (bb ε) (ss ε) L0 (r • ω) - spk ε r) -/ linarith only [this, h ω n]
  have a0 := mul_nonneg (by linarith : 0 ≤ bb ε r + ww (bb ε) (ss ε) r / 2) an
  --> a0 : 0 ≤ (bb ε r + ww (bb ε) (ss ε) r / 2) * ∫ (ω : Space), ang f ω ∂nu
  by_cases z : cell r = 0
  --> z : cell r = 0
  · have l : r ≤ 0.000001 := (first_le B z).trans B.1.2.2.2.1
    have w2 := (der_in B e0 e1 o z).2.2.2.1
    --> w2 : r * ww (bb ε) (ss ε) r ≤ 0.7
    have f2 : r * bb ε r ≤ 0.16 := f1.trans (by simpa [z, fhi, B.2.1.1] using B.2.1.2.1)
    have w3 := w0.trans w1; have b3 := b0.trans b1
    --> w3 : 0 ≤ ww (bb ε) (ss ε) r;  b3 : 0 ≤ bb ε r
    have r2 : r ^ 2 ≤ 0.000001 := by nlinarith only [l, r0]
    have k := key 3 fun ω h => by
      --> ω : Space;  h : ‖ω‖ = 1  ⊢ r ^ 2 * ext (bb ε) (ss ε) L0 (r • ω) ≤ 3
      have n := norm_ray r0.le h
      --> n : ‖r • ω‖ = r
      have kz (x y z : ℝ) (hx : 1.1 ≤ |x|) : r ^ 2 * kap (bb ε) (ss ε) (r • ω) !₂[x, y, z] ≤ 0.01 := by
        have d : 1 ≤ ‖r • ω - !₂[x, y, z]‖ := by
          have : |x| ≤ ‖!₂[x, y, z]‖ := PiLp.norm_apply_le !₂[x, y, z] 0
          rw [norm_sub_rev]; /-> ⊢ 1 ≤ ‖!₂[x, y, z] - r • ω‖ -/ linarith only [this, hx, l, n, norm_sub_norm_le !₂[x, y, z] (r • ω)]
        rw [kap, n, Fin.sum_univ_three]
        --> ⊢ r ^ 2 * (ww (bb ε) (ss ε) r * ‖r • ω - !₂[x, y, z]‖⁻¹ + (bb ε r * (r • ω).ofLp 0 * frc 0 (r • ω - !₂[x, y, z]) + bb ε r * (r • ω).ofLp 1 * frc 1 (r • ω - !₂[x, y, z]) + bb ε r * (r • ω).ofLp 2 * frc 2 (r • ω - !₂[x, y, z]))) ≤ 1e-2
        generalize r • ω - !₂[x, y, z] = v at *
        --> v : Space;  d : 1 ≤ ‖v‖
        --> ⊢ r ^ 2 * (ww (bb ε) (ss ε) r * ‖v‖⁻¹ + (bb ε r * (r • ω).ofLp 0 * frc 0 v + bb ε r * (r • ω).ofLp 1 * frc 1 v + bb ε r * (r • ω).ofLp 2 * frc 2 v)) ≤ 1e-2
        have fk (k) : bb ε r * (r • ω) k * frc k v ≤ r * bb ε r := by
          have a : |(r • ω) k| ≤ r := (PiLp.norm_apply_le (r • ω) k).trans n.le
          have c : |frc k v| ≤ 1 := by
            rw [frc, abs_div, abs_pow, abs_norm]; /-> ⊢ |v.ofLp k| / ‖v‖ ^ 3 ≤ 1 -/ exact div_le_one_of_le₀ ((PiLp.norm_apply_le v k).trans (le_self_pow₀ d (by simp))) (by positivity)
          refine (le_abs_self _).trans ?_
          --> ⊢ |bb ε r * (r • ω).ofLp k * frc k v| ≤ r * bb ε r
          rw [abs_mul, abs_mul, abs_of_nonneg b3]; grw [a, c]; /-> ⊢ bb ε r * r * 1 ≤ r * bb ε r -/ linarith only
        grw [fk 0, fk 1, fk 2, inv_le_one_of_one_le₀ d, f2]
        --> ⊢ r ^ 2 * (ww (bb ε) (ss ε) r * 1 + (0.16 + 0.16 + 0.16)) ≤ 1e-2
        linarith only [mul_le_mul_of_nonneg_left w2 r0.le, l, r2]
      have k0 : r ^ 2 * kap (bb ε) (ss ε) (r • ω) 0 = r * (ww (bb ε) (ss ε) r + bb ε r) := by rw [kap_zero _ _ r0 h]; /-> ⊢ r ^ 2 * ((ww (bb ε) (ss ε) r + bb ε r) / r) = r * (ww (bb ε) (ss ε) r + bb ε r) -/ field_simp
      simp only [ext, L0, List.map_cons, List.sum_cons, List.map_nil, List.sum_nil]
      --> ⊢ r ^ 2 * (6 * kap (bb ε) (ss ε) (r • ω) !₂[2.32, 2.32, 2.32] + (3 * kap (bb ε) (ss ε) (r • ω) 0 + (1 * kap (bb ε) (ss ε) (r • ω) !₂[3.602, 1.251, 3.602] + (1 * kap (bb ε) (ss ε) (r • ω) !₂[-1.9, -1.9, -1.9] + (1 * kap (bb ε) (ss ε) (r • ω) !₂[1.251, 3.602, 3.602] + (1 * kap (bb ε) (ss ε) (r • ω) !₂[3.602, 3.602, 1.251] + 0)))))) ≤ 3
      linarith only [k0, w2, f2, kz 2.32 2.32 2.32 (by norm_num [le_abs]), kz (-1.9) (-1.9) (-1.9) (by norm_num [le_abs]), kz 3.602 1.251 3.602 (by norm_num [le_abs]),
        kz 1.251 3.602 3.602 (by norm_num [le_abs]), kz 3.602 3.602 1.251 (by norm_num [le_abs])]
    --> k : (r ^ 2 * (pn (cell r) + v0 (cell r) - spk ε r) - 3) * ∫ (ω : Space), f ω ^ 2 ∂nu ≤ r ^ 2 * ∫ (ω : Space), VP ε (r • ω) * f ω ^ 2 ∂nu
    have U (l) (h : l < 2) : -1 ≤ r ^ 2 * Uc l (cell r) := by rw [z]; /-> ⊢ -1 ≤ r ^ 2 * Uc l 0 -/ linarith only [r2, mul_le_mul_of_nonneg_left (N.2.1 l h) (sq_nonneg r)]
    have U0 := mul_le_mul_of_nonneg_right (U 0 (by simp)) (sq_nonneg (∫ ω, f ω ∂nu))
    --> U0 : -1 * (∫ (ω : Space), f ω ∂nu) ^ 2 ≤ r ^ 2 * Uc 0 (cell r) * (∫ (ω : Space), f ω ∂nu) ^ 2
    have U1 := mul_le_mul_of_nonneg_right (U 1 (by simp)) var
    --> U1 : -1 * (∫ (ω : Space), f ω ^ 2 ∂nu - (∫ (ω : Space), f ω ∂nu) ^ 2) ≤ r ^ 2 * Uc 1 (cell r) * (∫ (ω : Space), f ω ^ 2 ∂nu - (∫ (ω : Space), f ω ∂nu) ^ 2)
    simp only [Uc, c, if_false, if_true, one_ne_zero] at U0 U1
    --> U0 : -1 * (∫ (ω : Space), f ω ∂nu) ^ 2 ≤ r ^ 2 * (pn (cell r) + v0 (cell r) + ps (cell r) + 0) * (∫ (ω : Space), f ω ∂nu) ^ 2
    --> U1 : … ≤ r ^ 2 * (pn (cell r) + v0 (cell r) + 0 + 0) * …
    simp only [UU, if_pos z]; /-> ⊢ (-4 + r ^ 2 * (0 - spk ε r)) * (∫ (ω : Space), f ω ∂nu) ^ 2 + (-4 + r ^ 2 * (0 - spk ε r)) * … ≤ … -/ linarith only [U0, U1, k, a0]
  --> z : ¬cell r = 0
  · have fr : n1 < cell r := by omega
    have k := key 0 fun ω h => by simp only [ext, kap, norm_ray r0.le h, ww_far B o fr, val_far B r0 fr]; /-> ω : Space;  h : ‖ω‖ = 1  ⊢ r ^ 2 * (List.map (fun p => p.1 * (0 * ‖r • ω - p.2‖⁻¹ + ∑ x, 0 * (r • ω).ofLp x * frc x (r • ω - p.2))) L0).sum ≤ 0 -/ simp
    --> k : (r ^ 2 * (pn (cell r) + v0 (cell r) - spk ε r) - 0) * ∫ (ω : Space), f ω ^ 2 ∂nu ≤ r ^ 2 * ∫ (ω : Space), VP ε (r • ω) * f ω ^ 2 ∂nu
    simp only [UU, Uc, c, z, if_false, if_true, one_ne_zero]; /-> ⊢ (0 + r ^ 2 * (pn (cell r) + v0 (cell r) + ps (cell r) + 0 - spk ε r)) * (∫ (ω : Space), f ω ∂nu) ^ 2 + (0 + r ^ 2 * (pn (cell r) + v0 (cell r) + 0 + 0 - spk ε r)) * … ≤ … -/ linarith only [k, a0]
end LB
end
end

-- Module RayN
def RayN.Facts : Prop :=
  (∀ «l» : ℕ, «l» < (2 : ℕ) → ((«l» = (0 : ℕ)) ∨ ((((Numerics.«Pq» «l» (1 : ℕ) (0 : ℕ)) * (Numerics.«gr» (1 : ℕ))) ≤ (((Numerics.«Sg» (1 : ℕ)) / (2 : ℝ)) - (8 : ℝ))) ∧ ((Numerics.psd (4 : ℕ) fun «i» «j» : ℕ => (((Numerics.«Ve» «l» «i» «j») - (Numerics.«Ve» «l» «i» (9 : ℕ))) - (Numerics.«Ve» «l» «j» (9 : ℕ)))) ∧ ((∀ «a» : ℕ, «a» < (Numerics.«n1») → ((«a» = (0 : ℕ)) ∨ (((0 : ℝ) ≤ (Numerics.«aef» «l» «a»)) ∧ (Numerics.psd (6 : ℕ) fun «i» «j» : ℕ => (((Numerics.«Qe» «l» «a» «i» «j») - (Numerics.«Qe» «l» «a» «i» (9 : ℕ))) - (Numerics.«Qe» «l» «a» «j» (9 : ℕ))))))) ∧ (∀ «a» : ℕ, «a» < ((Numerics.«nc») + (1 : ℕ)) → ((«a» < (Numerics.«n1»)) ∨ (((Numerics.«epa» «a») / (2 : ℝ)) ≤ (Numerics.«Uc» «l» «a»))))))))) ∧
  True
section

end

-- Module Ray
section
noncomputable section
namespace LB
open QM Filter Topology Numerics
variable {r ε : ℝ} {a l : ℕ} {R R' : ℝ → ℝ}

theorem spike_nonneg (ε r : ℝ) : 0 ≤ spike ε r := by unfold spike; positivity
theorem spike_le {d : ℝ} (d0 : 0 < d) (h : d ^ 2 ≤ r ^ 2 + ε ^ 2) : spike ε r ≤ 3 * ε ^ 2 / (4 * Real.pi * d ^ 5) := by
  unfold spike; gcongr; /-> ⊢ d ≤ √(r ^ 2 + ε ^ 2) -/ exact Real.le_sqrt_of_sq_le h
theorem slow_spike (e0 : 0 < ε) : Slow (spike ε) :=
  .of_bounded (by unfold spike; fun_prop) _ fun r => (abs_of_nonneg (spike_nonneg _ _)).trans_le (spike_le e0 (by nlinarith))
theorem slow_cell (f : ℕ → ℝ) : Slow fun r => f (cell r) := slow_cell2 (fun a _ => f a) measurable_id measurable_id
theorem slow_spk (e0 : 0 < ε) : Slow (spk ε) := (slow_cell fun a => if a = 0 then _ else 0).mul (slow_spike e0)
theorem slow_UU (e0 : 0 < ε) : Slow (UU ε l) :=
  (slow_cell fun a => if a = 0 then _ else 0).add (.mul (by fun_prop) ((slow_cell fun a => if a = 0 then 0 else Uc l a).sub (slow_spk e0)))
def ca (ε r : ℝ) : ℝ := r ^ 2 * (bb ε r + ww (bb ε) (ss ε) r / 2 + r * deriv (bb ε) r)
def cb (ε r : ℝ) : ℝ := r ^ 2 * deriv (ss ε) r / 2
def rad (ε : ℝ) (l : ℕ) (r v d : ℝ) : ℝ := ca ε r * d ^ 2 + cb ε r * (v * d) + UU ε l r * v ^ 2
theorem slow_cab (B : Base.Facts) (e0 : 0 < ε) : Slow (ca ε) ∧ Slow (cb ε) := by
  obtain ⟨b, s⟩ := tempered_bs B e0
  --> b : Tempered (bb ε);  s : Tempered (ss ε)
  exact ⟨Slow.mul (by fun_prop) ((b.slow.add ((slow_ww b s).div_const 2)).add (Slow.id.mul (slow_deriv b))), (Slow.mul (by fun_prop) (slow_deriv s)).div_const 2⟩

theorem osc {u u' : ℝ → ℝ} (hu : ∀ r, HasDerivAt u (u' r) r) (c : Continuous u') {a b x y : ℝ} (hx : x ∈ Set.Icc a b) (hy : y ∈ Set.Icc a b) :
    (u y - u x) ^ 2 ≤ (b - a) * ∫ r in a..b, u' r ^ 2 := by
  wlog l : x ≤ y generalizing x y
  · linarith [this hy hx (by linarith)]
  exact (sq_sub_le hu c l).trans (mul_le_mul (by linarith [hx.1, hy.2]) (intervalIntegral.integral_mono_interval hx.1 l hy.2 (.of_forall fun _ => sq_nonneg _)
    ((c.pow 2).intervalIntegrable _ _)) (intervalIntegral.integral_nonneg l fun _ _ => sq_nonneg _) (by linarith [hx.1, hy.2]))

theorem int_shift {u : ℝ → ℝ} (c : Continuous u) (a b m : ℝ) :
    ∫ r in a..b, (u r - m) ^ 2 = (∫ r in a..b, u r ^ 2) - 2 * (∫ r in a..b, u r) * m + (b - a) * m ^ 2 := by
  simp (disch := exact Continuous.intervalIntegrable (by fun_prop) _ _) only [sub_sq, intervalIntegral.integral_add, intervalIntegral.integral_sub]; simp

theorem cell_ineq {u u' : ℝ → ℝ} (hu : ∀ r, HasDerivAt u (u' r) r) (c : Continuous u') {a b A U : ℝ} (l : a < b) (p : 0 ≤ A + min 0 U * (b - a) ^ 2) :
    ∃ m, ∫ r in a..b, u r = (b - a) * m ∧ (A + min 0 U * (b - a) ^ 2) / (b - a) * ((u b - u a) ^ 2 + (m - (u a + u b) / 2) ^ 2) + U * (b - a) * m ^ 2 ≤
      ∫ r in a..b, A * u' r ^ 2 + U * u r ^ 2 := by
  have cu : Continuous u := continuous_iff_continuousAt.2 fun r => (hu r).continuousAt
  have h0 := sub_pos.2 l
  --> h0 : 0 < b - a
  obtain ⟨x, hx, e⟩ := exists_hasDerivAt_eq_slope (fun t => ∫ r in a..t, u r) u l (fun t _ => (cu.integral_hasStrictDerivAt a t).hasDerivAt.continuousAt.continuousWithinAt)
    fun t _ => (cu.integral_hasStrictDerivAt a t).hasDerivAt
  --> x : ℝ;  hx : x ∈ Set.Ioo a b;  e : u x = ((∫ (r : ℝ) in a..b, u r) - ∫ (r : ℝ) in a..a, u r) / (b - a)
  replace e : ∫ r in a..b, u r = (b - a) * u x := by rw [e]; simp; /-> ⊢ ∫ (r : ℝ) in a..b, u r = (b - a) * ((∫ (r : ℝ) in a..b, u r) / (b - a)) -/ field_simp
  refine ⟨u x, e, ?_⟩
  --> ⊢ … * ((u b - u a) ^ 2 + (u x - (u a + u b) / 2) ^ 2) + U * (b - a) * u x ^ 2 ≤ …
  obtain ⟨k, hk⟩ : ∃ k, u b = u a + (b - a) * k := ⟨(u b - u a) / (b - a), by field_simp; /-> ⊢ u b = u a + (u b - u a) -/ ring⟩
  have d2 (t) := (cu.integral_hasStrictDerivAt a t).hasDerivAt.fun_sub ((hasDerivAt_pow 2 t).const_mul (k / 2))
  --> d2 : ∀ (t : ℝ), HasDerivAt (fun i => (∫ (x : ℝ) in a..i, u x) - k / 2 * i ^ 2) (u t - k / 2 * (↑2 * t ^ (2 - 1))) t
  obtain ⟨y, hy, e2⟩ := exists_hasDerivAt_eq_slope _ _ l (fun t _ => (d2 t).continuousAt.continuousWithinAt) fun t _ => d2 t
  --> y : ℝ;  hy : y ∈ Set.Ioo a b
  --> e2 : u y - k / 2 * (↑2 * y ^ (2 - 1)) = ((∫ (x : ℝ) in a..b, u x) - k / 2 * b ^ 2 - ((∫ (x : ℝ) in a..a, u x) - k / 2 * a ^ 2)) / (b - a)
  replace e2 : u y - k * y = u x - k * (a + b) / 2 := by
    rw [e, eq_div_iff h0.ne'] at e2; simp at e2; apply mul_left_cancel₀ h0.ne'; /-> e2 : (u y - k / 2 * (2 * y)) * (b - a) = (b - a) * u x - k / 2 * b ^ 2 + k / 2 * a ^ 2  ⊢ (b - a) * (u y - k * y) = (b - a) * (u x - k * (a + b) / 2) -/ linarith
  have o := osc (u := fun r => u r - k * r) (u' := fun r => u' r - k) (fun r => ((hu r).fun_sub ((hasDerivAt_id' r).const_mul k)).congr_deriv (by simp)) (by fun_prop)
    (Set.left_mem_Icc.2 l.le) (Set.Ioo_subset_Icc_self hy)
  --> o : (u y - k * y - (u a - k * a)) ^ 2 ≤ (b - a) * ∫ (r : ℝ) in a..b, (u' r - k) ^ 2
  rw [int_shift c, intervalIntegral.integral_eq_sub_of_hasDerivAt (fun r _ => hu r) (c.intervalIntegrable _ _), e2] at o
  --> o : (u x - k * (a + b) / 2 - (u a - k * a)) ^ 2 ≤ (b - a) * ((∫ (r : ℝ) in a..b, u' r ^ 2) - 2 * (u b - u a) * k + (b - a) * k ^ 2)
  have v0 : 0 ≤ ∫ r in a..b, (u r - u x) ^ 2 := intervalIntegral.integral_nonneg l.le fun _ _ => sq_nonneg _
  have v1 := intervalIntegral.integral_mono_on (μ := volume) (f := fun r => (u r - u x) ^ 2) l.le (Continuous.intervalIntegrable (by fun_prop) _ _) intervalIntegrable_const
    fun r hr => osc hu c (Set.Ioo_subset_Icc_self hx) hr
  --> v1 : ∫ (u_1 : ℝ) in a..b, (u u_1 - u x) ^ 2 ≤ ∫ (u : ℝ) in a..b, (b - a) * ∫ (r : ℝ) in a..b, u' r ^ 2
  rw [intervalIntegral.integral_const, smul_eq_mul] at v1
  --> v1 : ∫ (u_1 : ℝ) in a..b, (u u_1 - u x) ^ 2 ≤ (b - a) * ((b - a) * ∫ (r : ℝ) in a..b, u' r ^ 2)
  have v2 := (mul_le_mul_of_nonpos_left v1 (min_le_left 0 U)).trans (mul_le_mul_of_nonneg_right (min_le_right 0 U) v0)
  --> v2 : min 0 U * ((b - a) * ((b - a) * ∫ (r : ℝ) in a..b, u' r ^ 2)) ≤ U * ∫ (u_1 : ℝ) in a..b, (u u_1 - u x) ^ 2
  rw [int_shift cu, e] at v2
  --> v2 : … ≤ U * ((∫ (r : ℝ) in a..b, u r ^ 2) - 2 * ((b - a) * u x) * u x + (b - a) * u x ^ 2)
  have o2 : ((u b - u a) ^ 2 + (u x - (u a + u b) / 2) ^ 2) / (b - a) ≤ ∫ r in a..b, u' r ^ 2 := by rw [div_le_iff₀ h0]; rw [hk] at o ⊢; /-> o : … ≤ (b - a) * ((∫ (r : ℝ) in a..b, u' r ^ 2) - 2 * (u a + (b - a) * k - u a) * k + (b - a) * k ^ 2)  ⊢ (u a + (b - a) * k - u a) ^ 2 + (u x - (u a + (u a + (b - a) * k)) / 2) ^ 2 ≤ (∫ (r : ℝ) in a..b, u' r ^ 2) * (b - a) -/ linarith only [o]
  rw [intervalIntegral.integral_add (Continuous.intervalIntegrable (by fun_prop) _ _) (Continuous.intervalIntegrable (by fun_prop) _ _),
    intervalIntegral.integral_const_mul, intervalIntegral.integral_const_mul]
  --> ⊢ … ≤ (A * ∫ (x : ℝ) in a..b, u' x ^ 2) + U * ∫ (x : ℝ) in a..b, u x ^ 2
  linear_combination v2 + mul_le_mul_of_nonneg_left o2 p

theorem ftc_le {F G H : ℝ → ℝ} {a b : ℝ} (l : a ≤ b) (I : Integrable G) (c : Continuous H)
    (h : ∀ r ∈ Set.Icc a b, ∃ d, HasDerivAt F d r ∧ (r ∈ Set.Ioo a b → d + H r ≤ G r)) : F b - F a + (∫ r in a..b, H r) ≤ ∫ r in a..b, G r := by
  choose! d hd le using h
  --> d : ℝ → ℝ;  hd : ∀ r ∈ Set.Icc a b, HasDerivAt F (d r) r
  --> le : ∀ r ∈ Set.Icc a b, r ∈ Set.Ioo a b → d r + H r ≤ G r
  rw [← le_sub_iff_add_le, ← intervalIntegral.integral_sub I.intervalIntegrable (c.intervalIntegrable _ _)]
  --> ⊢ F b - F a ≤ ∫ (x : ℝ) in a..b, G x - H x
  exact intervalIntegral.sub_le_integral_of_hasDeriv_right_of_le l (fun r hr => (hd r hr).continuousAt.continuousWithinAt)
    (fun r hr => (hd r (Set.Ioo_subset_Icc_self hr)).hasDerivWithinAt) (I.integrableOn.sub c.integrableOn_Icc)
    fun r hr => le_sub_iff_add_le.2 (le r (Set.Ioo_subset_Icc_self hr) hr)

theorem Qf_pos (h : psd 6 fun i j => Qe l a i j - Qe l a i 9 - Qe l a j 9) (u v m x y z : ℝ) : 0 ≤ Qf l a u v m x y z := by
  have := h fun i => [u, v, m, x, y, z].getD i 0
  --> this : 0 ≤ ∑ i ∈ Finset.range 6, ∑ j ∈ Finset.range 6, [u, v, m, x, y, z].getD i 0 * (fun i j => Qe l a i j - Qe l a i 9 - Qe l a j 9) i j * [u, v, m, x, y, z].getD j 0
  simp only [Finset.sum_range_succ, Finset.sum_range_zero, Qe, ee] at this
  norm_num at this
  simp only [Qf, VV] at this ⊢; linear_combination this / 2
theorem Ve_pos (h : psd 4 fun i j => Ve l i j - Ve l i 9 - Ve l j 9) (u x y z : ℝ) : 0 ≤ VV l n1 u x y z + x ^ 2 + y ^ 2 + z ^ 2 := by
  have := h fun i => [u, x, y, z].getD i 0
  --> this : 0 ≤ ∑ i ∈ Finset.range 4, ∑ j ∈ Finset.range 4, [u, x, y, z].getD i 0 * (fun i j => Ve l i j - Ve l i 9 - Ve l j 9) i j * [u, x, y, z].getD j 0
  simp only [Finset.sum_range_succ, Finset.sum_range_zero, Ve, ee] at this
  norm_num at this
  simp only [VV] at this ⊢; /-> ⊢ 0 ≤ u * (Pq l n1 0 * u + Pq l n1 1 * x + Pq l n1 2 * y + Pq l n1 3 * z) + x * (Pq l n1 4 * x + Pq l n1 5 * y + Pq l n1 6 * z) + y * (Pq l n1 7 * y + Pq l n1 8 * z) + Pq l n1 9 * z * z + x ^ 2 + y ^ 2 + z ^ 2 -/ linear_combination this / 2

def bdry (R : ℝ → ℝ) (a : ℕ) : ℝ := (Sg a * gr a + Fv a) / 2 * R (gr a) ^ 2
variable (B : Base.Facts)
include B
theorem in_cell (h : a < nc) (m : r ∈ Set.Ioo (gr a) (gr (a + 1))) : cell r = a ∧ ok r := by
  have c := cell_eq B h.le m.1 fun _ => m.2.le
  --> c : cell r = a
  exact ⟨c, (gr_nonneg B (by omega)).trans_lt m.1, fun _ => c ▸ m.2⟩
theorem int_cell (h : a < nc) (f : ℕ → ℝ) (u : ℝ → ℝ) : ∫ r in gr a..gr (a + 1), f (cell r) * u r = f a * ∫ r in gr a..gr (a + 1), u r := by
  rw [← intervalIntegral.integral_const_mul]
  --> ⊢ ∫ (r : ℝ) in gr a..gr (a + 1), f (cell r) * u r = ∫ (x : ℝ) in gr a..gr (a + 1), f a * u x
  refine intervalIntegral.integral_congr_ae (.of_forall fun r m => ?_)
  --> r : ℝ;  m : r ∈ Set.uIoc (gr a) (gr (a + 1))  ⊢ f (cell r) * u r = f a * u r
  rw [Set.uIoc_of_le (gr_succ B (by omega)).le] at m
  --> m : r ∈ Set.Ioc (gr a) (gr (a + 1))
  rw [cell_eq B h.le m.1 fun _ => m.2]
theorem int_chi (k) (u : ℝ → ℝ) : ∫ r in Set.Ioi 0, chi l (cell r) k * u r = ∫ r in gr 0..gr n1, chi l (cell r) k * u r := by
  have := B.1.2.1
  --> this : n1 < nc
  rw [gr0 B, intervalIntegral.integral_of_le (gr_nonneg B (by omega))]
  --> ⊢ … = ∫ (x : ℝ) in Set.Ioc 0 (gr n1), chi l (cell x) k * u x ∂volume
  refine setIntegral_eq_of_subset_of_forall_diff_eq_zero measurableSet_Ioi Set.Ioc_subset_Ioi_self fun r h => ?_
  --> r : ℝ;  h : r ∈ Set.Ioi 0 \ Set.Ioc 0 (gr n1)  ⊢ chi l (cell r) k * u r = 0
  have : n1 ≤ cell r := Nat.le_findGreatest (P := fun a => gr a < r) this.le (by grind)
  simp [chi, this.not_gt]

theorem u_form (d : ∀ r, HasDerivAt R (R' r) r) (I : Integrable fun r => rad ε l r (R r) (R' r)) (a1 : 1 ≤ a) (a2 : a < nc) (β : ℝ) {H : ℝ → ℝ} (c : Continuous H)
    (h : ∀ r ∈ Set.Ioo (gr a) (gr (a + 1)), H r ≤ (sig a r + slF a) / 2 * (R r + r * R' r) ^ 2 + (sig' a r - β) / 2 * (r * R r * (R r + r * R' r)) + Uc l a * (r * R r) ^ 2) :
    bdry R a - bdry R (a + 1) + β / 4 * ((gr (a + 1) * R (gr (a + 1))) ^ 2 - (gr a * R (gr a)) ^ 2) + (∫ r in gr a..gr (a + 1), H r) ≤
      ∫ r in gr a..gr (a + 1), rad ε l r (R r) (R' r) := by
  have lt := gr_succ B (a := a) (by omega)
  --> lt : gr a < gr (a + 1)
  refine le_trans (le_of_eq ?_) (ftc_le (F := fun r => (β / 4 * r ^ 2 - (sig a r * r + lin Fv a r) / 2) * R r ^ 2) lt.le I c fun r _ =>
    ⟨_, (((hasDerivAt_pow 2 r).const_mul _).fun_sub ((((d_sig a r).fun_mul (hasDerivAt_id' r)).fun_add (d_lin Fv a r)).div_const 2)).fun_mul ((d r).fun_pow 2), fun m => ?_⟩)
  --> ⊢ … = (β / 4 * gr (a + 1) ^ 2 - (sig a (gr (a + 1)) * gr (a + 1) + lin Fv a (gr (a + 1))) / 2) * R (gr (a + 1)) ^ 2 - (β / 4 * gr a ^ 2 - (sig a (gr a) * gr a + lin Fv a (gr a)) / 2) * R (gr a) ^ 2 + ∫ (r : ℝ) in gr a..gr (a + 1), H r
  · simp only [sig, lin, bdry, div_mul_cancel₀ _ (sub_pos.2 lt).ne']; ring
  --> r : ℝ;  x✝ : r ∈ Set.Icc (gr a) (gr (a + 1));  m : r ∈ Set.Ioo (gr a) (gr (a + 1))
  --> ⊢ (β / 4 * (↑2 * r ^ (2 - 1)) - (sig' a r * r + sig a r * 1 + (Fv (a + 1) - Fv a) / (gr (a + 1) - gr a)) / 2) * R r ^ 2 + (β / 4 * r ^ 2 - (sig a r * r + lin Fv a r) / 2) * (↑2 * R r ^ (2 - 1) * R' r) + H r ≤ rad ε l r (R r) (R' r)
  obtain ⟨rfl, o⟩ := in_cell B a2 m
  --> o : ok r;  a1 : 1 ≤ cell r;  a2 : cell r < nc
  --> h : ∀ r_1 ∈ Set.Ioo (gr (cell r)) (gr (cell r + 1)), H r_1 ≤ (sig (cell r) r_1 + slF (cell r)) / 2 * (R r_1 + r_1 * R' r_1) ^ 2 + (sig' (cell r) r_1 - β) / 2 * (r_1 * R r_1 * (R r_1 + r_1 * R' r_1)) + Uc l (cell r) * (r_1 * R r_1) ^ 2
  --> lt : gr (cell r) < gr (cell r + 1);  x✝ : r ∈ Set.Icc (gr (cell r)) (gr (cell r + 1))
  --> m : r ∈ Set.Ioo (gr (cell r)) (gr (cell r + 1))
  --> ⊢ (β / 4 * (↑2 * r ^ (2 - 1)) - (sig' (cell r) r * r + sig (cell r) r * 1 + (Fv (cell r + 1) - Fv (cell r)) / (gr (cell r + 1) - gr (cell r))) / 2) * R r ^ 2 + (β / 4 * r ^ 2 - (sig (cell r) r * r + lin Fv (cell r) r) / 2) * (↑2 * R r ^ (2 - 1) * R' r) + H r ≤ rad ε l r (R r) (R' r)
  obtain ⟨x, y, z⟩ := der_out (ε := ε) B o a1
  --> x : deriv (bb ε) r = (slF (cell r) - bb ε r) / r
  --> y : deriv (ss ε) r = sig' (cell r) r + 2 * ((slF (cell r) - bb ε r) / r)
  --> z : ww (bb ε) (ss ε) r = sig (cell r) r - slF (cell r)
  have r0 := o.1
  --> r0 : 0 < r
  grw [h r m]; apply le_of_eq
  --> ⊢ … + ((sig (cell r) r + slF (cell r)) / 2 * (R r + r * R' r) ^ 2 + (sig' (cell r) r - β) / 2 * (r * R r * (R r + r * R' r)) + Uc l (cell r) * (r * R r) ^ 2) = rad ε l r (R r) (R' r)
  simp only [rad, ca, cb, UU, spk, x, y, z, (val_out B o.1 a1).1, Nat.ne_of_gt a1, if_false, ← slF.eq_1]
  --> ⊢ (β / 4 * (↑2 * r ^ (2 - 1)) - (… + slF (cell r)) / 2) * R r ^ 2 + … + … = r ^ 2 * (lin Fv (cell r) r / r + (sig (cell r) r - slF (cell r)) / 2 + r * ((slF (cell r) - lin Fv (cell r) r / r) / r)) * R' r ^ 2 + r ^ 2 * (sig' (cell r) r + 2 * ((slF (cell r) - lin Fv (cell r) r / r) / r)) / 2 * (R r * R' r) + (0 + r ^ 2 * (Uc l (cell r) - 0 * spike ε r)) * R r ^ 2
  push_cast; field_simp; ring

theorem ray_first (e0 : 0 < ε) (e1 : ε ≤ gr 1 ^ 2) (d : ∀ r, HasDerivAt R (R' r) r) (I : Integrable fun r => rad ε l r (R r) (R' r)) {p : ℝ} (Y1 : p * gr 1 ≤ Sg 1 / 2 - 8) :
    p * (gr 1 * R (gr 1)) ^ 2 ≤ (∫ r in gr 0..gr 1, rad ε l r (R r) (R' r)) + bdry R 1 := by
      have n := B.1.2.1; have g := g1 B
      --> n : n1 < nc;  g : 0 < gr 1
      have F0 := F_nonneg B (a := 1) (by omega)
      --> F0 : 0 ≤ Fv 1
      have := ftc_le (F := fun r => -((Fv 1 / 2 * (r / √(r ^ 2 + ε ^ 2)) ^ 3 + 8 * r) * R r ^ 2)) (gr_succ B (a := 0) (by omega)).le I (continuous_const (y := 0)) fun r _ =>
        ⟨_, ((((((hasDerivAt_id' r).fun_div (d_rho e0 r) (by positivity)).fun_pow 3).const_mul _).fun_add ((hasDerivAt_id' r).const_mul 8)).fun_mul ((d r).fun_pow 2)).fun_neg, fun h => by
          --> r : ℝ;  x✝ : r ∈ Set.Icc (gr 0) (gr (0 + 1));  h : r ∈ Set.Ioo (gr 0) (gr (0 + 1))
          --> ⊢ -((Fv 1 / 2 * (↑3 * (r / √(r ^ 2 + ε ^ 2)) ^ (3 - 1) * ((1 * √(r ^ 2 + ε ^ 2) - r * (r / √(r ^ 2 + ε ^ 2))) / √(r ^ 2 + ε ^ 2) ^ 2)) + 8 * 1) * R r ^ 2 + (Fv 1 / 2 * (r / √(r ^ 2 + ε ^ 2)) ^ 3 + 8 * r) * (↑2 * R r ^ (2 - 1) * R' r)) + 0 ≤ rad ε l r (R r) (R' r)
          obtain ⟨z, o⟩ := in_cell B (by omega) h
          --> z : cell r = 0;  o : ok r
          obtain ⟨x, y, w, -⟩ := der_in B e0 e1 o z
          --> x : deriv (ss ε) r = -2 * Fv 1 * r / √(r ^ 2 + ε ^ 2) ^ 3;  y : 0 ≤ bb ε r + r * deriv (bb ε) r
          --> w : Sg 1 - 1 ≤ ww (bb ε) (ss ε) r
          have k : 16 * r ^ 2 ≤ ca ε r := by rw [ca, mul_comm]; gcongr; /-> ⊢ 16 ≤ bb ε r + ww (bb ε) (ss ε) r / 2 + r * deriv (bb ε) r -/ linarith only [y, w, B.2.1.2.2.2.1]
          simp only [rad, cb, x, UU, spk, z, if_true, spike]
          --> ⊢ … ≤ ca ε r * R' r ^ 2 + r ^ 2 * (-2 * Fv 1 * r / √(r ^ 2 + ε ^ 2) ^ 3) / 2 * (R r * R' r) + (-4 + r ^ 2 * (0 - 2 * Real.pi * Fv 1 * (3 * ε ^ 2 / (4 * Real.pi * √(r ^ 2 + ε ^ 2) ^ 5)))) * R r ^ 2
          have p : 0 < √(r ^ 2 + ε ^ 2) := by positivity
          have e : ε ^ 2 = √(r ^ 2 + ε ^ 2) ^ 2 - r ^ 2 := by rw [Real.sq_sqrt (by positivity)]; /-> ⊢ ε ^ 2 = r ^ 2 + ε ^ 2 - r ^ 2 -/ ring
          generalize √(r ^ 2 + ε ^ 2) = ρ at *
          --> ρ : ℝ;  x : deriv (ss ε) r = -2 * Fv 1 * r / ρ ^ 3;  p : 0 < ρ;  e : ε ^ 2 = ρ ^ 2 - r ^ 2
          --> ⊢ -((Fv 1 / 2 * (↑3 * (r / ρ) ^ (3 - 1) * ((1 * ρ - r * (r / ρ)) / ρ ^ 2)) + 8 * 1) * R r ^ 2 + (Fv 1 / 2 * (r / ρ) ^ 3 + 8 * r) * (↑2 * R r ^ (2 - 1) * R' r)) + 0 ≤ ca ε r * R' r ^ 2 + r ^ 2 * (-2 * Fv 1 * r / ρ ^ 3) / 2 * (R r * R' r) + (-4 + r ^ 2 * (0 - 2 * Real.pi * Fv 1 * (3 * ε ^ 2 / (4 * Real.pi * ρ ^ 5)))) * R r ^ 2
          grw [← k]
          --> ⊢ … ≤ 16 * r ^ 2 * R' r ^ 2 + … + …
          refine (le_add_of_nonneg_right (sq_nonneg (4 * r * R' r + 2 * R r))).trans (le_of_eq ?_)
          --> ⊢ … + (4 * r * R' r + 2 * R r) ^ 2 = …
          rw [e]; push_cast; field_simp; /-> ⊢ 4 * (-(R r * ((Fv 1 * 3 * r ^ 2 * (ρ ^ 2 - r ^ 2) + 2 * ρ ^ 5 * 8) * R r + 2 * r * ρ ^ 2 * (Fv 1 * r ^ 2 + 2 * ρ ^ 3 * 8) * R' r)) + 2 * ρ ^ 5 * 0 + 2 * ρ ^ 5 * (r * R' r * 4 + 2 * R r) ^ 2) = 2 * (r ^ 2 * ρ ^ 2 * R' r * 4 * (ρ ^ 3 * R' r * 16 + -(Fv 1 * r * R r)) + R r ^ 2 * (-(ρ ^ 5 * 4 ^ 2) + r ^ 2 * (ρ ^ 5 * 0 * 4 - Fv 1 * 2 * 3 * (ρ ^ 2 - r ^ 2)))) -/ ring⟩
      --> this : -((Fv 1 / 2 * (gr (0 + 1) / √(gr (0 + 1) ^ 2 + ε ^ 2)) ^ 3 + 8 * gr (0 + 1)) * R (gr (0 + 1)) ^ 2) - -((Fv 1 / 2 * (gr 0 / √(gr 0 ^ 2 + ε ^ 2)) ^ 3 + 8 * gr 0) * R (gr 0) ^ 2) + ∫ (r : ℝ) in gr 0..gr (0 + 1), 0 ≤ ∫ (r : ℝ) in gr 0..gr (0 + 1), rad ε l r (R r) (R' r)
      have k : (gr 1 / √(gr 1 ^ 2 + ε ^ 2)) ^ 3 ≤ 1 := pow_le_one₀ (by positivity) (div_le_one_of_le₀ (Real.le_sqrt_of_sq_le (le_add_of_nonneg_right (by positivity))) (by positivity))
      simp only [bdry, gr0 B, zero_add, intervalIntegral.integral_zero, zero_div] at this ⊢
      --> this : -((Fv 1 / 2 * (gr 1 / √(gr 1 ^ 2 + ε ^ 2)) ^ 3 + 8 * gr 1) * R (gr 1) ^ 2) - -((Fv 1 / 2 * 0 ^ 3 + 8 * 0) * R 0 ^ 2) + 0 ≤ ∫ (r : ℝ) in 0..gr 1, rad ε l r (R r) (R' r)
      --> ⊢ p * (gr 1 * R (gr 1)) ^ 2 ≤ (∫ (r : ℝ) in 0..gr 1, rad ε l r (R r) (R' r)) + (Sg 1 * gr 1 + Fv 1) / 2 * R (gr 1) ^ 2
      linear_combination this + mul_le_mul_of_nonneg_right Y1 (by positivity : 0 ≤ gr 1 * R (gr 1) ^ 2) + mul_le_mul_of_nonneg_right k (by positivity : 0 ≤ Fv 1 / 2 * R (gr 1) ^ 2)
theorem ray_last (d : ∀ r, HasDerivAt R (R' r) r) (I : Integrable fun r => rad ε l r (R r) (R' r)) (Y4 : ∀ a < nc + 1, a < n1 ∨ epa a / 2 ≤ Uc l a) :
    (∫ r in gr 0..gr n1, rad ε l r (R r) (R' r)) + bdry R n1 ≤ ∫ r in Set.Ioi 0, rad ε l r (R r) (R' r) := by
  have n := B.1.2.1; have n0 := B.1.1
  --> n : n1 < nc;  n0 : 1 ≤ n1
  have tail (a) (a1 : n1 ≤ a) (a2 : a ≤ nc) (r u v : ℝ) : 0 ≤ (sig a r + slF a) / 2 * v ^ 2 + (sig' a r - 0) / 2 * (u * v) + Uc l a * u ^ 2 := by
    obtain ⟨x, y, p, z, -⟩ := sig_last B a1 a2 r
    --> x : sig a r = epa a * (r - gr (a + 1)) ^ 2;  y : sig' a r = 2 * epa a * (r - gr (a + 1))
    --> p : 0 ≤ epa a;  z : slF a = 0
    rw [x, y, z]
    --> ⊢ 0 ≤ (epa a * (r - gr (a + 1)) ^ 2 + 0) / 2 * v ^ 2 + (2 * epa a * (r - gr (a + 1)) - 0) / 2 * (u * v) + Uc l a * u ^ 2
    linarith only [mul_nonneg p (sq_nonneg ((r - gr (a + 1)) * v + u)), mul_le_mul_of_nonneg_right ((Y4 a (by omega)).resolve_left (by omega)) (sq_nonneg u)]
  have last := u_form B d I n0 n 0 (continuous_const (y := 0)) fun r _ => tail n1 le_rfl n.le _ _ _
  --> last : bdry R n1 - bdry R (n1 + 1) + 0 / 4 * ((gr (n1 + 1) * R (gr (n1 + 1))) ^ 2 - (gr n1 * R (gr n1)) ^ 2) + ∫ (r : ℝ) in gr n1..gr (n1 + 1), 0 ≤ ∫ (r : ℝ) in gr n1..gr (n1 + 1), rad ε l r (R r) (R' r)
  have b0 : bdry R (n1 + 1) = 0 := by simp [bdry, far_zero B (Nat.lt_succ_self _) n]
  have out : 0 ≤ ∫ r in Set.Ioi (gr (n1 + 1)), rad ε l r (R r) (R' r) := by
    refine integral_nonneg_of_ae ?_
    --> ⊢ 0 ≤ᵐ[volume.restrict (Set.Ioi (gr (n1 + 1)))] fun r => rad ε l r (R r) (R' r)
    filter_upwards [ae_restrict_of_ae_restrict_of_subset (Set.Ioi_subset_Ioi (gr_nonneg B (a := n1 + 1) (by omega))) ae_ok', ae_restrict_mem measurableSet_Ioi] with r o h
    --> r : ℝ;  o : ok r;  h : r ∈ Set.Ioi (gr (n1 + 1))  ⊢ 0 r ≤ rad ε l r (R r) (R' r)
    have c : n1 < cell r := Nat.le_findGreatest (P := fun a => gr a < r) n h
    have z := far_zero B c (cell_le r)
    --> z : Fv (cell r) = 0 ∧ Fv (cell r + 1) = 0 ∧ Sg (cell r) = 0 ∧ Sg (cell r + 1) = 0 ∧ epa (cell r) = 0
    have U := (Y4 _ (Nat.lt_succ_of_le (cell_le r))).resolve_left (by omega)
    --> U : epa (cell r) / 2 ≤ Uc l (cell r)
    simp only [z, zero_div] at U
    --> U : 0 ≤ Uc l (cell r)
    obtain ⟨x, y, -⟩ := der_out (ε := ε) B o (by omega)
    --> x : deriv (bb ε) r = (slF (cell r) - bb ε r) / r
    --> y : deriv (ss ε) r = sig' (cell r) r + 2 * ((slF (cell r) - bb ε r) / r)
    simp [rad, ca, cb, UU, spk, x, y, ww_far B o c, val_far B o.1 c, sig', slF, slS, z, show cell r ≠ 0 by omega]
    --> ⊢ 0 ≤ r ^ 2 * Uc l (cell r) * R r ^ 2
    positivity
  rw [← intervalIntegral.integral_interval_add_Ioi (b := gr (n1 + 1)) I.integrableOn I.integrableOn,
    ← intervalIntegral.integral_add_adjacent_intervals (b := gr n1) (c := gr (n1 + 1)) I.intervalIntegrable I.intervalIntegrable]
  --> ⊢ … ≤ ((∫ (x : ℝ) in 0..gr n1, rad ε l x (R x) (R' x)) + ∫ (x : ℝ) in gr n1..gr (n1 + 1), rad ε l x (R x) (R' x)) + ∫ (x : ℝ) in Set.Ioi (gr (n1 + 1)), rad ε l x (R x) (R' x) ∂volume
  rw [gr0 B]; rw [intervalIntegral.integral_zero] at last
  --> last : bdry R n1 - bdry R (n1 + 1) + 0 / 4 * ((gr (n1 + 1) * R (gr (n1 + 1))) ^ 2 - (gr n1 * R (gr n1)) ^ 2) + 0 ≤ ∫ (r : ℝ) in gr n1..gr (n1 + 1), rad ε l r (R r) (R' r)
  --> ⊢ (∫ (r : ℝ) in 0..gr n1, rad ε l r (R r) (R' r)) + bdry R n1 ≤ …
  linarith only [last, b0, out]

theorem ray (Y : RayN.Facts) (e0 : 0 < ε) (e1 : ε ≤ gr 1 ^ 2) (hl : l = 1) (t : Test R) :
    0 ≤ (∫ r in Set.Ioi 0, rad ε l r (R r) (deriv R r)) + ∑ k ∈ Finset.range 3, (∫ r in Set.Ioi 0, chi l (cell r) k * (r * R r)) ^ 2 := by
  obtain ⟨Y1, Y2, Y3, Y4⟩ := (Y.1 l (by omega)).resolve_left (by omega)
  --> Y1 : Pq l 1 0 * gr 1 ≤ Sg 1 / 2 - 8;  Y2 : psd 4 fun i j => Ve l i j - Ve l i 9 - Ve l j 9
  --> Y3 : ∀ a < n1, a = 0 ∨ 0 ≤ aef l a ∧ psd 6 fun i j => Qe l a i j - Qe l a i 9 - Qe l a j 9
  --> Y4 : ∀ a < nc + 1, a < n1 ∨ epa a / 2 ≤ Uc l a
  have n := B.1.2.1; have n0 := B.1.1; have g := g1 B
  --> n : n1 < nc;  n0 : 1 ≤ n1;  g : 0 < gr 1
  have d (r) := (t.differentiable r).hasDerivAt
  --> d : ∀ (r : ℝ), HasDerivAt R (deriv R r) r
  have t' : Test (deriv R) := t.pd 1
  generalize deriv R = R' at *
  --> R' : ℝ → ℝ;  d : ∀ (r : ℝ), HasDerivAt R (R' r) r;  t' : Test R'
  --> ⊢ 0 ≤ (∫ (r : ℝ) in Set.Ioi 0, rad ε l r (R r) (R' r)) + …
  have c := t.continuous; have c' := t'.continuous
  --> c : Continuous R;  c' : Continuous R'
  have I : Integrable fun r => rad ε l r (R r) (R' r) := by
    obtain ⟨_, _⟩ := slow_cab B e0; have := slow_UU (l := l) e0
    --> left✝ : Slow (ca ε);  right✝ : Slow (cb ε);  this : Slow (UU ε l)
    exact Rapid.integrable (by unfold rad; /-> ⊢ Rapid fun r => ca ε r * R' r ^ 2 + cb ε r * (R r * R' r) + UU ε l r * R r ^ 2 -/ fun_prop)
  have J (k) : Integrable fun r => chi l (cell r) k * (r * R r) := ((t.rapid.slow_mul .id).slow_mul (slow_cell (chi l · k))).integrable
  let m (a k) := ∫ r in gr 0..gr a, chi l (cell r) k * (r * R r)
  have main (a) (a1 : 1 ≤ a) (a2 : a ≤ n1) : VV l a (gr a * R (gr a)) (m a 0) (m a 1) (m a 2) ≤ (∫ r in gr 0..gr a, rad ε l r (R r) (R' r)) + bdry R a := by
    induction a, a1 using Nat.le_induction with
    | base =>
      --> a2 : 1 ≤ n1
      --> ⊢ VV l 1 (gr 1 * R (gr 1)) (m 1 0) (m 1 1) (m 1 2) ≤ (∫ (r : ℝ) in gr 0..gr 1, rad ε l r (R r) (R' r)) + bdry R 1
      have m0 (k) : m 1 k = 0 := (int_cell B (a := 0) (by omega) (chi l · k) _).trans (by simp [chi])
      simp only [m0, VV]; /-> ⊢ gr 1 * R (gr 1) * (Pq l 1 0 * (gr 1 * R (gr 1)) + Pq l 1 1 * 0 + Pq l 1 2 * 0 + Pq l 1 3 * 0) + 0 * (Pq l 1 4 * 0 + Pq l 1 5 * 0 + Pq l 1 6 * 0) + 0 * (Pq l 1 7 * 0 + Pq l 1 8 * 0) + Pq l 1 9 * 0 * 0 ≤ … -/ linarith only [ray_first B e0 e1 d I Y1]
    | succ a a1 ih =>
      --> ih : a ≤ n1 → VV l a (gr a * R (gr a)) (m a 0) (m a 1) (m a 2) ≤ (∫ (r : ℝ) in gr 0..gr a, rad ε l r (R r) (R' r)) + bdry R a
      --> a2 : a + 1 ≤ n1
      --> ⊢ VV l (a + 1) (gr (a + 1) * R (gr (a + 1))) (m (a + 1) 0) (m (a + 1) 1) (m (a + 1) 2) ≤ (∫ (r : ℝ) in gr 0..gr (a + 1), rad ε l r (R r) (R' r)) + bdry R (a + 1)
      obtain ⟨p, q⟩ := (Y3 a a2).resolve_left (by omega)
      --> p : 0 ≤ aef l a;  q : psd 6 fun i j => Qe l a i j - Qe l a i 9 - Qe l a j 9
      obtain ⟨μ, hμ, le⟩ := cell_ineq (u := fun r => r * R r) (u' := fun r => R r + r * R' r) (fun r => ((hasDerivAt_id' r).fun_mul (d r)).congr_deriv (by simp))
        (by fun_prop) (gr_succ B (a := a) (by omega)) p
      --> μ : ℝ;  hμ : ∫ (r : ℝ) in gr a..gr (a + 1), r * R r = (gr (a + 1) - gr a) * μ
      --> le : (alo a + min 0 (Uc l a) * (gr (a + 1) - gr a) ^ 2) / (gr (a + 1) - gr a) * ((gr (a + 1) * R (gr (a + 1)) - gr a * R (gr a)) ^ 2 + (μ - (gr a * R (gr a) + gr (a + 1) * R (gr (a + 1))) / 2) ^ 2) + Uc l a * (gr (a + 1) - gr a) * μ ^ 2 ≤ ∫ (r : ℝ) in gr a..gr (a + 1), alo a * (R r + r * R' r) ^ 2 + Uc l a * (r * R r) ^ 2
      have uf := u_form B d I a1 (by omega) (slS a) (H := fun r => alo a * (R r + r * R' r) ^ 2 + Uc l a * (r * R r) ^ 2) (by fun_prop) fun r h => by
        --> r : ℝ;  h : r ∈ Set.Ioo (gr a) (gr (a + 1))
        --> ⊢ alo a * (R r + r * R' r) ^ 2 + Uc l a * (r * R r) ^ 2 ≤ (sig a r + slF a) / 2 * (R r + r * R' r) ^ 2 + (sig' a r - slS a) / 2 * (r * R r * (R r + r * R' r)) + Uc l a * (r * R r) ^ 2
        obtain ⟨rfl, o⟩ := in_cell B (by omega) h
        --> o : ok r;  a1 : 1 ≤ cell r
        --> ih : cell r ≤ n1 → VV l (cell r) (gr (cell r) * R (gr (cell r))) (m (cell r) 0) (m (cell r) 1) (m (cell r) 2) ≤ (∫ (r : ℝ) in gr 0..gr (cell r), rad ε l r (R r) (R' r)) + bdry R (cell r)
        --> a2 : cell r + 1 ≤ n1;  p : 0 ≤ aef l (cell r)
        --> q : psd 6 fun i j => Qe l (cell r) i j - Qe l (cell r) i 9 - Qe l (cell r) j 9
        --> hμ : ∫ (r : ℝ) in gr (cell r)..gr (cell r + 1), r * R r = (gr (cell r + 1) - gr (cell r)) * μ
        --> h : r ∈ Set.Ioo (gr (cell r)) (gr (cell r + 1))
        --> ⊢ alo (cell r) * (R r + r * R' r) ^ 2 + Uc l (cell r) * (r * R r) ^ 2 ≤ (sig (cell r) r + slF (cell r)) / 2 * (R r + r * R' r) ^ 2 + (sig' (cell r) r - slS (cell r)) / 2 * (r * R r * (R r + r * R' r)) + Uc l (cell r) * (r * R r) ^ 2
        have := (bounds_out (ε := ε) B o a1).1; rw [(der_out B o a1).2.2] at this
        --> this : wlo (cell r) ≤ sig (cell r) r - slF (cell r)
        rw [sig', show epa (cell r) = 0 from if_neg (by omega), alo]
        --> ⊢ (wlo (cell r) / 2 + slF (cell r)) * (R r + r * R' r) ^ 2 + Uc l (cell r) * (r * R r) ^ 2 ≤ … + (slS (cell r) + 0 * (2 * r - gr (cell r) - gr (cell r + 1)) - slS (cell r)) / 2 * (r * R r * (R r + r * R' r)) + Uc l (cell r) * (r * R r) ^ 2
        linarith only [mul_le_mul_of_nonneg_right this (sq_nonneg (R r + r * R' r))]
      --> uf : bdry R a - bdry R (a + 1) + slS a / 4 * ((gr (a + 1) * R (gr (a + 1))) ^ 2 - (gr a * R (gr a)) ^ 2) + ∫ (r : ℝ) in gr a..gr (a + 1), alo a * (R r + r * R' r) ^ 2 + Uc l a * (r * R r) ^ 2 ≤ ∫ (r : ℝ) in gr a..gr (a + 1), rad ε l r (R r) (R' r)
      have em (k) : m (a + 1) k = m a k + chi l a k * hc a * μ := by
        simp only [m]
        --> ⊢ ∫ (r : ℝ) in gr 0..gr (a + 1), chi l (cell r) k * (r * R r) = (∫ (r : ℝ) in gr 0..gr a, chi l (cell r) k * (r * R r)) + chi l a k * hc a * μ
        rw [← intervalIntegral.integral_add_adjacent_intervals (b := gr a) (J k).intervalIntegrable (J k).intervalIntegrable, int_cell B (by omega) (chi l · k), hμ, hc, mul_assoc]
      have := Qf_pos q (gr a * R (gr a)) (gr (a + 1) * R (gr (a + 1))) μ (m a 0) (m a 1) (m a 2)
      --> this : 0 ≤ Qf l a (gr a * R (gr a)) (gr (a + 1) * R (gr (a + 1))) μ (m a 0) (m a 1) (m a 2)
      rw [← intervalIntegral.integral_add_adjacent_intervals (b := gr a) I.intervalIntegrable I.intervalIntegrable]
      --> ⊢ … ≤ ((∫ (x : ℝ) in gr 0..gr a, rad ε l x (R x) (R' x)) + ∫ (x : ℝ) in gr a..gr (a + 1), rad ε l x (R x) (R' x)) + bdry R (a + 1)
      simp only [em, Qf, aef, hc] at this ⊢
      --> ⊢ VV l (a + 1) (gr (a + 1) * R (gr (a + 1))) (m a 0 + chi l a 0 * (gr (a + 1) - gr a) * μ) (m a 1 + chi l a 1 * (gr (a + 1) - gr a) * μ) (m a 2 + chi l a 2 * (gr (a + 1) - gr a) * μ) ≤ …
      linarith only [this, ih (by omega), le, uf]
  simp only [int_chi B, Finset.sum_range_succ, Finset.sum_range_zero]
  --> ⊢ 0 ≤ … + (0 + (∫ (r : ℝ) in gr 0..gr n1, chi l (cell r) 0 * (r * R r)) ^ 2 + (∫ (r : ℝ) in gr 0..gr n1, chi l (cell r) 1 * (r * R r)) ^ 2 + (∫ (r : ℝ) in gr 0..gr n1, chi l (cell r) 2 * (r * R r)) ^ 2)
  have M := main n1 n0 le_rfl; have V := Ve_pos Y2 (gr n1 * R (gr n1)) (m n1 0) (m n1 1) (m n1 2)
  --> M : VV l n1 (gr n1 * R (gr n1)) (m n1 0) (m n1 1) (m n1 2) ≤ (∫ (r : ℝ) in gr 0..gr n1, rad ε l r (R r) (R' r)) + bdry R n1
  --> V : 0 ≤ VV l n1 (gr n1 * R (gr n1)) (m n1 0) (m n1 1) (m n1 2) + m n1 0 ^ 2 + m n1 1 ^ 2 + m n1 2 ^ 2
  simp only [m] at M V
  --> M : VV l n1 (gr n1 * R (gr n1)) (∫ (r : ℝ) in gr 0..gr n1, chi l (cell r) 0 * (r * R r)) (∫ (r : ℝ) in gr 0..gr n1, chi l (cell r) 1 * (r * R r)) (∫ (r : ℝ) in gr 0..gr n1, chi l (cell r) 2 * (r * R r)) ≤ …
  --> V : 0 ≤ VV l n1 (gr n1 * R (gr n1)) (∫ (r : ℝ) in gr 0..gr n1, chi l (cell r) 0 * (r * R r)) (∫ (r : ℝ) in gr 0..gr n1, chi l (cell r) 1 * (r * R r)) (∫ (r : ℝ) in gr 0..gr n1, chi l (cell r) 2 * (r * R r)) + (∫ (r : ℝ) in gr 0..gr n1, chi l (cell r) 0 * (r * R r)) ^ 2 + (∫ (r : ℝ) in gr 0..gr n1, chi l (cell r) 1 * (r * R r)) ^ 2 + (∫ (r : ℝ) in gr 0..gr n1, chi l (cell r) 2 * (r * R r)) ^ 2
  linarith only [M, V, ray_last B d I Y4]
end LB
end
end

-- Module NonN
def NonN.Facts : Prop :=
  (Numerics.psd (Numerics.«KK») fun «k» «l» : ℕ => ((if («k» = «l») then ((1 : ℝ)) else (0 : ℝ)) - (∑ «a» ∈ Finset.range (Numerics.«n1»), ((1 : ℝ) * (Numerics.«Ek» «k» «l» «a»))))) ∧
  ((∀ «a» : ℕ, «a» < (Numerics.«n1») → ((0 : ℝ) < (Numerics.«wlo» «a»))) ∧ (Numerics.psd … (the rest restates the numerics in Lean)
section

end

-- Module Cl
section
noncomputable section
namespace LB
open QM Filter Topology Numerics Finset Real
variable {r ε : ℝ} {a b : ℕ} {u : Space → ℝ}

def bil (A : ℕ → ℕ → ℝ) (v w : ℕ → ℝ) : ℝ := ∑ k ∈ range KK, ∑ l ∈ range KK, v k * A k l * w l
def mu (C : ℕ → ℕ → ℝ) (v : ℕ → ℝ) (k : ℕ) : ℝ := ∑ c ∈ range KK, C k c * v c
theorem bil_self (A v) : bil A v v = quad KK A v := rfl
theorem quad_cj (A C C' : ℕ → ℕ → ℝ) (v) : quad KK (fun c d => ∑ k ∈ range KK, ∑ l ∈ range KK, C k c * A k l * C' l d) v = bil A (mu C v) (mu C' v) := by
  rw [quad_sum]; refine sum_congr rfl fun k _ => ?_
  --> k : ℕ;  x✝ : k ∈ range KK
  --> ⊢ quad KK (fun c d => ∑ l ∈ range KK, C k c * A k l * C' l d) v = ∑ l ∈ range KK, mu C v k * A k l * mu C' v l
  rw [quad_sum]; refine sum_congr rfl fun l _ => ?_
  --> l : ℕ;  x✝ : l ∈ range KK
  --> ⊢ quad KK (fun c d => C k c * A k l * C' l d) v = mu C v k * A k l * mu C' v l
  rw [quad_outer, mu, mu, sum_mul _ _ (A k l)]; congr 1; /-> ⊢ ∑ i ∈ range KK, C k i * A k l * v i = ∑ i ∈ range KK, C k i * v i * A k l -/ exact sum_congr rfl fun _ _ => by ring
theorem bil_sum (s : Finset ℕ) (w : ℕ → ℝ) (x y) : bil (fun k l => ∑ a ∈ s, w a * Ek k l a) x y = ∑ a ∈ s, w a * bil (Ek · · a) x y := by
  simp only [bil, mul_sum, sum_mul]; rw [sum_comm (s := s)]; refine sum_congr rfl fun _ _ => ?_
  --> x✝¹ : ℕ;  x✝ : x✝¹ ∈ range KK
  --> ⊢ ∑ x_1 ∈ range KK, ∑ i ∈ s, x x✝¹ * (w i * Ek x✝¹ x_1 i) * y x_1 = ∑ x_1 ∈ s, ∑ i ∈ range KK, w x_1 * (x x✝¹ * Ek x✝¹ i x_1 * y i)
  rw [sum_comm (s := s)]; /-> ⊢ … = ∑ y_1 ∈ range KK, ∑ x_1 ∈ s, w x_1 * (x x✝¹ * Ek x✝¹ y_1 x_1 * y y_1) -/ exact sum_congr rfl fun _ _ => sum_congr rfl fun _ _ => by ring
abbrev CL := ℕ → ℝ × ℝ
def ln (p : ℝ × ℝ) (a : ℕ) (r : ℝ) : ℝ := p.1 + p.2 * (r - mid a)
def cut (G : ℕ → ℝ → ℝ) (r : ℝ) : ℝ := if 1 ≤ cell r ∧ cell r < n1 then G (cell r) r else 0
def pw (L : CL) : ℝ → ℝ := cut fun a => ln (L a) a
def oc (L : CL) (y : Space) : ℝ := pw L ‖y‖ / ‖y‖
def el (L : CL) (u : Space → ℝ) : ℝ := ∫ y, oc L y * u y
def sqc (a : ℕ) (p : ℝ × ℝ) : ℝ := hw a * (p.1 ^ 2 + p.2 ^ 2 * hc a ^ 2 / 12)
def bs (k : ℕ) : CL := fun a => (Numerics.em k a, es k a)
def cmb (w : ℕ → ℕ → ℝ) : CL := fun a => (∑ k ∈ range KK, w a k * Numerics.em k a, ∑ k ∈ range KK, w a k * es k a)
theorem bil_Ek (x y) : bil (Ek · · a) x y = hw a * ((∑ k ∈ range KK, x k * Numerics.em k a) * ∑ k ∈ range KK, y k * Numerics.em k a) +
    hw a * hc a ^ 2 / 12 * ((∑ k ∈ range KK, x k * es k a) * ∑ k ∈ range KK, y k * es k a) := by
  rw [sum_mul_sum, sum_mul_sum]; simp only [mul_sum, ← sum_add_distrib]
  --> ⊢ bil (fun x1 x2 => Ek x1 x2 a) x y = ∑ x_1 ∈ range KK, ∑ x_2 ∈ range KK, (hw a * (x x_1 * Numerics.em x_1 a * (y x_2 * Numerics.em x_2 a)) + hw a * hc a ^ 2 / 12 * (x x_1 * es x_1 a * (y x_2 * es x_2 a)))
  exact sum_congr rfl fun _ _ => sum_congr rfl fun _ _ => by simp only [Ek]; /-> x✝² : x✝³ ∈ range KK;  x✝ : x✝¹ ∈ range KK  ⊢ x x✝³ * (hw a * (Numerics.em x✝³ a * Numerics.em x✝¹ a + es x✝³ a * es x✝¹ a * hc a ^ 2 / 12)) * y x✝¹ = hw a * (x x✝³ * Numerics.em x✝³ a * (y x✝¹ * Numerics.em x✝¹ a)) + hw a * hc a ^ 2 / 12 * (x x✝³ * es x✝³ a * (y x✝¹ * es x✝¹ a)) -/ ring
theorem sqc_cmb (w) : sqc a (cmb w a) = bil (Ek · · a) (w a) (w a) := by rw [bil_Ek, sqc, cmb]; /-> ⊢ hw a * ((∑ k ∈ range KK, w a k * Numerics.em k a, ∑ k ∈ range KK, w a k * es k a).1 ^ 2 + (∑ k ∈ range KK, w a k * Numerics.em k a, ∑ k ∈ range KK, w a k * es k a).2 ^ 2 * hc a ^ 2 / 12) = hw a * ((∑ k ∈ range KK, w a k * Numerics.em k a) * ∑ k ∈ range KK, w a k * Numerics.em k a) + hw a * hc a ^ 2 / 12 * ((∑ k ∈ range KK, w a k * es k a) * ∑ k ∈ range KK, w a k * es k a) -/ ring
theorem oc_lin {L : ℕ → CL} {M : CL} (s : Finset ℕ) (c : ℕ → ℝ) (y : Space)
    (h : M (cell ‖y‖) = (∑ k ∈ s, c k * (L k (cell ‖y‖)).1, ∑ k ∈ s, c k * (L k (cell ‖y‖)).2)) : oc M y = ∑ k ∈ s, c k * oc (L k) y := by
  simp only [oc, pw, cut, ln, h]; split_ifs
  --> h✝ : 1 ≤ cell ‖y‖ ∧ cell ‖y‖ < n1
  --> ⊢ (∑ k ∈ s, c k * (L k (cell ‖y‖)).1 + (∑ k ∈ s, c k * (L k (cell ‖y‖)).2) * (‖y‖ - mid (cell ‖y‖))) / ‖y‖ = ∑ x ∈ s, c x * (((L x (cell ‖y‖)).1 + (L x (cell ‖y‖)).2 * (‖y‖ - mid (cell ‖y‖))) / ‖y‖)
  · rw [sum_mul, ← sum_add_distrib, sum_div]; /-> ⊢ ∑ i ∈ s, (c i * (L i (cell ‖y‖)).1 + c i * (L i (cell ‖y‖)).2 * (‖y‖ - mid (cell ‖y‖))) / ‖y‖ = … -/ exact sum_congr rfl fun _ _ => by ring
  --> h✝ : ¬(1 ≤ cell ‖y‖ ∧ cell ‖y‖ < n1)  ⊢ 0 / ‖y‖ = ∑ x ∈ s, c x * (0 / ‖y‖)
  · simp
theorem oc_cmb (w y) : oc (cmb w) y = ∑ k ∈ range KK, w (cell ‖y‖) k * oc (bs k) y := oc_lin _ _ _ rfl
theorem int_ln (p : ℝ × ℝ) (a) : ∫ r in gr a..gr (a + 1), ln p a r ^ 2 = hc a * (p.1 ^ 2 + p.2 ^ 2 * hc a ^ 2 / 12) := by
  have this (r : ℝ) : ln p a r ^ 2 = (p.1 - p.2 * mid a) ^ 2 + r * (2 * (p.1 - p.2 * mid a) * p.2) + p.2 ^ 2 * r ^ 2 := by unfold ln; /-> ⊢ (p.1 + p.2 * (r - mid a)) ^ 2 = … -/ ring
  simp (disch := exact Continuous.intervalIntegrable (by fun_prop) _ _) only [this, intervalIntegral.integral_add, intervalIntegral.integral_const_mul,
    intervalIntegral.integral_mul_const, integral_id, integral_pow, intervalIntegral.integral_const, smul_eq_mul]
  --> ⊢ (gr (a + 1) - gr a) * (p.1 - p.2 * mid a) ^ 2 + (gr (a + 1) ^ 2 - gr a ^ 2) / 2 * (2 * (p.1 - p.2 * mid a) * p.2) + p.2 ^ 2 * ((gr (a + 1) ^ (2 + 1) - gr a ^ (2 + 1)) / (↑2 + 1)) = …
  simp only [mid, hc]; push_cast; /-> ⊢ (gr (a + 1) - gr a) * (p.1 - p.2 * ((gr a + gr (a + 1)) / 2)) ^ 2 + (gr (a + 1) ^ 2 - gr a ^ 2) / 2 * (2 * (p.1 - p.2 * ((gr a + gr (a + 1)) / 2)) * p.2) + p.2 ^ 2 * ((gr (a + 1) ^ 3 - gr a ^ 3) / (2 + 1)) = (gr (a + 1) - gr a) * (p.1 ^ 2 + p.2 ^ 2 * (gr (a + 1) - gr a) ^ 2 / 12) -/ ring

variable (B : Base.Facts)
include B
theorem int_cut {G : ℕ → ℝ → ℝ} (I : ∀ a, IntervalIntegrable (G a) volume (gr a) (gr (a + 1))) :
    IntegrableOn (cut G) (Set.Ioi 0) ∧ ∫ r in Set.Ioi 0, cut G r = ∑ a ∈ Ico 1 n1, ∫ r in gr a..gr (a + 1), G a r := by
  have n := B.1.2.1
  --> n : n1 < nc
  have e : Set.EqOn (fun r => ∑ a ∈ Ico 1 n1, (Set.Ioc (gr a) (gr (a + 1))).indicator (G a) r) (cut G) (Set.Ioi 0) := fun r r0 => by
    --> r : ℝ;  r0 : r ∈ Set.Ioi 0
    --> ⊢ (fun r => ∑ a ∈ Ico 1 n1, (Set.Ioc (gr a) (gr (a + 1))).indicator (G a) r) r = cut G r
    rw [cut, ← if_congr mem_Ico rfl rfl, ← sum_ite_eq (Ico 1 n1) (cell r) (G · r)]
    --> ⊢ … = ∑ x ∈ Ico 1 n1, if cell r = x then G x r else 0
    refine sum_congr rfl fun a h => ?_
    --> a : ℕ;  h : a ∈ Ico 1 n1
    --> ⊢ (Set.Ioc (gr a) (gr (a + 1))).indicator (G a) r = if cell r = a then G a r else 0
    rw [mem_Ico] at h; rw [Set.indicator_apply]
    --> h : 1 ≤ a ∧ a < n1
    --> ⊢ (if r ∈ Set.Ioc (gr a) (gr (a + 1)) then G a r else 0) = if cell r = a then G a r else 0
    exact if_congr ⟨fun m => cell_eq B (by omega) m.1 fun _ => m.2, fun e => e ▸ ⟨cell_lo B r0, cell_hi (by omega)⟩⟩ rfl rfl
  have J (a) (_ : a ∈ Ico 1 n1) : IntegrableOn ((Set.Ioc (gr a) (gr (a + 1))).indicator (G a)) (Set.Ioi 0) := ((I a).1.integrable_indicator measurableSet_Ioc).integrableOn
  refine ⟨IntegrableOn.congr_fun (integrable_finsetSum _ J) e measurableSet_Ioi, ?_⟩
  --> ⊢ ∫ (r : ℝ) in Set.Ioi 0, cut G r = ∑ a ∈ Ico 1 n1, ∫ (r : ℝ) in gr a..gr (a + 1), G a r
  rw [← setIntegral_congr_fun measurableSet_Ioi e, integral_finsetSum _ J]
  --> ⊢ ∑ i ∈ Ico 1 n1, ∫ (a : ℝ) in Set.Ioi 0, (Set.Ioc (gr i) (gr (i + 1))).indicator (G i) a = …
  refine sum_congr rfl fun a h => ?_
  --> a : ℕ;  h : a ∈ Ico 1 n1
  --> ⊢ ∫ (a_1 : ℝ) in Set.Ioi 0, (Set.Ioc (gr a) (gr (a + 1))).indicator (G a) a_1 = …
  rw [mem_Ico] at h
  --> h : 1 ≤ a ∧ a < n1
  rw [setIntegral_indicator measurableSet_Ioc, intervalIntegral.integral_of_le (gr_succ B (by omega)).le,
    Set.inter_eq_right.2 (Set.Ioc_subset_Ioi_self.trans (Set.Ioi_subset_Ioi (gr_nonneg B (by omega))))]
theorem sum_Ico1 {f : ℕ → ℝ} (h : f 0 = 0) : ∑ a ∈ range n1, f a = ∑ a ∈ Ico 1 n1, f a := by
  rw [range_eq_Ico, sum_eq_sum_Ico_succ_bot B.1.1, h, zero_add]
theorem rapid_oc (L) : Rapid (oc L) := by
  let C : ContDiffBump (0 : Space) := ⟨4, 5, by norm_num, by norm_num⟩
  have tC : Test (C : Space → ℝ) := ⟨C.contDiff, C.hasCompactSupport⟩
  have s : Slow fun y : Space => c1 (fun a => if 1 ≤ a ∧ a < n1 then 1 else 0) y * (c1 (fun a => (L a).1) y + c1 (fun a => (L a).2) y * (‖y‖ - c1 mid y)) * (max ‖y‖ (gr 1))⁻¹ :=
    Slow.mul (by fun_prop) (Tempered.inv (by fun_prop) (g1 B) fun _ => le_max_right _ _).slow
  convert tC.rapid.mul_slow s using 2 with y
  --> y : Space
  --> ⊢ oc L y = ↑C y * (c1 (fun a => if 1 ≤ a ∧ a < n1 then 1 else 0) y * (c1 (fun a => (L a).1) y + c1 (fun a => (L a).2) y * (‖y‖ - c1 mid y)) * (max ‖y‖ (gr 1))⁻¹)
  simp only [oc, pw, cut, c1]; split_ifs with h; swap; /-> h : ¬(1 ≤ cell ‖y‖ ∧ cell ‖y‖ < n1)  ⊢ 0 / ‖y‖ = ↑C y * (0 * ((L (cell ‖y‖)).1 + (L (cell ‖y‖)).2 * (‖y‖ - mid (cell ‖y‖))) * (max ‖y‖ (gr 1))⁻¹) -/ · simp
  --> h : 1 ≤ cell ‖y‖ ∧ cell ‖y‖ < n1
  --> ⊢ ln (L (cell ‖y‖)) (cell ‖y‖) ‖y‖ / ‖y‖ = ↑C y * (1 * ((L (cell ‖y‖)).1 + (L (cell ‖y‖)).2 * (‖y‖ - mid (cell ‖y‖))) * (max ‖y‖ (gr 1))⁻¹)
  have lo : gr (cell ‖y‖) < ‖y‖ := Nat.findGreatest_of_ne_zero (P := fun a => gr a < ‖y‖) rfl (Nat.ne_of_gt h.1)
  rw [C.one_of_mem_closedBall (by simpa using mt (far_cell B) h.2.not_gt), max_eq_left ((gr_le B h.1 (by have := cell_le ‖y‖; omega)).trans lo.le), ln]; /-> ⊢ … / ‖y‖ = 1 * (1 * ((L (cell ‖y‖)).1 + (L (cell ‖y‖)).2 * (‖y‖ - mid (cell ‖y‖))) * ‖y‖⁻¹) -/ ring
theorem el_polar (L) (t : Test u) : el L u = 4 * π * ∫ r in Set.Ioi 0, cut (fun a r => ln (L a) a r * (r * ∫ ω, u (r • ω) ∂nu)) r := by
  rw [el, polar ((rapid_oc B L).mul_slow t.slow).integrable]; congr 1
  --> ⊢ ∫ (r : ℝ) in Set.Ioi 0, r ^ 2 * ∫ (ω : Space), oc L (r • ω) * u (r • ω) ∂nu = …
  refine setIntegral_congr_fun measurableSet_Ioi fun r (r0 : 0 < r) => ?_
  --> r : ℝ;  r0 : 0 < r
  --> ⊢ r ^ 2 * ∫ (ω : Space), oc L (r • ω) * u (r • ω) ∂nu = cut (fun a r => ln (L a) a r * (r * ∫ (ω : Space), u (r • ω) ∂nu)) r
  rw [integral_congr_ae (g := fun ω => pw L r / r * u (r • ω)) (nu_norm.mono fun ω h => by simp only [oc, norm_ray r0.le h]), integral_const_mul]
  --> ⊢ r ^ 2 * (pw L r / r * ∫ (a : Space), u (r • a) ∂nu) = …
  simp only [pw, cut]; split_ifs
  --> h✝ : 1 ≤ cell r ∧ cell r < n1
  --> ⊢ r ^ 2 * (ln (L (cell r)) (cell r) r / r * ∫ (a : Space), u (r • a) ∂nu) = ln (L (cell r)) (cell r) r * (r * ∫ (a : Space), u (r • a) ∂nu)
  · field_simp
  --> h✝ : ¬(1 ≤ cell r ∧ cell r < n1)  ⊢ r ^ 2 * (0 / r * ∫ (a : Space), u (r • a) ∂nu) = 0
  · simp
theorem oc_sq (L) : ∫ y, oc L y ^ 2 = 4 * π * ∑ a ∈ range n1, sqc a (L a) := by
  rw [polar (rapid_oc B L).memLp.integrable_sq]; congr 1
  --> ⊢ ∫ (r : ℝ) in Set.Ioi 0, r ^ 2 * ∫ (ω : Space), oc L (r • ω) ^ 2 ∂nu = ∑ a ∈ range n1, sqc a (L a)
  rw [setIntegral_congr_fun (g := cut fun a r => ln (L a) a r ^ 2) measurableSet_Ioi fun r (r0 : 0 < r) => by
    --> r : ℝ;  r0 : 0 < r
    --> ⊢ r ^ 2 * ∫ (ω : Space), oc L (r • ω) ^ 2 ∂nu = cut (fun a r => ln (L a) a r ^ 2) r
    rw [nu_const (c := (pw L r / r) ^ 2) fun ω h => by rw [oc, norm_ray r0.le h]]; simp only [pw, cut]; split_ifs; field_simp; /-> h✝ : ¬(1 ≤ cell r ∧ cell r < n1)  ⊢ r ^ 2 * (0 / r) ^ 2 = 0 -/ simp,
    (int_cut B fun a => Continuous.intervalIntegrable (by unfold ln; fun_prop) _ _).2, sum_Ico1 B (by simp [sqc, hw])]
  --> ⊢ ∑ a ∈ Ico 1 n1, ∫ (r : ℝ) in gr a..gr (a + 1), ln (L a) a r ^ 2 = ∑ a ∈ Ico 1 n1, sqc a (L a)
  exact sum_congr rfl fun a h => by rw [int_ln, sqc, show hw a = hc a from if_pos (mem_Ico.1 h)]
theorem el_lin {ι : Type} {L : ι → CL} {M : CL} (t : Test u) (s : Finset ι) (c : ι → ℝ) (h : ∀ y, oc M y = ∑ k ∈ s, c k * oc (L k) y) : el M u = ∑ k ∈ s, c k * el (L k) u := by
  simp only [el, h, sum_mul, mul_assoc, ← integral_const_mul]
  --> ⊢ ∫ (y : Space), ∑ x ∈ s, c x * (oc (L x) y * u y) = ∑ k ∈ s, ∫ (a : Space), c k * (oc (L k) a * u a)
  exact integral_finsetSum _ fun k _ => ((rapid_oc B _).mul_slow t.slow).integrable.const_mul _
theorem el_cmb {ι : Type} {w : ι → ℕ → ℕ → ℝ} {m : ℕ → ℕ → ℝ} (t : Test u) (s : Finset ι) (c : ι → ℝ) (h : ∀ a ≤ nc, ∀ l, m a l = ∑ k ∈ s, c k * w k a l) :
    el (cmb m) u = ∑ k ∈ s, c k * el (cmb (w k)) u :=
  el_lin B t s c fun y => by simp only [oc_cmb, h _ (cell_le _), sum_mul, mul_sum, mul_assoc]; /-> ⊢ ∑ x ∈ range KK, ∑ x_1 ∈ s, c x_1 * (w x_1 (cell ‖y‖) x * oc (bs x) y) = ∑ x ∈ s, ∑ i ∈ range KK, c x * (w x (cell ‖y‖) i * oc (bs i) y) -/ exact sum_comm
theorem el_add (t : Test u) (w m : ℕ → ℕ → ℝ) : el (cmb fun a k => w a k + m a k) u = el (cmb w) u + el (cmb m) u := by
  simpa using el_cmb B (w := ![w, m]) (m := fun a k => w a k + m a k) t .univ 1 (by simp)

theorem oc_smooth (v : ℕ → ℝ) : Trial (oc (cmb fun _ => v)) ∧ ∃ g : ℝ → ℝ, Tempered g ∧ (oc (cmb fun _ => v) = fun y => g ‖y‖) ∧
    ∀ r, ok r → r ^ 2 * deriv g r = cut (fun a _ => (cmb (fun _ => v) a).2 * mid a - (cmb (fun _ => v) a).1) r := by
  have n := B.1.2.1; have d0 := g1 B
  --> n : n1 < nc;  d0 : 0 < gr 1
  let E (i) := ∑ k ∈ range KK, v k * nd k i
  have E0 (i) (h : ¬(1 < i ∧ i < n1)) : E i = 0 := by simp only [E, nd, if_neg h]; /-> ⊢ ∑ x ∈ range KK, v x * 0 = 0 -/ simp
  have plE {r} (r0 : 0 < r) : pl E r = pw (cmb fun _ => v) r := by
    rw [pl_eq B (by rw [E0, E0] <;> omega) r0, pw, cut]; split_ifs with h
    --> h : 1 ≤ cell r ∧ cell r < n1  ⊢ lin E (cell r) r = ln (cmb (fun x => v) (cell r)) (cell r) r
    · have := sub_pos.2 (gr_succ B (a := cell r) (by omega))
      --> this : 0 < gr (cell r + 1) - gr (cell r)
      simp only [lin, ln, cmb, E, ← sum_sub_distrib, sum_div, sum_mul, ← sum_add_distrib]
      --> ⊢ ∑ x ∈ range KK, (v x * nd x (cell r) + (v x * nd x (cell r + 1) - v x * nd x (cell r)) / (gr (cell r + 1) - gr (cell r)) * (r - gr (cell r))) = ∑ x ∈ range KK, (v x * Numerics.em x (cell r) + v x * es x (cell r) * (r - mid (cell r)))
      exact sum_congr rfl fun k _ => by simp only [Numerics.em, es, hc, mid]; field_simp; /-> k : ℕ;  x✝ : k ∈ range KK  ⊢ v k * (nd k (cell r) * (gr (cell r + 1) - gr (cell r)) + (nd k (cell r + 1) - nd k (cell r)) * (r - gr (cell r))) * 2 = v k * ((gr (cell r + 1) - gr (cell r)) * (nd k (cell r) + nd k (cell r + 1)) + (nd k (cell r + 1) - nd k (cell r)) * (r * 2 - (gr (cell r) + gr (cell r + 1)))) -/ ring
    --> h : ¬(1 ≤ cell r ∧ cell r < n1)  ⊢ lin E (cell r) r = 0
    · rw [lin, E0, E0] <;> first | omega | simp
  --> plE : ∀ {r : ℝ}, 0 < r → pl E r = pw (cmb fun x => v) r
  have c0 {r} (h : r ≤ gr 1) : cell r = 0 := Nat.le_zero.1 ((cell_mono h).trans (cell_eq B (Nat.zero_le _) (by rwa [gr0 B]) fun _ => le_rfl).le)
  have e (r) : pw (cmb fun _ => v) r / r = pl E (max r (gr 1)) * (max r (gr 1))⁻¹ := by
    rcases le_total r (gr 1) with h | h
    --> h : r ≤ gr 1
    · simp [h, plE d0, pw, cut, c0 h, c0 le_rfl]
    --> h : gr 1 ≤ r
    · rw [max_eq_left h, plE (d0.trans_le h), div_eq_mul_inv]
  --> e : ∀ (r : ℝ), pw (cmb fun x => v) r / r = pl E (max r (gr 1)) * (max r (gr 1))⁻¹
  have t : Tempered fun r => pw (cmb fun _ => v) r / r := by
    simp only [e]; /-> ⊢ Tempered fun r => pl E (max r (gr 1)) * (max r (gr 1))⁻¹ -/ exact Tempered.mul (by unfold pl clamp; fun_prop) (.inv (by fun_prop) d0 fun _ => le_max_right _ _)
  --> t : Tempered fun r => pw (cmb fun x => v) r / r
  refine ⟨?_, _, t, rfl, fun r o => ?_⟩
  --> ⊢ Trial (oc (cmb fun x => v))
  · let C : ContDiffBump (0 : Space) := ⟨4, 5, by norm_num, by norm_num⟩
    have tC : Test (C : Space → ℝ) := ⟨C.contDiff, C.hasCompactSupport⟩
    convert tC.trial.mul_tempered (g := oc (cmb fun _ => v)) (t.comp (by fun_prop)) using 2 with y
    --> y : Space  ⊢ oc (cmb fun x => v) y = ↑C y * oc (cmb fun x => v) y
    rcases le_or_gt ‖y‖ 4 with h | h
    --> h : ‖y‖ ≤ 4
    · rw [C.one_of_mem_closedBall (by simpa using h), one_mul]
    --> h : 4 < ‖y‖
    · simp [oc, pw, cut, (far_cell B h).not_gt]
  --> r : ℝ;  o : ok r  ⊢ r ^ 2 * deriv (fun r => pw (cmb fun x => v) r / r) r = …
  generalize cmb (fun _ => v) = L
  --> L : CL  ⊢ r ^ 2 * deriv (fun r => pw L r / r) r = cut (fun a x => (L a).2 * mid a - (L a).1) r
  have r0 := o.1
  --> r0 : 0 < r
  rw [EventuallyEq.deriv_eq (f := fun t => (if 1 ≤ cell r ∧ cell r < n1 then ln (L (cell r)) (cell r) t else 0) / t) ((cell_near B o).mono fun t h => by simp only [pw, cut, h.2]), cut]
  --> ⊢ r ^ 2 * deriv (fun t => (if 1 ≤ cell r ∧ cell r < n1 then ln (L (cell r)) (cell r) t else 0) / t) r = if 1 ≤ cell r ∧ cell r < n1 then (L (cell r)).2 * mid (cell r) - (L (cell r)).1 else 0
  split_ifs; swap; /-> h✝ : ¬(1 ≤ cell r ∧ cell r < n1)  ⊢ r ^ 2 * deriv (fun t => 0 / t) r = 0 -/ · simp
  --> h✝ : 1 ≤ cell r ∧ cell r < n1
  --> ⊢ r ^ 2 * deriv (fun t => ln (L (cell r)) (cell r) t / t) r = (L (cell r)).2 * mid (cell r) - (L (cell r)).1
  unfold ln
  --> ⊢ r ^ 2 * deriv (fun t => ((L (cell r)).1 + (L (cell r)).2 * (t - mid (cell r))) / t) r = …
  rw [(((((hasDerivAt_id' r).sub_const _).const_mul _).const_add _).fun_div (hasDerivAt_id' r) r0.ne').deriv]; field_simp; /-> ⊢ r * (L (cell r)).2 - ((L (cell r)).1 + (L (cell r)).2 * (r - mid (cell r))) = … -/ ring

theorem kin_fun (v : ℕ → ℝ) (t : Test u) {R : ℝ → ℝ} (tR : Test R) (dR : ∀ r, deriv R r = ∫ ω, pd ω u (r • ω) ∂nu) :
    ∫ y, ∑ k, pd (QM.unit k) (oc (cmb fun _ => v)) y * pd (QM.unit k) u y =
      4 * π * ∑ a ∈ Ico 1 n1, ((cmb (fun _ => v) a).2 * mid a - (cmb (fun _ => v) a).1) * (R (gr (a + 1)) - R (gr a)) := by
  obtain ⟨tr, g, tg, e, d⟩ := oc_smooth B v
  --> tr : Trial (oc (cmb fun x => v));  g : ℝ → ℝ;  tg : Tempered g
  --> e : oc (cmb fun x => v) = fun y => g ‖y‖
  --> d : ∀ (r : ℝ), ok r → r ^ 2 * deriv g r = cut (fun a x => (cmb (fun x => v) a).2 * mid a - (cmb (fun x => v) a).1) r
  have c : Continuous (deriv R) := (tR.pd 1).continuous
  have sg := slow_deriv tg
  --> sg : Slow (deriv g)
  rw [e, integral_congr_ae (g := fun y => deriv g ‖y‖ * ∑ k, dk k y * pd (QM.unit k) u y) ((ae_radial tg).mono fun y h => by simp only [h.2, mul_sum, mul_assoc]),
    polar (Rapid.integrable (by fun_prop))]; congr 1
  --> ⊢ ∫ (r : ℝ) in Set.Ioi 0, r ^ 2 * ∫ (ω : Space), deriv g ‖r • ω‖ * ∑ k, dk k (r • ω) * pd (unit k) u (r • ω) ∂nu = …
  rw [integral_congr_ae (g := cut fun a r => ((cmb (fun _ => v) a).2 * mid a - (cmb (fun _ => v) a).1) * deriv R r),
    (int_cut B fun a => Continuous.intervalIntegrable (by fun_prop) _ _).2]
  --> ⊢ ∑ a ∈ Ico 1 n1, ∫ (r : ℝ) in gr a..gr (a + 1), … * deriv R r = ∑ a ∈ Ico 1 n1, ((cmb (fun x => v) a).2 * mid a - (cmb (fun x => v) a).1) * (R (gr (a + 1)) - R (gr a))
  · exact sum_congr rfl fun a _ => by rw [intervalIntegral.integral_const_mul, intervalIntegral.integral_deriv_eq_sub (fun _ _ => tR.differentiableAt) (c.intervalIntegrable _ _)]
  --> ⊢ (fun r => …) =ᵐ[volume.restrict (Set.Ioi 0)] cut fun a r => … * deriv R r
  filter_upwards [ae_ok'] with r o
  --> r : ℝ;  o : ok r  ⊢ … = cut (fun a r => …) r
  have r0 := o.1
  --> r0 : 0 < r
  rw [integral_congr_ae (g := fun ω => deriv g r * pd ω u (r • ω)) (nu_norm.mono fun ω h => by
    --> ω : Space;  h : ‖ω‖ = 1
    --> ⊢ deriv g ‖r • ω‖ * ∑ k, dk k (r • ω) * pd (unit k) u (r • ω) = (fun ω => deriv g r * pd ω u (r • ω)) ω
    simp only [dk, norm_ray r0.le h, Sphere.pd_eq_sum ω u]; simp [r0.ne']), integral_const_mul, ← mul_assoc, d r o, ← dR]
  --> ⊢ cut (fun a x => (cmb (fun x => v) a).2 * mid a - (cmb (fun x => v) a).1) r * deriv R r = …
  simp only [cut, ite_mul, zero_mul]
end LB
end
end

-- Module Ray0
section
noncomputable section
namespace LB
open QM Filter Topology Numerics Finset Real
variable {r ε : ℝ} {a : ℕ} {R : ℝ → ℝ}

theorem cell_lin {u u' : ℝ → ℝ} (hu : ∀ r, HasDerivAt u (u' r) r) (c : Continuous u') (l : gr a < gr (a + 1)) {θ : ℝ} (θ0 : 0 < θ) (p : ℝ × ℝ) :
    2 * p.1 * ∫ r in gr a..gr (a + 1), u r ≤ 2 * (∫ r in gr a..gr (a + 1), ln p a r * u r) + θ * (∫ r in gr a..gr (a + 1), u' r ^ 2) + hc a ^ 5 / (64 * θ) * p.2 ^ 2 := by
  have cu : Continuous u := continuous_iff_continuousAt.2 fun r => (hu r).continuousAt
  have cl : Continuous (ln p a) := by unfold ln; /-> ⊢ Continuous fun r => p.1 + p.2 * (r - mid a) -/ fun_prop
  have d (r) := ((((hasDerivAt_id' r).sub_const (gr a)).fun_mul ((hasDerivAt_id' r).sub_const (gr (a + 1)))).const_mul p.2).fun_mul (hu r)
  --> d : ∀ (r : ℝ), HasDerivAt (fun i => p.2 * ((i - gr a) * (i - gr (a + 1))) * u i) (p.2 * (1 * (r - gr (a + 1)) + (r - gr a) * 1) * u r + p.2 * ((r - gr a) * (r - gr (a + 1))) * u' r) r
  have := intervalIntegral.sub_le_integral_of_hasDeriv_right_of_le (φ := fun r => 2 * (ln p a r * u r) + θ * u' r ^ 2 + hc a ^ 4 / (64 * θ) * p.2 ^ 2 - 2 * p.1 * u r) l.le
    (fun r _ => (d r).continuousAt.continuousWithinAt) (fun r _ => (d r).hasDerivWithinAt) (Continuous.integrableOn_Icc (by fun_prop)) fun r m => by
      --> r : ℝ;  m : r ∈ Set.Ioo (gr a) (gr (a + 1))
      --> ⊢ p.2 * (1 * (r - gr (a + 1)) + (r - gr a) * 1) * u r + p.2 * ((r - gr a) * (r - gr (a + 1))) * u' r ≤ 2 * (ln p a r * u r) + θ * u' r ^ 2 + hc a ^ 4 / (64 * θ) * p.2 ^ 2 - 2 * p.1 * u r
      have x := sub_pos.2 m.1; have y := sub_pos.2 m.2
      --> x : 0 < r - gr a;  y : 0 < gr (a + 1) - r
      refine (le_add_of_nonneg_right (by positivity : 0 ≤ ((2 * θ * u' r + p.2 * (r - gr a) * (gr (a + 1) - r)) ^ 2 +
        p.2 ^ 2 * (r - mid a) ^ 2 * (hc a ^ 2 / 4 + (r - gr a) * (gr (a + 1) - r))) / (4 * θ))).trans (le_of_eq ?_)
      --> ⊢ … + ((2 * θ * u' r + p.2 * (r - gr a) * (gr (a + 1) - r)) ^ 2 + p.2 ^ 2 * (r - mid a) ^ 2 * (hc a ^ 2 / 4 + (r - gr a) * (gr (a + 1) - r))) / (4 * θ) = …
      simp only [ln, mid, hc]; field_simp; ring
  --> this : p.2 * ((gr (a + 1) - gr a) * (gr (a + 1) - gr (a + 1))) * u (gr (a + 1)) - p.2 * ((gr a - gr a) * (gr a - gr (a + 1))) * u (gr a) ≤ ∫ (y : ℝ) in gr a..gr (a + 1), 2 * (ln p a y * u y) + θ * u' y ^ 2 + hc a ^ 4 / (64 * θ) * p.2 ^ 2 - 2 * p.1 * u y
  simp (disch := exact Continuous.intervalIntegrable (by fun_prop) _ _) only [intervalIntegral.integral_add, intervalIntegral.integral_sub] at this
  --> this : … ≤ (((∫ (x : ℝ) in gr a..gr (a + 1), 2 * (ln p a x * u x)) + ∫ (x : ℝ) in gr a..gr (a + 1), θ * u' x ^ 2) + ∫ (x : ℝ) in gr a..gr (a + 1), hc a ^ 4 / (64 * θ) * p.2 ^ 2) - ∫ (x : ℝ) in gr a..gr (a + 1), 2 * p.1 * u x
  rw [intervalIntegral.integral_const, ← hc.eq_1] at this
  --> this : p.2 * (hc a * (gr (a + 1) - gr (a + 1))) * u (gr (a + 1)) - … ≤ … + hc a • (hc a ^ 4 / (64 * θ) * p.2 ^ 2) - …
  simp only [intervalIntegral.integral_const_mul, smul_eq_mul] at this
  --> this : … ≤ ((2 * ∫ (x : ℝ) in gr a..gr (a + 1), ln p a x * u x) + θ * ∫ (x : ℝ) in gr a..gr (a + 1), u' x ^ 2) + hc a * (hc a ^ 4 / (64 * θ) * p.2 ^ 2) - 2 * p.1 * ∫ (x : ℝ) in gr a..gr (a + 1), u x
  linear_combination this

def sv (F : ℕ → ℕ → ℝ) (v : ℕ → ℝ) (a : ℕ) : ℝ := ∑ s ∈ range SS, F a s * v s
theorem ldl (h1 : 0 < d1 a) (h2 : 0 < d2 a) (h3 : 0 < d3 a) (u m w x y z : ℝ) :
    0 ≤ kq a * ((w - u) ^ 2 + (m - (u + w) / 2) ^ 2) + slS a / 4 * (w ^ 2 - u ^ 2) + (Uc 0 a * hc a + dU a * hc a ^ 2) * m ^ 2 + Pq 0 a 0 * u ^ 2 - Pq 0 (a + 1) 0 * w ^ 2 +
      2 * (x * u + (y - kq a / 2 / d1 a * x) * m + (z - 3 / 4 * kq a / d1 a * x - mv2 a / d2 a * y) * w) + 1 / d1 a * x ^ 2 + 1 / d2 a * y ^ 2 + 1 / d3 a * z ^ 2 := by
  have k {d : ℝ} (h : 0 < d) (u x : ℝ) : 0 ≤ d * u ^ 2 + 2 * x * u + x ^ 2 / d := by field_simp; /-> ⊢ 0 * d ≤ d * u * (d * u + 2 * x) + x ^ 2 -/ nlinarith [sq_nonneg (d * u + x)]
  linear_combination k h1 u (x - kq a / 2 * m - 3 / 4 * kq a * w) + k h2 m (y - mv2 a * w) + k h3 w z + u ^ 2 * d1.eq_1 a + m ^ 2 * d2.eq_1 a + w ^ 2 * d3.eq_1 a - 2 * m * w * mv2.eq_1 a

variable (B : Base.Facts) (X : NonN.Facts)
include B X
theorem ray0 (e0 : 0 < ε) (e1 : ε ≤ gr 1 ^ 2) (t : Test R) (v : ℕ → ℝ) :
    0 ≤ (∫ r in Set.Ioi 0, rad ε 0 r (R r) (deriv R r)) + 1 / Pq 0 n1 0 * sv tv v n1 ^ 2 + ∑ a ∈ Ico 1 n1, (dU a * (∫ r in gr a..gr (a + 1), r * R r) ^ 2 +
      2 * (∫ r in gr a..gr (a + 1), ln (sv F0 v a, sv F1 v a) a r * (r * R r)) + 2 * (sv Fc v a * (R (gr (a + 1)) - R (gr a))) +
      ∑ j ∈ range 4, lw (a - 1) j * sv (ll (a - 1)) v j ^ 2) := by
  obtain ⟨Y1, Y2, Y4, Y3⟩ := X.2.2.2.1
  --> Y1 : Pq 0 1 0 * gr 1 ≤ Sg 1 / 2 - 8;  Y2 : 0 < Pq 0 n1 0
  --> Y4 : ∀ a < nc + 1, a < n1 ∨ epa a / 2 ≤ Uc 0 a
  --> Y3 : ∀ a < n1, a = 0 ∨ 0 < alo a ∧ 0 ≤ ae0 a ∧ 0 < d1 a ∧ 0 < d2 a ∧ 0 < d3 a
  have n := B.1.2.1; have n0 := B.1.1
  --> n : n1 < nc;  n0 : 1 ≤ n1
  have d (r) := (t.differentiable r).hasDerivAt
  --> d : ∀ (r : ℝ), HasDerivAt R (deriv R r) r
  have t' : Test (deriv R) := t.pd 1
  generalize deriv R = R' at *
  --> R' : ℝ → ℝ;  d : ∀ (r : ℝ), HasDerivAt R (R' r) r;  t' : Test R'
  --> ⊢ 0 ≤ (∫ (r : ℝ) in Set.Ioi 0, rad ε 0 r (R r) (R' r)) + 1 / Pq 0 n1 0 * sv tv v n1 ^ 2 + …
  have c := t.continuous; have c' := t'.continuous
  --> c : Continuous R;  c' : Continuous R'
  have I : Integrable fun r => rad ε 0 r (R r) (R' r) := by
    obtain ⟨_, _⟩ := slow_cab B e0; have := slow_UU (l := 0) e0
    --> left✝ : Slow (ca ε);  right✝ : Slow (cb ε);  this : Slow (UU ε 0)
    exact Rapid.integrable (by unfold rad; /-> ⊢ Rapid fun r => ca ε r * R' r ^ 2 + cb ε r * (R r * R' r) + UU ε 0 r * R r ^ 2 -/ fun_prop)
  have main (a) (a1 : 1 ≤ a) (a2 : a ≤ n1) : Pq 0 a 0 * (gr a * R (gr a)) ^ 2 + 2 * sv tv v a * (gr a * R (gr a)) ≤ (∫ r in gr 0..gr a, rad ε 0 r (R r) (R' r)) + bdry R a +
      ∑ a ∈ Ico 1 a, (dU a * (∫ r in gr a..gr (a + 1), r * R r) ^ 2 +
      2 * (∫ r in gr a..gr (a + 1), ln (sv F0 v a, sv F1 v a) a r * (r * R r)) + 2 * (sv Fc v a * (R (gr (a + 1)) - R (gr a))) +
      ∑ j ∈ range 4, lw (a - 1) j * sv (ll (a - 1)) v j ^ 2) := by
    induction a, a1 using Nat.le_induction with
    --> a2 : 1 ≤ n1
    --> ⊢ Pq 0 1 0 * (gr 1 * R (gr 1)) ^ 2 + 2 * sv tv v 1 * (gr 1 * R (gr 1)) ≤ (∫ (r : ℝ) in gr 0..gr 1, rad ε 0 r (R r) (R' r)) + bdry R 1 + ∑ a ∈ Ico 1 1, …
    | base => simpa [sv, tv] using ray_first B e0 e1 d I Y1
    | succ a a1 ih =>
      --> ih : a ≤ n1 → Pq 0 a 0 * (gr a * R (gr a)) ^ 2 + 2 * sv tv v a * (gr a * R (gr a)) ≤ (∫ (r : ℝ) in gr 0..gr a, rad ε 0 r (R r) (R' r)) + bdry R a + ∑ a ∈ Ico 1 a, ((dU a * (∫ (r : ℝ) in gr a..gr (a + 1), r * R r) ^ 2 + 2 * ∫ (r : ℝ) in gr a..gr (a + 1), ln (sv F0 v a, sv F1 v a) a r * (r * R r)) + 2 * (sv Fc v a * (R (gr (a + 1)) - R (gr a))) + ∑ j ∈ range 4, lw (a - 1) j * sv (ll (a - 1)) v j ^ 2)
      --> a2 : a + 1 ≤ n1
      --> ⊢ Pq 0 (a + 1) 0 * (gr (a + 1) * R (gr (a + 1))) ^ 2 + 2 * sv tv v (a + 1) * (gr (a + 1) * R (gr (a + 1))) ≤ (∫ (r : ℝ) in gr 0..gr (a + 1), rad ε 0 r (R r) (R' r)) + bdry R (a + 1) + ∑ a ∈ Ico 1 (a + 1), …
      obtain ⟨A0, p, h1, h2, h3⟩ := (Y3 a a2).resolve_left (by omega)
      --> A0 : 0 < alo a;  p : 0 ≤ ae0 a;  h1 : 0 < d1 a;  h2 : 0 < d2 a;  h3 : 0 < d3 a
      have l := gr_succ B (a := a) (by omega); have g0 := gr_pos B a1 (by omega)
      --> l : gr a < gr (a + 1);  g0 : 0 < gr a
      have du (r) : HasDerivAt (fun r => r * R r) (R r + r * R' r) r := ((hasDerivAt_id' r).fun_mul (d r)).congr_deriv (by simp)
      obtain ⟨μ, hμ, le⟩ := cell_ineq du (by fun_prop) l p
      --> μ : ℝ;  hμ : ∫ (r : ℝ) in gr a..gr (a + 1), r * R r = (gr (a + 1) - gr a) * μ
      --> le : (alo a - alo a / 100000 + min 0 (Uc 0 a) * (gr (a + 1) - gr a) ^ 2) / (gr (a + 1) - gr a) * ((gr (a + 1) * R (gr (a + 1)) - gr a * R (gr a)) ^ 2 + (μ - (gr a * R (gr a) + gr (a + 1) * R (gr (a + 1))) / 2) ^ 2) + Uc 0 a * (gr (a + 1) - gr a) * μ ^ 2 ≤ ∫ (r : ℝ) in gr a..gr (a + 1), (alo a - alo a / 100000) * (R r + r * R' r) ^ 2 + Uc 0 a * (r * R r) ^ 2
      have cl := cell_lin du (by fun_prop) l (θ := alo a / 100000) (by positivity) (sv F0 v a, sv F1 v a)
      --> cl : 2 * (sv F0 v a, sv F1 v a).1 * ∫ (r : ℝ) in gr a..gr (a + 1), r * R r ≤ ((2 * ∫ (r : ℝ) in gr a..gr (a + 1), ln (sv F0 v a, sv F1 v a) a r * (r * R r)) + alo a / 100000 * ∫ (r : ℝ) in gr a..gr (a + 1), (R r + r * R' r) ^ 2) + hc a ^ 5 / (64 * (alo a / 100000)) * (sv F0 v a, sv F1 v a).2 ^ 2
      have uf := u_form B d I a1 (by omega) (slS a) (H := fun r => alo a * (R r + r * R' r) ^ 2 + Uc 0 a * (r * R r) ^ 2) (by fun_prop) fun r h => by
        --> r : ℝ;  h : r ∈ Set.Ioo (gr a) (gr (a + 1))
        --> ⊢ alo a * (R r + r * R' r) ^ 2 + Uc 0 a * (r * R r) ^ 2 ≤ (sig a r + slF a) / 2 * (R r + r * R' r) ^ 2 + (sig' a r - slS a) / 2 * (r * R r * (R r + r * R' r)) + Uc 0 a * (r * R r) ^ 2
        obtain ⟨rfl, o⟩ := in_cell B (by omega) h
        --> o : ok r;  a1 : 1 ≤ cell r
        --> ih : cell r ≤ n1 → Pq 0 (cell r) 0 * (gr (cell r) * R (gr (cell r))) ^ 2 + 2 * sv tv v (cell r) * (gr (cell r) * R (gr (cell r))) ≤ (∫ (r : ℝ) in gr 0..gr (cell r), rad ε 0 r (R r) (R' r)) + bdry R (cell r) + ∑ a ∈ Ico 1 (cell r), …
        --> a2 : cell r + 1 ≤ n1;  A0 : 0 < alo (cell r);  p : 0 ≤ ae0 (cell r);  h1 : 0 < d1 (cell r)
        --> h2 : 0 < d2 (cell r);  h3 : 0 < d3 (cell r);  l : gr (cell r) < gr (cell r + 1);  g0 : 0 < gr (cell r)
        --> hμ : ∫ (r : ℝ) in gr (cell r)..gr (cell r + 1), r * R r = (gr (cell r + 1) - gr (cell r)) * μ
        --> cl : 2 * (sv F0 v (cell r), sv F1 v (cell r)).1 * ∫ (r : ℝ) in gr (cell r)..gr (cell r + 1), r * R r ≤ ((2 * ∫ (r_1 : ℝ) in gr (cell r)..gr (cell r + 1), ln (sv F0 v (cell r), sv F1 v (cell r)) (cell r) r_1 * (r_1 * R r_1)) + alo (cell r) / 100000 * ∫ (r : ℝ) in gr (cell r)..gr (cell r + 1), (R r + r * R' r) ^ 2) + hc (cell r) ^ 5 / (64 * (alo (cell r) / 100000)) * (sv F0 v (cell r), sv F1 v (cell r)).2 ^ 2
        --> h : r ∈ Set.Ioo (gr (cell r)) (gr (cell r + 1))
        --> ⊢ alo (cell r) * (R r + r * R' r) ^ 2 + Uc 0 (cell r) * (r * R r) ^ 2 ≤ (sig (cell r) r + slF (cell r)) / 2 * (R r + r * R' r) ^ 2 + (sig' (cell r) r - slS (cell r)) / 2 * (r * R r * (R r + r * R' r)) + Uc 0 (cell r) * (r * R r) ^ 2
        have := (bounds_out (ε := ε) B o a1).1; rw [(der_out B o a1).2.2] at this
        --> this : wlo (cell r) ≤ sig (cell r) r - slF (cell r)
        rw [sig', show epa (cell r) = 0 from if_neg (by omega), alo]
        --> ⊢ (wlo (cell r) / 2 + slF (cell r)) * (R r + r * R' r) ^ 2 + Uc 0 (cell r) * (r * R r) ^ 2 ≤ … + (slS (cell r) + 0 * (2 * r - gr (cell r) - gr (cell r + 1)) - slS (cell r)) / 2 * (r * R r * (R r + r * R' r)) + Uc 0 (cell r) * (r * R r) ^ 2
        linarith only [mul_le_mul_of_nonneg_right this (sq_nonneg (R r + r * R' r))]
      --> uf : bdry R a - bdry R (a + 1) + slS a / 4 * ((gr (a + 1) * R (gr (a + 1))) ^ 2 - (gr a * R (gr a)) ^ 2) + ∫ (r : ℝ) in gr a..gr (a + 1), alo a * (R r + r * R' r) ^ 2 + Uc 0 a * (r * R r) ^ 2 ≤ ∫ (r : ℝ) in gr a..gr (a + 1), rad ε 0 r (R r) (R' r)
      rw [intervalIntegral.integral_add (Continuous.intervalIntegrable (by fun_prop) _ _) (Continuous.intervalIntegrable (by fun_prop) _ _),
        intervalIntegral.integral_const_mul, intervalIntegral.integral_const_mul] at le uf
      --> le : … ≤ ((alo a - alo a / 100000) * ∫ (x : ℝ) in gr a..gr (a + 1), (R x + x * R' x) ^ 2) + Uc 0 a * ∫ (x : ℝ) in gr a..gr (a + 1), (x * R x) ^ 2
      --> uf : … + ((alo a * ∫ (x : ℝ) in gr a..gr (a + 1), (R x + x * R' x) ^ 2) + Uc 0 a * ∫ (x : ℝ) in gr a..gr (a + 1), (x * R x) ^ 2) ≤ …
      rw [← hc.eq_1] at le hμ; rw [← ae0.eq_1, ← kq.eq_1] at le
      --> hμ : ∫ (r : ℝ) in gr a..gr (a + 1), r * R r = hc a * μ;  le : kq a * … + Uc 0 a * hc a * μ ^ 2 ≤ …
      have q := ldl h1 h2 h3 (gr a * R (gr a)) μ (gr (a + 1) * R (gr (a + 1))) (sv l1 v a) (sv l2 v a) (sv l3 v a)
      have x1 : sv l1 v a = sv tv v a - 1 / gr a * sv Fc v a := by
        simp only [sv, mul_sum, ← sum_sub_distrib]; /-> ⊢ ∑ s ∈ range SS, l1 a s * v s = ∑ x ∈ range SS, (tv a x * v x - 1 / gr a * (Fc a x * v x)) -/ exact sum_congr rfl fun _ _ => by rw [l1]; /-> x✝ : x✝¹ ∈ range SS  ⊢ (tv a x✝¹ - 1 / gr a * Fc a x✝¹) * v x✝¹ = tv a x✝¹ * v x✝¹ - 1 / gr a * (Fc a x✝¹ * v x✝¹) -/ ring
      have x2 : sv l2 v a - kq a / 2 / d1 a * sv l1 v a = hc a * sv F0 v a := by
        simp only [sv, mul_sum, ← sum_sub_distrib]; /-> ⊢ ∑ x ∈ range SS, (l2 a x * v x - kq a / 2 / d1 a * (l1 a x * v x)) = ∑ i ∈ range SS, hc a * (F0 a i * v i) -/ exact sum_congr rfl fun _ _ => by rw [l2]; /-> x✝ : x✝¹ ∈ range SS  ⊢ (hc a * F0 a x✝¹ + kq a / 2 / d1 a * l1 a x✝¹) * v x✝¹ - kq a / 2 / d1 a * (l1 a x✝¹ * v x✝¹) = hc a * (F0 a x✝¹ * v x✝¹) -/ ring
      have x3 : sv l3 v a - 3 / 4 * kq a / d1 a * sv l1 v a - mv2 a / d2 a * sv l2 v a = 1 / gr (a + 1) * sv Fc v a - sv tv v (a + 1) := by
        simp only [sv, mul_sum, ← sum_sub_distrib]; /-> ⊢ ∑ x ∈ range SS, (l3 a x * v x - 3 / 4 * kq a / d1 a * (l1 a x * v x) - mv2 a / d2 a * (l2 a x * v x)) = ∑ x ∈ range SS, (1 / gr (a + 1) * (Fc a x * v x) - tv (a + 1) x * v x) -/ exact sum_congr rfl fun _ _ => by rw [l3]; /-> x✝ : x✝¹ ∈ range SS  ⊢ (1 / gr (a + 1) * Fc a x✝¹ - tv (a + 1) x✝¹ + 3 / 4 * kq a / d1 a * l1 a x✝¹ + mv2 a / d2 a * l2 a x✝¹) * v x✝¹ - 3 / 4 * kq a / d1 a * (l1 a x✝¹ * v x✝¹) - mv2 a / d2 a * (l2 a x✝¹ * v x✝¹) = 1 / gr (a + 1) * (Fc a x✝¹ * v x✝¹) - tv (a + 1) x✝¹ * v x✝¹ -/ ring
      have x4 : ∑ j ∈ range 4, lw (a - 1) j * sv (ll (a - 1)) v j ^ 2 = 1 / d1 a * sv l1 v a ^ 2 + 1 / d2 a * sv l2 v a ^ 2 + 1 / d3 a * sv l3 v a ^ 2 +
          hc a ^ 5 / (64 * (alo a / 100000)) * sv F1 v a ^ 2 := by
        simp [sum_range_succ, lw, sv, ll, Nat.sub_add_cancel a1]
      rw [x2, x3] at q; rw [hμ] at cl
      --> cl : 2 * (sv F0 v a, sv F1 v a).1 * (hc a * μ) ≤ …
      rw [← intervalIntegral.integral_add_adjacent_intervals (b := gr a) I.intervalIntegrable I.intervalIntegrable, sum_Ico_succ_top a1, x4, hμ]
      dsimp only at cl
      --> cl : 2 * sv F0 v a * (hc a * μ) ≤ … + hc a ^ 5 / (64 * (alo a / 100000)) * sv F1 v a ^ 2  ⊢ (long)
      linear_combination q + ih (by omega) + le + uf + cl + 2 * gr a * R (gr a) * x1 - 2 * sv Fc v a * R (gr a) * mul_inv_cancel₀ g0.ne' +
        2 * sv Fc v a * R (gr (a + 1)) * mul_inv_cancel₀ (g0.trans l).ne'
  have k (u x : ℝ) : 0 ≤ Pq 0 n1 0 * u ^ 2 + 2 * x * u + 1 / Pq 0 n1 0 * x ^ 2 := by field_simp; /-> ⊢ 0 * Pq 0 n1 0 ≤ Pq 0 n1 0 * u * (Pq 0 n1 0 * u + 2 * x) + x ^ 2 -/ linarith only [sq_nonneg (Pq 0 n1 0 * u + x)]
  linarith only [main n1 n0 le_rfl, ray_last B d I Y4, k (gr n1 * R (gr n1)) (sv tv v n1)]

omit B X in
def bS (s : ℕ) : CL := fun a => (b0 s a, b1 s a)
omit B X in
theorem sum_K (f : ℕ → ℝ) : ∑ s ∈ range SS, (if s < KK then f s else 0) = ∑ s ∈ range KK, f s := by
  rw [← sum_filter]; congr 1; ext s; simp only [mem_filter, mem_range, SS]; /-> s : ℕ  ⊢ s < KK + 3 + NS ∧ s < KK ↔ s < KK -/ omega

theorem swave (e0 : 0 < ε) (e1 : ε ≤ gr 1 ^ 2) {u : Space → ℝ} (tu : Test u) (t : Test R) (hR : ∀ r, R r = ∫ ω, u (r • ω) ∂nu) {v : ℕ → ℝ} (hv : ∀ s, el (bS s) u = 4 * π * v s) :
    0 ≤ 4 * π * ((∫ r in Set.Ioi 0, rad ε 0 r (R r) (deriv R r)) + 2 * ∑ a ∈ Ico 1 n1, sv Fc v a * (R (gr (a + 1)) - R (gr a)) + quad KK MK v +
      ∑ k ∈ range 3, v (KK + k) ^ 2) + 2 * el (cmb fun a => mu (Fk a) v) u := by
  have c := t.continuous
  --> c : Continuous R
  have E (L : CL) : el L u = 4 * π * ∑ a ∈ Ico 1 n1, ∫ r in gr a..gr (a + 1), ln (L a) a r * (r * R r) := by
    rw [el_polar B L tu]; simp only [← hR]; /-> ⊢ 4 * π * ∫ (r : ℝ) in Set.Ioi 0, cut (fun a r => ln (L a) a r * (r * R r)) r = … -/ rw [(int_cut B fun a => Continuous.intervalIntegrable (by unfold ln; fun_prop) _ _).2]
  have π0 : 0 < 4 * π := by positivity
  have r := ray0 B X e0 e1 t v
  --> r : 0 ≤ (∫ (r : ℝ) in Set.Ioi 0, rad ε 0 r (R r) (deriv R r)) + 1 / Pq 0 n1 0 * sv tv v n1 ^ 2 + ∑ a ∈ Ico 1 n1, ((dU a * (∫ (r : ℝ) in gr a..gr (a + 1), r * R r) ^ 2 + 2 * ∫ (r : ℝ) in gr a..gr (a + 1), ln (sv F0 v a, sv F1 v a) a r * (r * R r)) + 2 * (sv Fc v a * (R (gr (a + 1)) - R (gr a))) + ∑ j ∈ range 4, lw (a - 1) j * sv (ll (a - 1)) v j ^ 2)
  have P : 0 ≤ quad SS _ v := X.2.2.2.2.1 v
  --> P : 0 ≤ quad SS (fun s t => ((if s < KK ∧ t < KK then MK s t else 0) + if s = t then dg s else 0) - 2 * Cn s t - 1 / Pq 0 n1 0 * (tv n1 s * tv n1 t) - ∑ a ∈ range (n1 - 1), ∑ j ∈ range 4, lw a j * (ll a j s * ll a j t)) v
  rw [quad_sub, quad_sub, quad_sub, quad_add, quad_mul, quad_mul, quad_diagonal, quad_outer, quad_sum] at P
  --> P : 0 ≤ quad SS (fun s t => if s < KK ∧ t < KK then MK s t else 0) v + ∑ i ∈ range SS, dg i * v i ^ 2 - 2 * quad SS Cn v - 1 / Pq 0 n1 0 * ((∑ i ∈ range SS, tv n1 i * v i) * ∑ i ∈ range SS, tv n1 i * v i) - ∑ a ∈ range (n1 - 1), quad SS (fun s t => …) v
  simp only [quad_sum (range 4), quad_mul (lw _ _), quad_outer, ← sq, ← sv.eq_1] at P
  --> P : 0 ≤ … - 1 / Pq 0 n1 0 * sv tv v n1 ^ 2 - ∑ x ∈ range (n1 - 1), ∑ x_1 ∈ range 4, lw x x_1 * sv (ll x) v x_1 ^ 2
  have p1 : quad SS (fun s t => if s < KK ∧ t < KK then MK s t else 0) v = quad KK MK v := by
    rw [quad, quad, ← sum_K]; refine sum_congr rfl fun s _ => ?_
    --> s : ℕ;  x✝ : s ∈ range SS
    --> ⊢ ∑ j ∈ range SS, (v s * if s < KK ∧ j < KK then MK s j else 0) * v j = if s < KK then ∑ j ∈ range KK, v s * MK s j * v j else 0
    rw [← sum_K]; /-> ⊢ … = if s < KK then ∑ s_1 ∈ range SS, if s_1 < KK then v s * MK s s_1 * v s_1 else 0 else 0 -/ by_cases h : s < KK <;> simp only [h, true_and, false_and, if_true, if_false, mul_ite, ite_mul, mul_zero, zero_mul, sum_const_zero]
  have p2 : ∑ s ∈ range SS, dg s * v s ^ 2 = ∑ k ∈ range 3, v (KK + k) ^ 2 - ∑ a ∈ Ico 1 n1, dU a * (∫ r in gr a..gr (a + 1), r * R r) ^ 2 := by
    rw [SS, sum_range_add, sum_range_add, sum_eq_zero (s := range KK) fun s h => by simp [dg, mem_range.1 h], zero_add, sub_eq_add_neg]
    --> ⊢ ∑ x ∈ range 3, dg (KK + x) * v (KK + x) ^ 2 + ∑ x ∈ range NS, dg (KK + 3 + x) * v (KK + 3 + x) ^ 2 = ∑ k ∈ range 3, v (KK + k) ^ 2 + -…
    congr 1
    --> ⊢ ∑ x ∈ range 3, dg (KK + x) * v (KK + x) ^ 2 = ∑ k ∈ range 3, v (KK + k) ^ 2
    · exact sum_congr rfl fun k h => by simp [dg, mem_range.1 h]
    --> ⊢ ∑ x ∈ range NS, dg (KK + 3 + x) * v (KK + 3 + x) ^ 2 = -∑ a ∈ Ico 1 n1, dU a * (∫ (r : ℝ) in gr a..gr (a + 1), r * R r) ^ 2
    simp only [dU, sum_mul]; rw [sum_comm, ← sum_neg_distrib]
    --> ⊢ … = ∑ x ∈ range NS, -∑ x_1 ∈ Ico 1 n1, (if x_1 = pin (KK + 3 + x) then 1000 / hc x_1 ^ 2 else 0) * (∫ (r : ℝ) in gr x_1..gr (x_1 + 1), r * R r) ^ 2
    refine sum_congr rfl fun j _ => ?_
    --> j : ℕ;  x✝ : j ∈ range NS
    --> ⊢ dg (KK + 3 + j) * v (KK + 3 + j) ^ 2 = -∑ x ∈ Ico 1 n1, (if x = pin (KK + 3 + j) then 1000 / hc x ^ 2 else 0) * (∫ (r : ℝ) in gr x..gr (x + 1), r * R r) ^ 2
    have a : ¬KK + 3 + j < KK := by omega
    have b : ¬KK + 3 + j < KK + 3 := by omega
    rw [mul_left_cancel₀ π0.ne' ((hv _).symm.trans (E _))]
    --> ⊢ dg (KK + 3 + j) * (∑ a ∈ Ico 1 n1, ∫ (r : ℝ) in gr a..gr (a + 1), ln (bS (KK + 3 + j) a) a r * (r * R r)) ^ 2 = …
    simp only [dg, bS, b0, b1, ln, a, b, if_false, zero_mul, add_zero, intervalIntegral.integral_const_mul]
    --> ⊢ -(1000 / hc (pin (KK + 3 + j)) ^ 2) * (∑ x ∈ Ico 1 n1, (if x = pin (KK + 3 + j) then 1 else 0) * ∫ (x : ℝ) in gr x..gr (x + 1), x * R x) ^ 2 = -∑ x ∈ Ico 1 n1, … * (∫ (x : ℝ) in gr x..gr (x + 1), x * R x) ^ 2
    simp only [ite_mul, zero_mul, sum_ite_eq']; /-> ⊢ -(1000 / hc (pin (KK + 3 + j)) ^ 2) * (if pin (KK + 3 + j) ∈ Ico 1 n1 then 1 * ∫ (x : ℝ) in gr (pin (KK + 3 + j))..gr (pin (KK + 3 + j) + 1), x * R x else 0) ^ 2 = -if pin (KK + 3 + j) ∈ Ico 1 n1 then 1000 / hc (pin (KK + 3 + j)) ^ 2 * (∫ (x : ℝ) in gr (pin (KK + 3 + j))..gr (pin (KK + 3 + j) + 1), x * R x) ^ 2 else 0 -/ split_ifs <;> ring
  have p3 : el (fun a => (sv F0 v a, sv F1 v a)) u = el (cmb fun a => mu (Fk a) v) u + 4 * π * quad SS Cn v := by
    have key (e b : ℕ → ℝ) (a) : ∑ s ∈ range SS, ((if s < KK then ∑ k ∈ range KK, e k * Fk a k s else 0) + ∑ t ∈ range SS, b t * Cn t s) * v s =
        ∑ t ∈ range SS, sv Cn v t * b t + ∑ k ∈ range KK, mu (Fk a) v k * e k := by
      simp only [add_mul, sum_add_distrib, ite_mul, zero_mul, sum_K, sv, mu, sum_mul]; rw [add_comm]
      --> ⊢ ∑ x ∈ range SS, ∑ i ∈ range SS, b i * Cn i x * v x + ∑ s ∈ range KK, ∑ i ∈ range KK, e i * Fk a i s * v s = ∑ t ∈ range SS, ∑ i ∈ range SS, Cn t i * v i * b t + ∑ k ∈ range KK, ∑ i ∈ range KK, Fk a k i * v i * e k
      congr 1 <;> rw [sum_comm] <;> exact sum_congr rfl fun _ _ => sum_congr rfl fun _ _ => by ring
    rw [el_lin B (L := fun s => if s = 0 then cmb fun a => mu (Fk a) v else bS (s - 1)) tu (range (SS + 1)) (fun s => if s = 0 then 1 else sv Cn v (s - 1)) fun y => oc_lin _ _ _ ?_]
    --> ⊢ ∑ k ∈ range (SS + 1), (if k = 0 then 1 else sv Cn v (k - 1)) * el (if k = 0 then cmb fun a => mu (Fk a) v else bS (k - 1)) u = …
    all_goals simp only [sum_range_succ' _ SS, Nat.add_one_ne_zero, if_false, if_true, Nat.add_sub_cancel, one_mul]
    --> ⊢ ∑ x ∈ range SS, sv Cn v x * el (bS x) u + el (cmb fun a => mu (Fk a) v) u = …
    · rw [add_comm, quad, mul_sum]; congr 1; /-> ⊢ ∑ x ∈ range SS, sv Cn v x * el (bS x) u = ∑ i ∈ range SS, 4 * π * ∑ j ∈ range SS, v i * Cn i j * v j -/ exact sum_congr rfl fun s _ => by simp only [hv, sv, mul_assoc (v s), ← mul_sum]; /-> s : ℕ;  x✝ : s ∈ range SS  ⊢ (∑ s_1 ∈ range SS, Cn s s_1 * v s_1) * (4 * π * v s) = 4 * π * (v s * ∑ i ∈ range SS, Cn s i * v i) -/ ring
    --> y : Space
    --> ⊢ (sv F0 v (cell ‖y‖), sv F1 v (cell ‖y‖)) = (∑ x ∈ range SS, sv Cn v x * (bS x (cell ‖y‖)).1 + (cmb (fun a => mu (Fk a) v) (cell ‖y‖)).1, ∑ x ∈ range SS, sv Cn v x * (bS x (cell ‖y‖)).2 + (cmb (fun a => mu (Fk a) v) (cell ‖y‖)).2)
    · exact Prod.ext (key _ _ _) (key _ _ _)
  rw [p1, p2] at P; rw [E (fun a => (sv F0 v a, sv F1 v a))] at p3
  --> P : 0 ≤ quad KK MK v + (∑ k ∈ range 3, v (KK + k) ^ 2 - ∑ a ∈ Ico 1 n1, dU a * (∫ (r : ℝ) in gr a..gr (a + 1), r * R r) ^ 2) - 2 * quad SS Cn v - 1 / Pq 0 n1 0 * sv tv v n1 ^ 2 - …
  --> p3 : 4 * π * ∑ a ∈ Ico 1 n1, ∫ (r : ℝ) in gr a..gr (a + 1), ln (sv F0 v a, sv F1 v a) a r * (r * R r) = …
  simp only [sum_add_distrib, ← mul_sum] at r
  --> r : 0 ≤ … + ((∑ x ∈ Ico 1 n1, dU x * (∫ (r : ℝ) in gr x..gr (x + 1), r * R r) ^ 2 + 2 * ∑ i ∈ Ico 1 n1, ∫ (r : ℝ) in gr i..gr (i + 1), ln (sv F0 v i, sv F1 v i) i r * (r * R r)) + 2 * ∑ i ∈ Ico 1 n1, sv Fc v i * (R (gr (i + 1)) - R (gr i)) + ∑ x ∈ Ico 1 n1, ∑ j ∈ range 4, lw (x - 1) j * sv (ll (x - 1)) v j ^ 2)
  rw [sum_Ico_eq_sum_range (fun a => ∑ j ∈ range 4, lw (a - 1) j * sv (ll (a - 1)) v j ^ 2)] at r
  --> r : 0 ≤ … + (… + ∑ k ∈ range (n1 - 1), ∑ j ∈ range 4, lw (1 + k - 1) j * sv (ll (1 + k - 1)) v j ^ 2)
  simp only [Nat.add_sub_cancel_left] at r
  --> r : 0 ≤ … + (… + ∑ x ∈ range (n1 - 1), ∑ x_1 ∈ range 4, lw x x_1 * sv (ll x) v x_1 ^ 2)
  linarith only [mul_nonneg π0.le r, mul_nonneg π0.le P, p3]
end LB
end
end

-- Module Gam
section
noncomputable section
namespace LB
open QM Filter Topology Numerics Finset Real
variable {r t x y : ℝ} {a b : ℕ} {u : Space → ℝ} {e : Space}

def ph (x : ℝ) : ℝ := ∑' k : ℕ, x ^ (2 * k + 2) / (2 * k + 3)
theorem phi_sum (x0 : 0 < x) (x1 : x < 1) : HasSum (fun k : ℕ => x ^ (2 * k + 2) / (2 * k + 3)) (phi x) := by
  have := (hasSum_nat_add_iff' 1).2 ((hasSum_log_sub_log_of_abs_lt_one (x := x) (by rwa [abs_of_pos x0])).div_const (2 * x))
  --> this : HasSum (fun n => 2 * (1 / (2 * ↑(n + 1) + 1)) * x ^ (2 * (n + 1) + 1) / (2 * x)) ((log (1 + x) - log (1 - x)) / (2 * x) - ∑ i ∈ range 1, 2 * (1 / (2 * ↑i + 1)) * x ^ (2 * i + 1) / (2 * x))
  refine (congrArg₂ (fun (f : ℕ → ℝ) a => HasSum f a) ?_ ?_).mpr this
  --> ⊢ … = fun n => 2 * (1 / (2 * ↑(n + 1) + 1)) * x ^ (2 * (n + 1) + 1) / (2 * x)
  · funext k; push_cast; field_simp; /-> k : ℕ  ⊢ x ^ (2 * k + 2) * (2 * (↑k + 1) + 1) * x = (2 * ↑k + 3) * x ^ (2 * (k + 1) + 1) -/ ring
  --> ⊢ phi x = (log (1 + x) - log (1 - x)) / (2 * x) - ∑ i ∈ range 1, 2 * (1 / (2 * ↑i + 1)) * x ^ (2 * i + 1) / (2 * x)
  · rw [phi, log_div (by linarith) (by linarith)]; /-> ⊢ … - 1 = (log (1 + x) - log (1 - x)) / (2 * x) - … -/ simp [x0.ne']
theorem ph_le (x0 : 0 ≤ x) {g : ℕ → ℝ} (h : HasSum g y) (l : ∀ k : ℕ, x ^ (2 * k + 2) / (2 * k + 3) ≤ g k) : ph x ≤ y :=
  hasSum_le l (h.summable.of_nonneg_of_le (fun _ => by positivity) l).hasSum h
theorem ph_nonneg (x0 : 0 ≤ x) : 0 ≤ ph x := tsum_nonneg fun _ => by positivity
theorem ph_log (x0 : 0 ≤ x) (x1 : x < 1) : ph x ≤ -log (1 - x) / 2 :=
  ph_le x0 ((hasSum_pow_div_log_of_abs_lt_one (by rwa [abs_of_nonneg x0])).div_const 2) fun k => by
    --> ⊢ x ^ (2 * k + 2) / (2 * ↑k + 3) ≤ x ^ (k + 1) / (↑k + 1) / 2
    rw [div_div]; /-> ⊢ x ^ (2 * k + 2) / (2 * ↑k + 3) ≤ x ^ (k + 1) / ((↑k + 1) * 2) -/ exact div_le_div₀ (by positivity) (pow_le_pow_of_le_one x0 x1.le (by omega)) (by positivity) (by linarith)
def var (r t : ℝ) : ℝ := ph (min r t / max r t) / max r t ^ 2
theorem var_far {p q : ℝ} (r0 : 0 ≤ r) (a : r ≤ p) (p0 : 0 < p) (b : p < q) (c : q ≤ t) : var r t ≤ phi (p / q) / q ^ 2 := by
  have l : r ≤ t := by linarith
  have q0 := p0.trans b; have t0 := q0.trans_le c
  --> q0 : 0 < q;  t0 : 0 < t
  have : ph (r / t) ≤ phi (p / q) := ph_le (by positivity) (phi_sum (by positivity) ((div_lt_one q0).2 b)) fun k => by gcongr
  rw [var, min_eq_left l, max_eq_right l]
  --> ⊢ ph (r / t) / t ^ 2 ≤ phi (p / q) / q ^ 2
  exact div_le_div₀ ((ph_nonneg (by positivity)).trans this) this (by positivity) (by gcongr)

theorem moments (r0 : 0 ≤ r) (t0 : 0 ≤ t) (h : r ≠ t) : ∫ y in (0 : ℝ)..2, (√(uu r t y))⁻¹ = 2 * (1 / max r t) ∧
    ∫ y in (0 : ℝ)..2, (uu r t y)⁻¹ = 2 * ((1 / max r t) ^ 2 + var r t) := by
  wlog l : r < t generalizing r t
  --> this : ∀ {r t : ℝ}, 0 ≤ r → 0 ≤ t → r ≠ t → r < t → ∫ (y : ℝ) in 0..2, (√(uu r t y))⁻¹ = 2 * (1 / max r t) ∧ ∫ (y : ℝ) in 0..2, (uu r t y)⁻¹ = 2 * ((1 / max r t) ^ 2 + var r t)
  --> l : ¬r < t
  · have e : uu t r = uu r t := by funext y; unfold uu; /-> y : ℝ  ⊢ (t - r) ^ 2 + 2 * t * r * y = (r - t) ^ 2 + 2 * r * t * y -/ ring
    simpa only [e, var, max_comm t r, min_comm t r] using this t0 r0 h.symm (h.symm.lt_of_le (not_lt.1 l))
  --> l : r < t
  have t1 := r0.trans_lt l; have d := sub_pos.2 l
  --> t1 : 0 < t;  d : 0 < t - r
  rw [var, min_eq_left l.le, max_eq_right l.le]
  --> ⊢ ∫ (y : ℝ) in 0..2, (√(uu r t y))⁻¹ = 2 * (1 / t) ∧ ∫ (y : ℝ) in 0..2, (uu r t y)⁻¹ = 2 * ((1 / t) ^ 2 + ph (r / t) / t ^ 2)
  rcases r0.eq_or_lt with rfl | r1
  --> r0 : 0 ≤ 0;  h : 0 ≠ t;  l : 0 < t;  d : 0 < t - 0
  --> ⊢ ∫ (y : ℝ) in 0..2, (√(uu 0 t y))⁻¹ = 2 * (1 / t) ∧ ∫ (y : ℝ) in 0..2, (uu 0 t y)⁻¹ = 2 * ((1 / t) ^ 2 + ph (0 / t) / t ^ 2)
  · simp [uu, t0, ph]
  --> r1 : 0 < r
  have pos (y) (m : y ∈ Set.uIcc (0 : ℝ) 2) : 0 < uu r t y := by
    have := sub_ne_zero.2 h; have : 0 ≤ y := by simpa using m.1
    unfold uu; /-> ⊢ 0 < (r - t) ^ 2 + 2 * r * t * y -/ positivity
  have du (y) : HasDerivAt (uu r t) _ y := ((hasDerivAt_id' y).const_mul _).const_add _
  --> du : ∀ (y : ℝ), HasDerivAt (uu r t) (2 * r * t * 1) y
  have c : Continuous (uu r t) := by unfold uu; /-> ⊢ Continuous fun y => (r - t) ^ 2 + 2 * r * t * y -/ fun_prop
  have u0 : uu r t 0 = (t - r) ^ 2 := by unfold uu; /-> ⊢ (r - t) ^ 2 + 2 * r * t * 0 = (t - r) ^ 2 -/ ring
  have u2 : uu r t 2 = (t + r) ^ 2 := by unfold uu; /-> ⊢ (r - t) ^ 2 + 2 * r * t * 2 = (t + r) ^ 2 -/ ring
  constructor
  --> ⊢ ∫ (y : ℝ) in 0..2, (√(uu r t y))⁻¹ = 2 * (1 / t)
  · rw [intervalIntegral.integral_eq_sub_of_hasDerivAt (f := fun y => √(uu r t y) / (r * t)) (f' := fun y => (√(uu r t y))⁻¹)
      (fun y m => (((du y).sqrt (pos y m).ne').div_const _).congr_deriv (by field_simp))
      (ContinuousOn.intervalIntegrable (c.sqrt.continuousOn.inv₀ fun y m => (sqrt_pos.2 (pos y m)).ne')), u0, u2, sqrt_sq d.le, sqrt_sq (by positivity)]
    --> ⊢ (t + r) / (r * t) - (t - r) / (r * t) = 2 * (1 / t)
    field_simp; /-> ⊢ t + r - (t - r) = r * 2 -/ ring
  --> ⊢ ∫ (y : ℝ) in 0..2, (uu r t y)⁻¹ = 2 * ((1 / t) ^ 2 + ph (r / t) / t ^ 2)
  · rw [intervalIntegral.integral_eq_sub_of_hasDerivAt (f := fun y => log (uu r t y) / (2 * r * t)) (f' := fun y => (uu r t y)⁻¹)
      (fun y m => (((du y).log (pos y m).ne').div_const _).congr_deriv (by field_simp))
      (ContinuousOn.intervalIntegrable (c.continuousOn.inv₀ fun y m => (pos y m).ne')), u0, u2, ph, (phi_sum (by positivity) ((div_lt_one t1).2 l)).tsum_eq, phi,
      show (1 + r / t) / (1 - r / t) = (t + r) / (t - r) by field_simp, log_div (by positivity) d.ne', log_pow, log_pow]
    --> ⊢ ↑2 * log (t + r) / (2 * r * t) - ↑2 * log (t - r) / (2 * r * t) = 2 * ((1 / t) ^ 2 + ((log (t + r) - log (t - r)) / (2 * (r / t)) - 1) / t ^ 2)
    push_cast; field_simp; /-> ⊢ t * (log (t + r) - log (t - r)) = 2 * r + (t * (log (t + r) - log (t - r)) - 2 * r) -/ ring

theorem cov {f g : Space → ℝ} (a : Continuous f) (b : Continuous g) :
    ∫ ω, (f ω - ∫ ω, f ω ∂nu) * (g ω - ∫ ω, g ω ∂nu) ∂nu = (∫ ω, f ω * g ω ∂nu) - (∫ ω, f ω ∂nu) * ∫ ω, g ω ∂nu := by
  simp (disch := exact nu_int (by fun_prop)) only [sub_mul, mul_sub, integral_sub, integral_const_mul, integral_mul_const]; /-> ⊢ ∫ (a : Space), f a * g a ∂nu - (∫ (ω : Space), f ω ∂nu) * ∫ (a : Space), g a ∂nu - ((∫ (ω : Space), f ω ∂nu) * ∫ (a : Space), g a ∂nu - (∫ (ω : Space), f ω ∂nu) * ∫ (a : Space), ∫ (ω : Space), g ω ∂nu ∂nu) = ∫ (ω : Space), f ω * g ω ∂nu - (∫ (ω : Space), f ω ∂nu) * ∫ (a : Space), g a ∂nu -/ simp
theorem young {p : ℝ} (p0 : 0 < p) (x y : ℝ) : 2 * x * y ≤ p * y ^ 2 + x ^ 2 / p := by field_simp; nlinarith [sq_nonneg (p * y - x)]

theorem gam_sphere {z : Space} (r0 : 0 < r) (h : r ≠ ‖z‖) {f : Space → ℝ} (c : Continuous f) {s p : ℝ} (s0 : 0 < s) (p0 : 0 < p) (l m : ℝ) :
    ∫ ω, 2 * (l * f ω + m * f ω * ‖r • ω - z‖⁻¹) - (p * f ω ^ 2 + (s - p) * (∫ ω, f ω ∂nu) ^ 2) ∂nu ≤ (l + m * (1 / max r ‖z‖)) ^ 2 / s + m ^ 2 * var r ‖z‖ / p := by
  obtain ⟨e, he, d⟩ : ∃ e : Space, ‖e‖ = 1 ∧ ∀ ω : Space, ‖ω‖ = 1 → ‖r • ω - z‖ = √(uu r ‖z‖ (1 - inner ℝ e ω)) := by
    rcases eq_or_ne z 0 with rfl | z0
    --> h : r ≠ ‖0‖  ⊢ ∃ e, ‖e‖ = 1 ∧ ∀ (ω : Space), ‖ω‖ = 1 → ‖r • ω - 0‖ = √(uu r ‖0‖ (1 - inner ℝ e ω))
    · exact ⟨axis, norm_axis, fun ω h => by simp [uu, norm_ray r0.le h, r0.le]⟩
    --> z0 : z ≠ 0
    · exact ⟨_, norm_dir (norm_pos_iff.2 z0), fun ω h => dist_ray r0 h (norm_pos_iff.2 z0)⟩
  have ne := sub_ne_zero.2 h
  --> ne : r - ‖z‖ ≠ 0
  have pos (y) : 0 < uu r ‖z‖ (max y 0) := by unfold uu; /-> ⊢ 0 < (r - ‖z‖) ^ 2 + 2 * r * ‖z‖ * max y 0 -/ positivity
  have cw : Continuous fun y => (√(uu r ‖z‖ (max y 0)))⁻¹ := Continuous.inv₀ (by unfold uu; fun_prop) fun y => (sqrt_pos.2 (pos y)).ne'
  have key {g g' : ℝ → ℝ} (c : Continuous g) (h : ∀ y, 0 < y → g y = g' y) : ∫ ω, g (1 - inner ℝ e ω) ∂nu = (∫ y in (0 : ℝ)..2, g' y) / 2 := by
    rw [← integral_map (by fun_prop) c.aestronglyMeasurable, nu_map he, intervalIntegral.integral_of_le (by simp), ← setIntegral_congr_fun (f := g) measurableSet_Ioc fun y m => h y m.1]
    --> ⊢ ∫ (y : ℝ), g y ∂2⁻¹ • volume.restrict (Set.Ioc 0 2) = (∫ (x : ℝ) in Set.Ioc 0 2, g x ∂volume) / 2
    simp [NNReal.smul_def]; /-> ⊢ 2⁻¹ * ∫ (y : ℝ) in Set.Ioc 0 2, g y ∂volume = (∫ (y : ℝ) in Set.Ioc 0 2, g y ∂volume) / 2 -/ ring
  obtain ⟨W, cW, eW, m1, m2⟩ : ∃ W : Space → ℝ, Continuous W ∧ (∀ᵐ ω ∂nu, ‖r • ω - z‖⁻¹ = W ω) ∧ ∫ ω, W ω ∂nu = 1 / max r ‖z‖ ∧ ∫ ω, W ω * W ω ∂nu = (1 / max r ‖z‖) ^ 2 + var r ‖z‖ := by
    have M := moments r0.le (norm_nonneg z) h
    --> M : ∫ (y : ℝ) in 0..2, (√(uu r ‖z‖ y))⁻¹ = 2 * (1 / max r ‖z‖) ∧ ∫ (y : ℝ) in 0..2, (uu r ‖z‖ y)⁻¹ = 2 * ((1 / max r ‖z‖) ^ 2 + var r ‖z‖)
    refine ⟨fun ω => (√(uu r ‖z‖ (max (1 - inner ℝ e ω) 0)))⁻¹, cw.comp (by fun_prop), ?_,
      (key cw (g' := fun y => (√(uu r ‖z‖ y))⁻¹) fun y h => by simp [h.le]).trans (by linarith [M.1]),
      (key (cw.mul cw) (g' := fun y => (uu r ‖z‖ y)⁻¹) fun y h => by rw [Pi.mul_apply, ← mul_inv, mul_self_sqrt (pos y).le, max_eq_left h.le]).trans (by linarith [M.2])⟩
    --> ⊢ ∀ᵐ (ω : Space) ∂nu, ‖r • ω - z‖⁻¹ = (fun ω => (√(uu r ‖z‖ (max (1 - inner ℝ e ω) 0)))⁻¹) ω
    filter_upwards [nu_norm, ae_angle he] with ω a b
    --> ω : Space;  a : ‖ω‖ = 1;  b : 1 - inner ℝ e ω ∈ Set.Ioc 0 2
    --> ⊢ ‖r • ω - z‖⁻¹ = (√(uu r ‖z‖ (max (1 - inner ℝ e ω) 0)))⁻¹
    rw [d ω a, max_eq_left b.1.le]
  have c1 := cov c c; have c2 := cov cW cW; have c3 := cov c cW
  --> c1 : ∫ (ω : Space), (f ω - ∫ (ω : Space), f ω ∂nu) * (f ω - ∫ (ω : Space), f ω ∂nu) ∂nu = ∫ (ω : Space), f ω * f ω ∂nu - (∫ (ω : Space), f ω ∂nu) * ∫ (ω : Space), f ω ∂nu
  --> c2 : ∫ (ω : Space), (W ω - ∫ (ω : Space), W ω ∂nu) * (W ω - ∫ (ω : Space), W ω ∂nu) ∂nu = ∫ (ω : Space), W ω * W ω ∂nu - (∫ (ω : Space), W ω ∂nu) * ∫ (ω : Space), W ω ∂nu
  --> c3 : ∫ (ω : Space), (f ω - ∫ (ω : Space), f ω ∂nu) * (W ω - ∫ (ω : Space), W ω ∂nu) ∂nu = ∫ (ω : Space), f ω * W ω ∂nu - (∫ (ω : Space), f ω ∂nu) * ∫ (ω : Space), W ω ∂nu
  rw [integral_congr_ae (g := fun ω => 2 * (l * f ω + m * (f ω * W ω)) - (p * (f ω * f ω) + (s - p) * (∫ ω, f ω ∂nu) ^ 2)) (eW.mono fun ω h => by simp only [h]; /-> ω : Space;  h : ‖r • ω - z‖⁻¹ = W ω  ⊢ 2 * (l * f ω + m * f ω * W ω) - … = 2 * (l * f ω + m * (f ω * W ω)) - (p * (f ω * f ω) + (s - p) * (∫ (ω : Space), f ω ∂nu) ^ 2) -/ ring)]
  --> ⊢ ∫ (a : Space), 2 * (l * f a + m * (f a * W a)) - (p * (f a * f a) + …) ∂nu ≤ …
  simp (disch := exact nu_int (by fun_prop)) only [integral_sub, integral_add, integral_const_mul]
  --> ⊢ 2 * (l * ∫ (a : Space), f a ∂nu + m * ∫ (a : Space), f a * W a ∂nu) - (p * ∫ (a : Space), f a * f a ∂nu + (s - p) * ∫ (a : Space), (∫ (ω : Space), f ω ∂nu) ^ 2 ∂nu) ≤ …
  generalize ∫ ω, f ω ∂nu = F at *
  --> F : ℝ;  c1 : ∫ (ω : Space), (f ω - F) * (f ω - F) ∂nu = ∫ (ω : Space), f ω * f ω ∂nu - F * F
  --> c3 : ∫ (ω : Space), (f ω - F) * (W ω - ∫ (ω : Space), W ω ∂nu) ∂nu = ∫ (ω : Space), f ω * W ω ∂nu - F * ∫ (ω : Space), W ω ∂nu
  --> ⊢ 2 * (l * F + m * ∫ (a : Space), f a * W a ∂nu) - (p * ∫ (a : Space), f a * f a ∂nu + (s - p) * ∫ (a : Space), F ^ 2 ∂nu) ≤ …
  rw [m2] at c2; rw [m1] at c2 c3
  --> c2 : ∫ (ω : Space), (W ω - 1 / max r ‖z‖) * (W ω - 1 / max r ‖z‖) ∂nu = (1 / max r ‖z‖) ^ 2 + var r ‖z‖ - 1 / max r ‖z‖ * (1 / max r ‖z‖)
  --> c3 : ∫ (ω : Space), (f ω - F) * (W ω - 1 / max r ‖z‖) ∂nu = ∫ (ω : Space), f ω * W ω ∂nu - F * (1 / max r ‖z‖)
  generalize 1 / max r ‖z‖ = V at *
  --> V : ℝ;  m1 : ∫ (ω : Space), W ω ∂nu = V;  m2 : ∫ (ω : Space), W ω * W ω ∂nu = V ^ 2 + var r ‖z‖
  --> c2 : ∫ (ω : Space), (W ω - V) * (W ω - V) ∂nu = V ^ 2 + var r ‖z‖ - V * V
  --> c3 : ∫ (ω : Space), (f ω - F) * (W ω - V) ∂nu = ∫ (ω : Space), f ω * W ω ∂nu - F * V
  --> ⊢ … ≤ (l + m * V) ^ 2 / s + m ^ 2 * var r ‖z‖ / p
  have : ∫ ω, 2 * m * ((f ω - F) * (W ω - V)) ∂nu ≤ ∫ ω, p * ((f ω - F) * (f ω - F)) + m ^ 2 / p * ((W ω - V) * (W ω - V)) ∂nu :=
    integral_mono (nu_int (by fun_prop)) (nu_int (by fun_prop)) fun ω => by dsimp only; /-> ω : Space  ⊢ 2 * m * ((f ω - F) * (W ω - V)) ≤ p * ((f ω - F) * (f ω - F)) + m ^ 2 / p * ((W ω - V) * (W ω - V)) -/ linear_combination young p0 (m * (W ω - V)) (f ω - F)
  rw [integral_add (nu_int (by fun_prop)) (nu_int (by fun_prop))] at this
  --> this : … ≤ ∫ (a : Space), p * ((f a - F) * (f a - F)) ∂nu + ∫ (a : Space), m ^ 2 / p * ((W a - V) * (W a - V)) ∂nu
  simp only [integral_const_mul, c1, c2, c3] at this
  --> this : 2 * m * (∫ (ω : Space), f ω * W ω ∂nu - F * V) ≤ p * (∫ (ω : Space), f ω * f ω ∂nu - F * F) + m ^ 2 / p * (V ^ 2 + var r ‖z‖ - V * V)
  simp only [integral_const, probReal_univ, one_smul]
  --> ⊢ … - (p * ∫ (a : Space), f a * f a ∂nu + (s - p) * F ^ 2) ≤ …
  linear_combination this + young s0 (l + m * V) F

def Vf (t : ℝ) (a b : ℕ) (r : ℝ) : ℝ := if a + 1 < b ∨ b + 1 < a then Var a b else (log (max (gr (a + 1)) (gr (b + 1))) - log (r - t)) / (2 * gr a ^ 2)
structure At (b : ℕ) (t : ℝ) : Prop where
  le : b ≤ nc
  lo : gr b ≤ t
  hi : b < nc → t ≤ gr (b + 1)
theorem int_log (t p q : ℝ) : IntervalIntegrable (fun r => log (r - t)) volume p q := by
  simpa using (intervalIntegral.intervalIntegrable_log' (a := p - t) (b := q - t)).comp_sub_right t
theorem int_Vf (p : ℝ × ℝ) : IntervalIntegrable (fun r => ln p a r ^ 2 * Vf t a b r) volume (gr a) (gr (a + 1)) := by
  refine IntervalIntegrable.continuousOn_mul ?_ (by unfold ln; /-> ⊢ ContinuousOn (fun r => (p.1 + p.2 * (r - mid a)) ^ 2) (Set.uIcc (gr a) (gr (a + 1))) -/ fun_prop)
  --> ⊢ IntervalIntegrable (Vf t a b) volume (gr a) (gr (a + 1))
  unfold Vf; split_ifs
  --> h✝ : a + 1 < b ∨ b + 1 < a  ⊢ IntervalIntegrable (fun r => Var a b) volume (gr a) (gr (a + 1))
  · simp
  --> h✝ : ¬(a + 1 < b ∨ b + 1 < a)
  --> ⊢ IntervalIntegrable (fun r => (log (max (gr (a + 1)) (gr (b + 1))) - log (r - t)) / (2 * gr a ^ 2)) volume (gr a) (gr (a + 1))
  · exact (intervalIntegrable_const.sub (int_log _ _ _)).div_const _
def Ee (s p : ℕ → ℝ) (u : Space → ℝ) : ℝ := (∫ y, c1 p y * u y ^ 2) + ∫ y, c1 (s - p) y * av u y ^ 2
def WI (M : CL) (z : Space) (u : Space → ℝ) : ℝ := ∫ y, oc M y * u y * ‖y - z‖⁻¹
theorem ic1 (f) (h : Rapid u) : Integrable fun y => c1 f y * u y ^ 2 := Rapid.integrable (by fun_prop)

variable (B : Base.Facts)
include B
theorem var_le (h : At b t) (o : ok r) (ne : r ≠ t) (a1 : 1 ≤ cell r) (a2 : cell r < n1) :
    var r t ≤ Vf t (cell r) b r ∧ Wlo (cell r) b ≤ 1 / max r t ∧ 1 / max r t ≤ Whi (cell r) b := by
  have n := B.1.2.1; have r0 := o.1; have lo := cell_lo B r0; have hi := cell_hi (r := r) (by omega); have bl := h.le; have tl := h.lo
  --> n : n1 < nc;  r0 : 0 < r;  lo : gr (cell r) < r;  hi : r ≤ gr (cell r + 1);  bl : b ≤ nc
  --> tl : gr b ≤ t
  have g0 := gr_pos B a1 (by omega); have t0 := (gr_nonneg B (by omega)).trans h.lo
  --> g0 : 0 < gr (cell r);  t0 : 0 ≤ t
  refine ⟨?_, ?_, by rw [Whi, if_neg (by omega)]; gcongr⟩; swap
  --> ⊢ Wlo (cell r) b ≤ 1 / max r t
  · unfold Wlo; split_ifs with l
    --> l : b < nc  ⊢ 1 / max (gr (cell r + 1)) (gr (b + 1)) ≤ 1 / max r t
    · have := h.hi l; /-> this : t ≤ gr (b + 1) -/ gcongr
    --> l : ¬b < nc  ⊢ 0 ≤ 1 / max r t
    · positivity
  --> ⊢ var r t ≤ Vf t (cell r) b r
  unfold Vf; split_ifs with c
  --> c : cell r + 1 < b ∨ b + 1 < cell r  ⊢ var r t ≤ Var (cell r) b
  · rw [Var, if_neg (by omega)]
    --> ⊢ var r t ≤ if cell r + 1 < b then phi (gr (cell r + 1) / gr b) / gr b ^ 2 else if b + 1 < cell r then phi (gr (b + 1) / gr (cell r)) / gr (cell r) ^ 2 else (log (max (gr (cell r + 1)) (gr (b + 1))) - log (Hn (cell r) b) + 8 * Hn (cell r) b / hc (cell r)) / (2 * gr (cell r) ^ 2)
    rcases c with c | c
    --> c : cell r + 1 < b
    · rw [if_pos c]; /-> ⊢ var r t ≤ phi (gr (cell r + 1) / gr b) / gr b ^ 2 -/ exact var_far r0.le hi (r0.trans_le hi) (gr_lt B c (by omega)) tl
    --> c : b + 1 < cell r
    · rw [if_neg (by omega), if_pos c, var, min_comm, max_comm]
      --> ⊢ ph (min t r / max t r) / max t r ^ 2 ≤ phi (gr (b + 1) / gr (cell r)) / gr (cell r) ^ 2
      exact var_far t0 (h.hi (by omega)) (gr_pos B (by omega) (by omega)) (gr_lt B c (by omega)) lo.le
  --> c : ¬(cell r + 1 < b ∨ b + 1 < cell r)
  --> ⊢ var r t ≤ (log (max (gr (cell r + 1)) (gr (b + 1))) - log (r - t)) / (2 * gr (cell r) ^ 2)
  have th := h.hi (by omega)
  --> th : t ≤ gr (b + 1)
  have m0 : 0 < max r t := by positivity
  have p : ph (min r t / max r t) ≤ (log (max (gr (cell r + 1)) (gr (b + 1))) - log (r - t)) / 2 := by
    refine (ph_log (by positivity) ((div_lt_one m0).2 (min_lt_max.2 ne))).trans ?_
    --> ⊢ -log (1 - min r t / max r t) / 2 ≤ (log (max (gr (cell r + 1)) (gr (b + 1))) - log (r - t)) / 2
    rw [one_sub_div m0.ne', max_sub_min_eq_abs', log_div (abs_ne_zero.2 (sub_ne_zero.2 ne)) m0.ne', log_abs, neg_sub]; /-> ⊢ (log (max r t) - log (r - t)) / 2 ≤ (log (max (gr (cell r + 1)) (gr (b + 1))) - log (r - t)) / 2 -/ gcongr
  rw [← div_div]
  --> ⊢ var r t ≤ (log (max (gr (cell r + 1)) (gr (b + 1))) - log (r - t)) / 2 / gr (cell r) ^ 2
  exact div_le_div₀ ((ph_nonneg (by positivity)).trans p) p (by positivity) (pow_le_pow_left₀ g0.le (le_max_of_le_left lo.le) 2)

theorem Vf_le (h : At b t) (a1 : 1 ≤ a) (a2 : a < n1) (p : ℝ × ℝ) :
    ∫ r in gr a..gr (a + 1), ln p a r ^ 2 * Vf t a b r ≤ Var a b * (hc a * (p.1 ^ 2 + p.2 ^ 2 * hc a ^ 2 / 12)) := by
  have n := B.1.2.1; have l := gr_succ B (a := a) (by omega); have g0 := gr_pos B a1 (by omega)
  --> n : n1 < nc;  l : gr a < gr (a + 1);  g0 : 0 < gr a
  by_cases c : a + 1 < b ∨ b + 1 < a
  --> c : a + 1 < b ∨ b + 1 < a
  · simp only [Vf, c, if_true, intervalIntegral.integral_mul_const, int_ln]; /-> ⊢ hc a * (p.1 ^ 2 + p.2 ^ 2 * hc a ^ 2 / 12) * Var a b ≤ Var a b * (hc a * (p.1 ^ 2 + p.2 ^ 2 * hc a ^ 2 / 12)) -/ exact (mul_comm _ _).le
  --> c : ¬(a + 1 < b ∨ b + 1 < a)
  have th := h.hi (by omega); have tl := h.lo
  --> th : t ≤ gr (b + 1);  tl : gr b ≤ t
  have H1 : gr (a + 1) - t ≤ Hn a b := le_max_of_le_left (by linarith)
  have H2 : t - gr a ≤ Hn a b := le_max_of_le_right (by linarith)
  have lg (r) (m : r ∈ Set.Icc (t - Hn a b) (t + Hn a b)) (ne : r ≠ t) : 0 ≤ log (Hn a b) - log (r - t) := by
    rw [sub_nonneg, ← log_abs (r - t)]; /-> ⊢ log |r - t| ≤ log (Hn a b) -/ exact log_le_log (abs_pos.2 (sub_ne_zero.2 ne)) (abs_le.2 ⟨by linarith [m.1], by linarith [m.2]⟩)
  have J (p q) := (intervalIntegrable_const (c := log (Hn a b))).sub (int_log t p q)
  --> J : ∀ (p q : ℝ), IntervalIntegrable (fun x => log (Hn a b) - log (x - t)) volume p q
  have k : ∫ r in gr a..gr (a + 1), log (Hn a b) - log (r - t) ≤ 2 * Hn a b := by
    refine (intervalIntegral.integral_mono_interval (c := t - Hn a b) (d := t + Hn a b) (by linarith) l.le (by linarith) ?_ (J _ _)).trans ?_
    --> ⊢ 0 ≤ᵐ[volume.restrict (Set.Ioc (t - Hn a b) (t + Hn a b))] fun x => log (Hn a b) - log (x - t)
    · filter_upwards [ae_restrict_mem measurableSet_Ioc, ae_restrict_of_ae (volume.ae_ne t)] with r x y using lg r (Set.Ioc_subset_Icc_self x) y
    --> ⊢ ∫ (x : ℝ) in t - Hn a b..t + Hn a b, log (Hn a b) - log (x - t) ≤ 2 * Hn a b
    · rw [intervalIntegral.integral_sub (by simp) (int_log _ _ _), intervalIntegral.integral_comp_sub_right log, integral_log]; simp; /-> ⊢ (Hn a b + Hn a b) * log (Hn a b) ≤ 2 * Hn a b + (Hn a b * log (Hn a b) + Hn a b * log (Hn a b) - Hn a b + -Hn a b) -/ linarith
  have I1 : IntervalIntegrable (fun r => ln p a r ^ 2 * (log (max (gr (a + 1)) (gr (b + 1))) - log (Hn a b))) volume (gr a) (gr (a + 1)) :=
    Continuous.intervalIntegrable (by unfold ln; fun_prop) _ _
  have I2 := (J (gr a) (gr (a + 1))).const_mul (4 * (p.1 ^ 2 + p.2 ^ 2 * hc a ^ 2 / 12))
  --> I2 : IntervalIntegrable (fun x => 4 * (p.1 ^ 2 + p.2 ^ 2 * hc a ^ 2 / 12) * (log (Hn a b) - log (x - t))) volume (gr a) (gr (a + 1))
  refine (intervalIntegral.integral_mono_ae_restrict l.le (int_Vf p) ((I1.add I2).div_const (2 * gr a ^ 2)) ?_).trans ?_
  --> ⊢ (fun r => ln p a r ^ 2 * Vf t a b r) ≤ᵐ[volume.restrict (Set.Icc (gr a) (gr (a + 1)))] fun x => (ln p a x ^ 2 * (log (max (gr (a + 1)) (gr (b + 1))) - log (Hn a b)) + 4 * (p.1 ^ 2 + p.2 ^ 2 * hc a ^ 2 / 12) * (log (Hn a b) - log (x - t))) / (2 * gr a ^ 2)
  · filter_upwards [ae_restrict_mem measurableSet_Icc, ae_restrict_of_ae (volume.ae_ne t)] with r x y
    --> r : ℝ;  x : r ∈ Set.Icc (gr a) (gr (a + 1));  y : r ≠ t
    --> ⊢ ln p a r ^ 2 * Vf t a b r ≤ (ln p a r ^ 2 * … + … * (log (Hn a b) - log (r - t))) / (2 * gr a ^ 2)
    have : ln p a r ^ 2 ≤ 4 * (p.1 ^ 2 + p.2 ^ 2 * hc a ^ 2 / 12) := by
      have q := sq_nonneg (3 * p.1 - p.2 * (r - mid a))
      --> q : 0 ≤ (3 * p.1 - p.2 * (r - mid a)) ^ 2
      simp only [ln, mid, hc] at q ⊢; /-> q : 0 ≤ (3 * p.1 - p.2 * (r - (gr a + gr (a + 1)) / 2)) ^ 2  ⊢ (p.1 + p.2 * (r - (gr a + gr (a + 1)) / 2)) ^ 2 ≤ 4 * (p.1 ^ 2 + p.2 ^ 2 * (gr (a + 1) - gr a) ^ 2 / 12) -/ linarith only [q, mul_nonneg (sq_nonneg p.2) (mul_nonneg (sub_nonneg.2 x.1) (sub_nonneg.2 x.2))]
    simp only [Vf, c, if_false, ← mul_div_assoc]; refine div_le_div_of_nonneg_right ?_ (by positivity)
    --> ⊢ ln p a r ^ 2 * (log (max (gr (a + 1)) (gr (b + 1))) - log (r - t)) ≤ … + …
    linarith only [mul_le_mul_of_nonneg_right this (lg r ⟨by linarith [x.1], by linarith [x.2]⟩ y)]
  --> ⊢ ∫ (u : ℝ) in gr a..gr (a + 1), (ln p a u ^ 2 * (log (max (gr (a + 1)) (gr (b + 1))) - log (Hn a b)) + 4 * (p.1 ^ 2 + p.2 ^ 2 * hc a ^ 2 / 12) * (log (Hn a b) - log (u - t))) / (2 * gr a ^ 2) ≤ …
  have h0 : 0 < hc a := sub_pos.2 l
  rw [intervalIntegral.integral_div, intervalIntegral.integral_add I1 I2, intervalIntegral.integral_mul_const, intervalIntegral.integral_const_mul, int_ln,
    Var, if_neg (by omega), if_neg (by omega), if_neg (by omega)]
  --> ⊢ (hc a * (p.1 ^ 2 + p.2 ^ 2 * hc a ^ 2 / 12) * … + … * ∫ (x : ℝ) in gr a..gr (a + 1), log (Hn a b) - log (x - t)) / (2 * gr a ^ 2) ≤ (log (max (gr (a + 1)) (gr (b + 1))) - log (Hn a b) + 8 * Hn a b / hc a) / (2 * gr a ^ 2) * …
  grw [k]; apply le_of_eq; field_simp; /-> ⊢ (p.1 ^ 2 * 12 + hc a ^ 2 * p.2 ^ 2) * (hc a * … + 4 * 2 * Hn a b) = (p.1 ^ 2 * 12 + hc a ^ 2 * p.2 ^ 2) * (hc a * (log (max (gr (a + 1)) (gr (b + 1))) - log (Hn a b)) + Hn a b * 8) -/ ring

theorem int_WI (M : CL) (z : Space) (t : Test u) : Integrable fun y => oc M y * u y * ‖y - z‖⁻¹ :=
  ((Weight.inv_norm (by fun_prop)).rapid_mul ((rapid_oc B M).mul_slow t.slow)).integrable

theorem gamma {z : Space} (h : At b ‖z‖) (t : Test u) {s p : ℕ → ℝ} (s0 : ∀ a, 0 < s a) (p0 : ∀ a, 0 < p a) {θ : ℝ} (θ0 : 0 < θ) (σ : ℝ) (L M : CL) :
    2 * (el L u + σ * WI M z u) ≤ Ee s p u + 4 * π * ∑ a ∈ range n1, ((1 + θ) / s a * sqc a (L a + (σ * Wm a b) • M a) + σ ^ 2 * cB a b θ (s a) (p a) * sqc a (M a)) := by
  have I1 := ((rapid_oc B L).mul_slow t.slow).integrable; have I2 := (int_WI B M z t).const_mul σ
  --> I1 : Integrable (fun x => oc L x * u x) volume
  --> I2 : Integrable (fun x => σ * (oc M x * u x * ‖x - z‖⁻¹)) volume
  have I3 := ic1 p t.rapid; have I4 := ic1 (s - p) (rapid_av t.rapid)
  --> I3 : Integrable (fun y => c1 p y * u y ^ 2) volume
  --> I4 : Integrable (fun y => c1 (s - p) y * av u y ^ 2) volume
  have I := ((I1.fun_add I2).const_mul 2).sub' (I3.fun_add I4)
  --> I : Integrable (fun a => 2 * (oc L a * u a + σ * (oc M a * u a * ‖a - z‖⁻¹)) - (c1 p a * u a ^ 2 + c1 (s - p) a * av u a ^ 2)) volume
  rw [← sub_le_iff_le_add', el, WI, Ee, ← integral_const_mul, ← integral_add I1 I2, ← integral_const_mul, ← integral_add I3 I4,
    ← integral_sub ((I1.fun_add I2).const_mul 2) (I3.fun_add I4), polar I]
  --> ⊢ 4 * π * ∫ (r : ℝ) in Set.Ioi 0, r ^ 2 * ∫ (ω : Space), 2 * (oc L (r • ω) * u (r • ω) + σ * (oc M (r • ω) * u (r • ω) * ‖r • ω - z‖⁻¹)) - (c1 p (r • ω) * u (r • ω) ^ 2 + c1 (s - p) (r • ω) * av u (r • ω) ^ 2) ∂nu ≤ …
  refine mul_le_mul_of_nonneg_left ?_ (by positivity)
  --> ⊢ ∫ (r : ℝ) in Set.Ioi 0, r ^ 2 * ∫ (ω : Space), 2 * (oc L (r • ω) * u (r • ω) + σ * (oc M (r • ω) * u (r • ω) * ‖r • ω - z‖⁻¹)) - (c1 p (r • ω) * u (r • ω) ^ 2 + c1 (s - p) (r • ω) * av u (r • ω) ^ 2) ∂nu ≤ ∑ a ∈ range n1, ((1 + θ) / s a * sqc a (L a + (σ * Wm a b) • M a) + σ ^ 2 * cB a b θ (s a) (p a) * sqc a (M a))
  have J (c p a) : IntervalIntegrable (fun r => c * ln p a r ^ 2) volume (gr a) (gr (a + 1)) := Continuous.intervalIntegrable (by unfold ln; fun_prop) _ _
  have C := int_cut B fun a => ((J ((1 + θ) / s a) (L a + (σ * Wm a b) • M a) a).add (J (σ ^ 2 * (1 + 1 / θ) * ((Whi a b - Wlo a b) / 2) ^ 2 / s a) (M a) a)).add
    ((int_Vf (t := ‖z‖) (b := b) (M a)).const_mul (σ ^ 2 / p a))
  refine (integral_mono_ae (polar_int I).1 C.1 ?_).trans ?_; swap
  --> ⊢ ∫ (x : ℝ) in Set.Ioi 0, cut (fun a x => (1 + θ) / s a * ln (L a + (σ * Wm a b) • M a) a x ^ 2 + σ ^ 2 * (1 + 1 / θ) * ((Whi a b - Wlo a b) / 2) ^ 2 / s a * ln (M a) a x ^ 2 + σ ^ 2 / p a * (ln (M a) a x ^ 2 * Vf ‖z‖ a b x)) x ≤ …
  · rw [C.2, sum_Ico1 B (by simp [sqc, hw])]
    --> ⊢ ∑ a ∈ Ico 1 n1, ∫ (r : ℝ) in gr a..gr (a + 1), (1 + θ) / s a * ln (L a + (σ * Wm a b) • M a) a r ^ 2 + … * ln (M a) a r ^ 2 + σ ^ 2 / p a * (ln (M a) a r ^ 2 * Vf ‖z‖ a b r) ≤ ∑ a ∈ Ico 1 n1, …
    refine sum_le_sum fun a m => ?_
    --> a : ℕ;  m : a ∈ Ico 1 n1
    --> ⊢ ∫ (r : ℝ) in gr a..gr (a + 1), (1 + θ) / s a * ln (L a + (σ * Wm a b) • M a) a r ^ 2 + σ ^ 2 * (1 + 1 / θ) * ((Whi a b - Wlo a b) / 2) ^ 2 / s a * ln (M a) a r ^ 2 + σ ^ 2 / p a * (ln (M a) a r ^ 2 * Vf ‖z‖ a b r) ≤ (1 + θ) / s a * sqc a (L a + (σ * Wm a b) • M a) + σ ^ 2 * cB a b θ (s a) (p a) * sqc a (M a)
    rw [mem_Ico] at m; have := p0 a
    --> m : 1 ≤ a ∧ a < n1;  this : 0 < p a
    rw [intervalIntegral.integral_add ((J _ _ _).add (J _ _ _)) ((int_Vf _).const_mul _), intervalIntegral.integral_add (J _ _ _) (J _ _ _)]
    --> ⊢ ((∫ (x : ℝ) in gr a..gr (a + 1), (1 + θ) / s a * ln (L a + (σ * Wm a b) • M a) a x ^ 2) + ∫ (x : ℝ) in gr a..gr (a + 1), … * ln (M a) a x ^ 2) + ∫ (x : ℝ) in gr a..gr (a + 1), σ ^ 2 / p a * (ln (M a) a x ^ 2 * Vf ‖z‖ a b x) ≤ …
    simp only [intervalIntegral.integral_const_mul, int_ln, sqc, show hw a = hc a from if_pos m, cB]
    linear_combination mul_le_mul_of_nonneg_left (Vf_le B h m.1 m.2 (M a)) (by positivity : 0 ≤ σ ^ 2 / p a)
  --> ⊢ (fun r => …) ≤ᵐ[volume.restrict (Set.Ioi 0)] cut fun a x => (1 + θ) / s a * ln (L a + (σ * Wm a b) • M a) a x ^ 2 + σ ^ 2 * (1 + 1 / θ) * ((Whi a b - Wlo a b) / 2) ^ 2 / s a * ln (M a) a x ^ 2 + σ ^ 2 / p a * (ln (M a) a x ^ 2 * Vf ‖z‖ a b x)
  filter_upwards [ae_ok', ae_restrict_of_ae (volume.ae_ne ‖z‖)] with r o ne
  --> r : ℝ;  o : ok r;  ne : r ≠ ‖z‖  ⊢ … ≤ cut (fun a x => …) r
  have r0 := o.1; have s1 := s0 (cell r); have p1 := p0 (cell r)
  --> r0 : 0 < r;  s1 : 0 < s (cell r);  p1 : 0 < p (cell r)
  refine (mul_le_mul_of_nonneg_left (le_trans (le_of_eq (integral_congr_ae (nu_norm.mono fun ω h => ?_)))
    (gam_sphere r0 ne (f := fun ω => u (r • ω)) (t.continuous.comp (by fun_prop)) s1 p1 (pw L r / r) (σ * pw M r / r))) (sq_nonneg r)).trans ?_
  --> ω : Space;  h : ‖ω‖ = 1
  --> ⊢ … = 2 * (pw L r / r * u (r • ω) + σ * pw M r / r * u (r • ω) * ‖r • ω - z‖⁻¹) - (p (cell r) * u (r • ω) ^ 2 + (s (cell r) - p (cell r)) * (∫ (ω : Space), u (r • ω) ∂nu) ^ 2)
  · simp only [oc, c1, av, norm_ray r0.le h, Pi.sub_apply]; /-> ⊢ 2 * (pw L r / r * u (r • ω) + σ * (pw M r / r * u (r • ω) * ‖r • ω - z‖⁻¹)) - … = 2 * (pw L r / r * u (r • ω) + σ * pw M r / r * u (r • ω) * ‖r • ω - z‖⁻¹) - (p (cell r) * u (r • ω) ^ 2 + (s (cell r) - p (cell r)) * (∫ (ω : Space), u (r • ω) ∂nu) ^ 2) -/ ring
  --> ⊢ r ^ 2 * ((pw L r / r + σ * pw M r / r * (1 / max r ‖z‖)) ^ 2 / s (cell r) + (σ * pw M r / r) ^ 2 * var r ‖z‖ / p (cell r)) ≤ …
  simp only [pw, cut]; split_ifs with c; swap; /-> c : ¬(1 ≤ cell r ∧ cell r < n1)  ⊢ r ^ 2 * ((0 / r + σ * 0 / r * (1 / max r ‖z‖)) ^ 2 / s (cell r) + (σ * 0 / r) ^ 2 * var r ‖z‖ / p (cell r)) ≤ 0 -/ · simp
  --> c : 1 ≤ cell r ∧ cell r < n1  ⊢ (long)
  obtain ⟨v, w1, w2⟩ := var_le B h o ne c.1 c.2
  --> v : var r ‖z‖ ≤ Vf ‖z‖ (cell r) b r;  w1 : Wlo (cell r) b ≤ 1 / max r ‖z‖
  --> w2 : 1 / max r ‖z‖ ≤ Whi (cell r) b  ⊢ (long)
  rw [show ln (L (cell r) + (σ * Wm (cell r) b) • M (cell r)) (cell r) r = ln (L (cell r)) (cell r) r + σ * Wm (cell r) b * ln (M (cell r)) (cell r) r by simp [ln]; /-> ⊢ (L (cell r)).1 + σ * Wm (cell r) b * (M (cell r)).1 + ((L (cell r)).2 + σ * Wm (cell r) b * (M (cell r)).2) * (r - mid (cell r)) = (L (cell r)).1 + (L (cell r)).2 * (r - mid (cell r)) + σ * Wm (cell r) b * ((M (cell r)).1 + (M (cell r)).2 * (r - mid (cell r))) -/ ring]
  generalize ln (L (cell r)) (cell r) r = l; generalize ln (M (cell r)) (cell r) r = m; generalize 1 / max r ‖z‖ = W at *
  --> l m W : ℝ;  w1 : Wlo (cell r) b ≤ W;  w2 : W ≤ Whi (cell r) b
  --> ⊢ r ^ 2 * ((l / r + σ * m / r * W) ^ 2 / s (cell r) + (σ * m / r) ^ 2 * var r ‖z‖ / p (cell r)) ≤ (1 + θ) / s (cell r) * (l + σ * Wm (cell r) b * m) ^ 2 + σ ^ 2 * (1 + 1 / θ) * ((Whi (cell r) b - Wlo (cell r) b) / 2) ^ 2 / s (cell r) * m ^ 2 + σ ^ 2 / p (cell r) * (m ^ 2 * Vf ‖z‖ (cell r) b r)
  have d : (W - Wm (cell r) b) ^ 2 ≤ ((Whi (cell r) b - Wlo (cell r) b) / 2) ^ 2 := sq_le_sq' (by unfold Wm; linarith only [w1]) (by unfold Wm; /-> ⊢ W - (Wlo (cell r) b + Whi (cell r) b) / 2 ≤ (Whi (cell r) b - Wlo (cell r) b) / 2 -/ linarith only [w2])
  grw [← v, ← d]
  --> ⊢ … ≤ … + σ ^ 2 * (1 + 1 / θ) * (W - Wm (cell r) b) ^ 2 / s (cell r) * m ^ 2 + σ ^ 2 / p (cell r) * (m ^ 2 * var r ‖z‖)
  refine (le_add_of_nonneg_right (by positivity : 0 ≤ (θ * (l + σ * Wm (cell r) b * m) - σ * m * (W - Wm (cell r) b)) ^ 2 / θ / s (cell r))).trans (le_of_eq ?_)
  --> ⊢ … + (θ * (l + σ * Wm (cell r) b * m) - σ * m * (W - Wm (cell r) b)) ^ 2 / θ / s (cell r) = …
  field_simp; /-> ⊢ ((l + σ * m * W) ^ 2 * p (cell r) + σ ^ 2 * m ^ 2 * s (cell r) * var r ‖z‖) * θ + p (cell r) * (θ * (l + σ * m * Wm (cell r) b) - σ * m * (W - Wm (cell r) b)) ^ 2 = p (cell r) * (θ * (l + σ * m * Wm (cell r) b) ^ 2 * (1 + θ) + σ ^ 2 * m ^ 2 * (W - Wm (cell r) b) ^ 2 * (θ + 1)) + σ ^ 2 * m ^ 2 * s (cell r) * var r ‖z‖ * θ -/ ring

theorem at_cell (t0 : 0 ≤ t) : At (cell t) t := by
  refine ⟨cell_le t, ?_, cell_hi⟩
  --> ⊢ gr (cell t) ≤ t
  by_cases h : cell t = 0
  --> h : cell t = 0
  · rwa [h, gr0 B]
  --> h : ¬cell t = 0
  · exact le_of_lt (Nat.findGreatest_of_ne_zero (P := fun a => gr a < t) rfl h)

theorem elec (X : NonN.Facts) (z : Space) (t : Test u) {v : ℕ → ℝ} (hv : ∀ c ∈ range KK, el (bs c) u = 4 * π * v c) :
    4 * π * quad KK Dm v + 2 * WI (cmb fun _ => mu Rh v) z u ≤
      Ee (et 0 · (cell ‖z‖)) (et 1 · (cell ‖z‖)) u + 4 * π * ∑ k ∈ range (2 * KK), mu (zz (cell ‖z‖)) v k ^ 2 := by
  have h := at_cell B (norm_nonneg z)
  --> h : At (cell ‖z‖) ‖z‖
  generalize cell ‖z‖ = b at *
  --> b : ℕ;  h : At b ‖z‖
  --> ⊢ … ≤ Ee (fun x => et 0 x b) (fun x => et 1 x b) u + 4 * π * ∑ k ∈ range (2 * KK), mu (zz b) v k ^ 2
  obtain ⟨θ0, lf⟩ := X.2.2.2.2.2.1 b (Nat.lt_succ_of_le h.le)
  --> θ0 : 0 < thb b;  lf : left b ≤ 1e-7
  have G := gamma B h t (s := (et 0 · b)) (p := (et 1 · b)) (fun _ => by unfold et; positivity) (fun _ => by unfold et; positivity) θ0 1 (cmb fun _ => mu (Cb b) v) (cmb fun _ => mu Rh v)
  --> G : 2 * (el (cmb fun x => mu (Cb b) v) u + 1 * WI (cmb fun x => mu Rh v) z u) ≤ Ee (fun x => et 0 x b) (fun x => et 1 x b) u + 4 * π * ∑ a ∈ range n1, ((1 + thb b) / et 0 a b * sqc a (cmb (fun x => mu (Cb b) v) a + (1 * Wm a b) • cmb (fun x => mu Rh v) a) + 1 ^ 2 * cB a b (thb b) (et 0 a b) (et 1 a b) * sqc a (cmb (fun x => mu Rh v) a))
  have eA (t k l) : (if min k l ≤ max k l then ∑ a ∈ range n1, wgt t a b * Ek (max k l) (min k l) a else 0) = ∑ a ∈ range n1, wgt t a b * Ek k l a := by
    rw [if_pos min_le_max]; rcases le_total k l with h | h
    --> h : k ≤ l
    --> ⊢ ∑ a ∈ range n1, wgt t a b * Ek (max k l) (min k l) a = ∑ a ∈ range n1, wgt t a b * Ek k l a
    · rw [max_eq_right h, min_eq_left h]; /-> ⊢ ∑ a ∈ range n1, wgt t a b * Ek l k a = ∑ a ∈ range n1, wgt t a b * Ek k l a -/ exact sum_congr rfl fun _ _ => by unfold Ek; /-> x✝ : x✝¹ ∈ range n1  ⊢ wgt t x✝¹ b * (hw x✝¹ * (Numerics.em l x✝¹ * Numerics.em k x✝¹ + es l x✝¹ * es k x✝¹ * hc x✝¹ ^ 2 / 12)) = wgt t x✝¹ b * (hw x✝¹ * (Numerics.em k x✝¹ * Numerics.em l x✝¹ + es k x✝¹ * es l x✝¹ * hc x✝¹ ^ 2 / 12)) -/ ring
    --> h : l ≤ k
    --> ⊢ ∑ a ∈ range n1, wgt t a b * Ek (max k l) (min k l) a = ∑ a ∈ range n1, wgt t a b * Ek k l a
    · rw [max_eq_left h, min_eq_right h]
  simp only [left, eA] at lf
  have dom {M : ℕ → ℕ → ℝ} (h : ∑ c ∈ range KK, ∑ d ∈ range KK, |M c d + M d c| ≤ 0.0000001) : 0 ≤ quad KK M v + ∑ c ∈ range KK, 0.0000001 * v c ^ 2 := by
    have S0 : 0 ≤ ∑ c ∈ range KK, v c ^ 2 := by positivity
    have : |quad KK (fun c d => M c d + M d c) v| ≤ (∑ c ∈ range KK, ∑ d ∈ range KK, |M c d + M d c|) * ∑ c ∈ range KK, v c ^ 2 := by
      rw [sum_mul]; refine (abs_sum_le_sum_abs _ _).trans (sum_le_sum fun c x => ?_)
      --> c : ℕ;  x : c ∈ range KK
      --> ⊢ |∑ j ∈ range KK, v c * (fun c d => M c d + M d c) c j * v j| ≤ (∑ d ∈ range KK, |M c d + M d c|) * ∑ c ∈ range KK, v c ^ 2
      rw [sum_mul]; refine (abs_sum_le_sum_abs _ _).trans (sum_le_sum fun d y => ?_)
      --> d : ℕ;  y : d ∈ range KK
      --> ⊢ |v c * (fun c d => M c d + M d c) c d * v d| ≤ |M c d + M d c| * ∑ c ∈ range KK, v c ^ 2
      rw [abs_mul, abs_mul, mul_comm |v c|, mul_assoc]; gcongr
      --> ⊢ |v c| * |v d| ≤ ∑ c ∈ range KK, v c ^ 2
      linarith only [single_le_sum (fun c _ => sq_nonneg (v c)) x, single_le_sum (fun c _ => sq_nonneg (v c)) y, sq_nonneg (|v c| - |v d|), sq_abs (v c), sq_abs (v d)]
    rw [quad_add, quad_transpose (A := M)] at this; rw [← mul_sum]
    --> this : |quad KK M v + quad KK M v| ≤ (∑ c ∈ range KK, ∑ d ∈ range KK, |M c d + M d c|) * ∑ c ∈ range KK, v c ^ 2
    --> ⊢ 0 ≤ quad KK M v + 1e-7 * ∑ i ∈ range KK, v i ^ 2
    linarith only [(abs_le.1 this).1, mul_le_mul_of_nonneg_right h S0, S0]
  have P := dom (M := fun c d => 2 * Cb b c d + ∑ k ∈ range (2 * KK), zz b k c * zz b k d - Dm c d -
    ∑ k ∈ range KK, ∑ l ∈ range KK, Cb b k c * (∑ a ∈ range n1, wgt 0 a b * Ek k l a) * Cb b l d -
    2 * ∑ k ∈ range KK, ∑ l ∈ range KK, Cb b k c * (∑ a ∈ range n1, wgt 1 a b * Ek k l a) * Rh l d -
    ∑ k ∈ range KK, ∑ l ∈ range KK, Rh k c * (∑ a ∈ range n1, wgt 2 a b * Ek k l a) * Rh l d - ∑ k ∈ range KK, Lb b c k * Lb b d k - if c = d then 0.0000001 else 0) lf
  rw [quad_sub, quad_sub, quad_sub, quad_sub, quad_sub, quad_sub, quad_add, quad_mul, quad_mul, quad_cj, quad_cj, quad_cj, quad_diagonal, quad_sum, quad_sum] at P
  simp only [quad_outer, bil_sum, ← sq] at P
  have g0 : 0 ≤ ∑ k ∈ range KK, (∑ c ∈ range KK, Lb b c k * v c) ^ 2 := by positivity
  have e1 : el (cmb fun _ => mu (Cb b) v) u = 4 * π * quad KK (Cb b) v := by
    rw [el_lin B t _ (mu (Cb b) v) (oc_cmb _), quad, mul_sum]
    --> ⊢ ∑ k ∈ range KK, mu (Cb b) v k * el (bs k) u = ∑ i ∈ range KK, 4 * π * ∑ j ∈ range KK, v i * Cb b i j * v j
    exact sum_congr rfl fun c h => by simp only [hv c h, mu, mul_assoc (v c), ← mul_sum]; /-> c : ℕ;  h : c ∈ range KK  ⊢ (∑ c_1 ∈ range KK, Cb b c c_1 * v c_1) * (4 * π * v c) = 4 * π * (v c * ∑ i ∈ range KK, Cb b c i * v i) -/ ring
  --> e1 : el (cmb fun x => mu (Cb b) v) u = 4 * π * quad KK (Cb b) v
  rw [e1, sum_congr rfl (g := fun a => wgt 0 a b * bil (Ek · · a) (mu (Cb b) v) (mu (Cb b) v) + 2 * (wgt 1 a b * bil (Ek · · a) (mu (Cb b) v) (mu Rh v)) +
    wgt 2 a b * bil (Ek · · a) (mu Rh v) (mu Rh v)) fun a _ => by simp only [bil_Ek, sqc, cmb, wgt]; simp; ring, sum_add_distrib, sum_add_distrib, ← mul_sum] at G
  --> G : 2 * (4 * π * quad KK (Cb b) v + 1 * WI (cmb fun x => mu Rh v) z u) ≤ … + 4 * π * (∑ x ∈ range n1, wgt 0 x b * bil (fun x1 x2 => Ek x1 x2 x) (mu (Cb b) v) (mu (Cb b) v) + 2 * ∑ i ∈ range n1, wgt 1 i b * bil (fun x1 x2 => Ek x1 x2 i) (mu (Cb b) v) (mu Rh v) + ∑ x ∈ range n1, wgt 2 x b * bil (fun x1 x2 => Ek x1 x2 x) (mu Rh v) (mu Rh v))
  simp only [mu.eq_1 (zz b)]
  --> ⊢ … ≤ … + 4 * π * ∑ x ∈ range (2 * KK), (∑ c ∈ range KK, zz b x c * v c) ^ 2
  have π0 : 0 ≤ 4 * π := by positivity
  linarith only [G, mul_nonneg π0 P, mul_nonneg π0 g0]

theorem nucl (X : NonN.Facts) {q : ℕ} (hq : q < 6) {z : Space} (hz : ‖z‖ = tq q) (t : Test u) (m : ℕ → ℝ) :
    2 * el (cmb fun a k => Wm a (cq q) * m k) u ≤ 2 * WI (cmb fun _ => m) z u + Ee (en 0 q) (en 1 q) u +
      4 * π * ∑ a ∈ range n1, cB a (cq q) 1000 (en 0 q a) (en 1 q a) * bil (Ek · · a) m m := by
  obtain ⟨a, b, c⟩ := X.2.2.1 q hq
  --> a : cq q ≤ nc;  b : gr (cq q) ≤ tq q;  c : tq q ≤ gr (cq q + 1)
  have G := gamma B (b := cq q) (z := z) ⟨a, hz ▸ b, fun _ => hz ▸ c⟩ t (s := en 0 q) (p := en 1 q) (fun _ => by unfold en; positivity) (fun _ => by unfold en; /-> ⊢ 0 < max (enuc 1 q x✝) 1e-9 -/ positivity)
    (θ := 1000) (by simp) (-1) (cmb fun a k => Wm a (cq q) * m k) (cmb fun _ => m)
  --> G : 2 * (el (cmb fun a k => Wm a (cq q) * m k) u + -1 * WI (cmb fun x => m) z u) ≤ Ee (en 0 q) (en 1 q) u + 4 * π * ∑ a ∈ range n1, ((1 + 1000) / en 0 q a * sqc a (cmb (fun a k => Wm a (cq q) * m k) a + (-1 * Wm a (cq q)) • cmb (fun x => m) a) + (-1) ^ 2 * cB a (cq q) 1000 (en 0 q a) (en 1 q a) * sqc a (cmb (fun x => m) a))
  rw [sum_congr rfl (g := fun a => cB a (cq q) 1000 (en 0 q a) (en 1 q a) * bil (Ek · · a) m m) fun a _ => by
    --> a : ℕ;  x✝ : a ∈ range n1
    --> ⊢ (1 + 1000) / en 0 q a * sqc a (cmb (fun a k => Wm a (cq q) * m k) a + (-1 * Wm a (cq q)) • cmb (fun x => m) a) + (-1) ^ 2 * … * sqc a (cmb (fun x => m) a) = cB a (cq q) 1000 (en 0 q a) (en 1 q a) * bil (fun x1 x2 => Ek x1 x2 a) m m
    simp only [bil_Ek, sqc, cmb, mul_assoc (Wm _ _), ← mul_sum]; simp only [Prod.smul_mk, Prod.mk_add_mk, smul_eq_mul]; ring] at G
  --> G : … ≤ Ee (en 0 q) (en 1 q) u + 4 * π * ∑ a ∈ range n1, … * bil (fun x1 x2 => Ek x1 x2 a) m m
  linarith only [G]
end LB
end
end

-- Module Hop
section
noncomputable section
namespace LB
open QM Filter Topology Function
variable {f g A : Space → ℝ} {ψ F G : Config 14 → ℝ} {i j : Fin 14} {q p : Config 14 → ℝ} {a c : ℝ} {L : List (ℝ × Space)}

def ov (g : Space → ℝ) (i : Fin 14) (F : Config 14 → ℝ) (x : Config 14) : ℝ := ∫ y, g y * F (update x i y)
def hp (f g : Space → ℝ) (i : Fin 14) (F : Config 14 → ℝ) (x : Config 14) : ℝ := f (x i) * ov g i F x
theorem ov_update (x : Config 14) (y) : ov g i F (update x i y) = ov g i F x := by simp [ov]
theorem hp_update (x : Config 14) (y) : hp f g i F (update x i y) = f y * ov g i F x := by simp [hp, ov]
theorem ov_eq (x) : ov g i F x = reduce i g F (i.removeNth x) := by simp [ov, reduce]
theorem rapid_hp (hf : Rapid f) (hg : Rapid g) (i) (h : Rapid F) : Rapid (hp f g i F) := FockSpace.rapid_hop i hf hg h
theorem proper_split (i : Fin 14) : Proper fun x : Config 14 => (x i, (fun j => x (i.succAbove j) : Config 13)) := by
  refine ⟨by fun_prop, 1, fun x => ?_⟩
  --> x : Config 14  ⊢ ‖x‖ ≤ 1 * (1 + ‖(x i, fun j => x (i.succAbove j))‖)
  rw [one_mul]; refine le_add_of_nonneg_of_le zero_le_one ((pi_norm_le_iff_of_nonneg (norm_nonneg _)).2 ((Fin.forall_iff_succAbove i).2 ⟨le_max_left _ _, fun j => ?_⟩))
  --> j : Fin 13  ⊢ ‖x (i.succAbove j)‖ ≤ ‖(x i, fun j => x (i.succAbove j))‖
  exact (norm_le_pi_norm (fun j => x (i.succAbove j)) j).trans (le_max_right _ _)
theorem trial_hp (hf : Trial f) (hg : Rapid g) (i) (t : Test ψ) : Trial (hp f g i ψ) := by
  unfold hp; simp only [ov_eq]; /-> ⊢ Trial fun x => f (x i) * reduce i g ψ (i.removeNth x) -/ exact (hf.tensor (t.reduce hg.weight i).trial).comp (proper_split i)
theorem test_hp (hf : Test f) (hg : Rapid g) (i) (t : Test ψ) : Test (hp f g i ψ) := by
  have r := t.reduce hg.weight i
  --> r : Test (reduce i g ψ)
  have : Test fun p : Space × Config 13 => f p.1 * reduce i g ψ p.2 := ⟨(hf.smooth.comp contDiff_fst).mul (r.smooth.comp contDiff_snd),
    .intro (hf.compact.prod r.compact) fun p h => by
      --> p : Space × Config 13;  h : p ∉ tsupport f ×ˢ tsupport (reduce i g ψ)  ⊢ f p.1 * reduce i g ψ p.2 = 0
      by_contra z; /-> z : ¬f p.1 * reduce i g ψ p.2 = 0  ⊢ False -/ exact h ⟨subset_tsupport _ (left_ne_zero_of_mul z), subset_tsupport _ (right_ne_zero_of_mul z)⟩⟩
  unfold hp; simp only [ov_eq]; /-> ⊢ Test fun x => f (x i) * reduce i g ψ (i.removeNth x) -/ exact this.comp (proper_split i) (by fun_prop)
theorem pd_hp {x : Config 14} (d : DifferentiableAt ℝ f (x i)) (hg : Rapid g) (t : Test ψ) (k) :
    pd (unitOf i k) (hp f g i ψ) x = hp (pd (unit k) f) g i ψ x ∧
    ∀ j, pd (unitOf (i.succAbove j) k) (hp f g i ψ) x = hp f g i (pd (unitOf (i.succAbove j) k) ψ) x := by
  have r := (t.reduce hg.weight i).differentiable
  --> r : Differentiable ℝ (reduce i g ψ)
  have d2 : DifferentiableAt ℝ (ov g i ψ) x := by
    rw [funext ov_eq]; /-> ⊢ DifferentiableAt ℝ (fun x => reduce i g ψ (i.removeNth x)) x -/ exact (r _).comp x (by unfold Fin.removeNth; /-> ⊢ DifferentiableAt ℝ (fun f i_1 => f (i.succAbove i_1)) x -/ fun_prop)
  unfold hp
  --> ⊢ pd (unitOf i k) (fun x => f (x i) * ov g i ψ x) x = pd (unit k) f (x i) * ov g i ψ x ∧ ∀ (j : Fin 13), pd (unitOf (i.succAbove j) k) (fun x => f (x i) * ov g i ψ x) x = f (x i) * ov g i (pd (unitOf (i.succAbove j) k) ψ) x
  refine ⟨?_, fun j => ?_⟩ <;> rw [pd_mul (by fun_prop) d2, pd_particle _ _ _ d]
  --> ⊢ (if i = i then pd (unit k) f (x i) else 0) * ov g i ψ x + f (x i) * pd (unitOf i k) (ov g i ψ) x = pd (unit k) f (x i) * ov g i ψ x
  · rw [pd_of_line (d := 0) d2 ((hasDerivAt_const _ (ov g i ψ x)).congr_of_eventuallyEq (.of_forall fun s => by
      --> s : ℝ  ⊢ (fun t => ov g i ψ (x + t • unitOf i k)) s = (fun x_1 => ov g i ψ x) s
      simp only [ov_eq]; congr 1; funext l; /-> l : Fin 13  ⊢ i.removeNth (x + s • unitOf i k) l = i.removeNth x l -/ simp [Fin.removeNth, unitOf]))]
    --> ⊢ (if i = i then pd (unit k) f (x i) else 0) * ov g i ψ x + f (x i) * 0 = pd (unit k) f (x i) * ov g i ψ x
    simp
  --> j : Fin 13
  --> ⊢ (if i = i.succAbove j then pd (unit k) f (x i) else 0) * ov g i ψ x + f (x i) * pd (unitOf (i.succAbove j) k) (ov g i ψ) x = …
  · rw [pd_of_line (d := pd (unitOf j k) (reduce i g ψ) (i.removeNth x)) d2 (HasDerivAt.congr_of_eventuallyEq
      ((r (i.removeNth x)).hasFDerivAt.hasLineDerivAt (unitOf j k)) (.of_forall fun s => by
      --> s : ℝ
      --> ⊢ (fun t => ov g i ψ (x + t • unitOf (i.succAbove j) k)) s = (fun t => reduce i g ψ (i.removeNth x + t • unitOf j k)) s
      simp only [ov_eq]; congr 1; funext l; simp [Fin.removeNth, unitOf, Pi.single_apply])), pd_reduce t hg.weight]
    --> ⊢ … + f (x i) * reduce i g (pd (unitOf (i.succAbove j) k) ψ) (i.removeNth x) = …
    simp [ov_eq]
theorem hp_perm (σ : Equiv.Perm (Fin 14)) (h : ∀ x, F (x ∘ σ) = c * F x) (x) : hp f g i F (x ∘ σ) = c * hp f g (σ i) F x := by
  have this (y : Space) : update (x ∘ σ) i y = update x (σ i) y ∘ σ := by rw [update_comp_equiv]; /-> ⊢ update (x ∘ ⇑σ) i y = update (x ∘ ⇑σ) ((Equiv.symm σ) (σ i)) y -/ simp
  simp only [hp, ov, this, h, mul_left_comm _ c, integral_const_mul, comp_apply]

def Lf (i : Fin 14) (q : Config 14 → ℝ) (a : ℝ) : Prop := Integrable q (Slice.one i).rest ∧ ∫ x, q x ∂(Slice.one i).rest = a
theorem Lf.add (h : Lf i q a) (k : Lf i p c) : Lf i (fun x => q x + p x) (a + c) := ⟨h.1.add k.1, by rw [integral_add h.1 k.1, h.2, k.2]⟩
theorem Lf.mul (h : Lf i q a) (c : ℝ) : Lf i (fun x => c * q x) (c * a) := ⟨h.1.const_mul c, by rw [integral_const_mul, h.2]⟩
theorem Lf.sum {ι : Type*} (s : Finset ι) {q : ι → Config 14 → ℝ} {a : ι → ℝ} (h : ∀ k ∈ s, Lf i (q k) (a k)) : Lf i (fun x => ∑ k ∈ s, q k x) (∑ k ∈ s, a k) :=
  ⟨integrable_finsetSum _ fun k m => (h k m).1, by rw [integral_finsetSum _ fun k m => (h k m).1]; /-> ⊢ ∑ i_1 ∈ s, ∫ (a : Config 14), q i_1 a ∂(Slice.one i).rest = ∑ k ∈ s, a k -/ exact Finset.sum_congr rfl fun k m => (h k m).2⟩
theorem Lf.congr (h : Lf i q a) (e : ∀ x, q x = p x) : Lf i p a := funext e ▸ h
theorem Lf.le (h : Lf i q a) (k : Lf i p c) (e : ∀ x, q x ≤ p x) : a ≤ c := h.2 ▸ k.2 ▸ integral_mono h.1 k.1 e
theorem Lf.zero : Lf i (fun _ => 0) 0 := by simp [Lf]
theorem lf (i) (h : Integrable G) : Lf i (fun x => ∫ y, G (update x i y)) (∫ x, G x) := by simpa [Lf] using (Slice.one i).fubini h
theorem lf_hp (hf : Rapid f) (hg : Rapid g) (i) (hF : Rapid F) (hG : Weight G) : Lf i (fun x => ov f i G x * ov g i F x) (∫ x, G x * hp f g i F x) :=
  (lf i (hG.mul_rapid (rapid_hp hf hg i hF)).integrable).congr fun x => by
    --> ⊢ ∫ (y : Space), G (update x i y) * hp f g i F (update x i y) = ov f i G x * ov g i F x
    rw [ov, ← integral_mul_const]; congr 1 with y; rw [hp_update]; /-> y : Space  ⊢ G (update x i y) * (f y * ov g i F x) = f y * G (update x i y) * ov g i F x -/ ring
theorem lf_hp2 (hf : Rapid f) (hg : Rapid g) (i) (hF : Rapid F) : Lf i (fun x => (∫ y, f y ^ 2) * ov g i F x ^ 2) (∫ x, hp f g i F x ^ 2) :=
  (lf i (rapid_hp hf hg i hF).memLp.integrable_sq).congr fun x => by simp only [hp_update, mul_pow, integral_mul_const]

theorem Bd.hp {F : ℕ → Config 14 → ℝ} (h : Bd F) (r : ∀ n, Rapid (F n)) (hf : Rapid f) (hg : Rapid g) (i) : Bd fun n => hp f g i (F n) := by
  obtain ⟨C, hC⟩ := h.le
  --> C : ℝ;  hC : ∀ (n : ℕ), ∫ (x : Config 14), F n x ^ 2 ≤ C
  refine ⟨fun n => (rapid_hp hf hg i (r n)).memLp, (∫ y, f y ^ 2) * ((∫ y, g y ^ 2) * C), fun n => ?_⟩
  --> n : ℕ
  --> ⊢ ∫ (x : Config 14), LB.hp f g i (F n) x ^ 2 ≤ (∫ (y : Space), f y ^ 2) * ((∫ (y : Space), g y ^ 2) * C)
  refine ((lf_hp2 hf hg i (r n)).le (((lf i (r n).memLp.integrable_sq).mul (∫ y, g y ^ 2)).mul (∫ y, f y ^ 2)) fun x => ?_).trans (by gcongr; /-> ⊢ ∫ (x : Config 14), F n x ^ 2 ≤ C -/ exact hC n)
  --> x : Config 14
  --> ⊢ (∫ (y : Space), f y ^ 2) * ov g i (F n) x ^ 2 ≤ (∫ (y : Space), f y ^ 2) * ((∫ (y : Space), g y ^ 2) * ∫ (y : Space), F n (update x i y) ^ 2)
  exact mul_le_mul_of_nonneg_left (cauchy_schwarz hg.memLp (Rapid.memLp (by have := r n; fun_prop))) (by positivity)
theorem H1.hp {F : ℕ → Config 14 → ℝ} (h : H1 F) (t : ∀ n, Test (F n)) (hf : Trial f) (hg : Rapid g) (i) : H1 fun n => hp f g i (F n) :=
  ⟨fun n => trial_hp hf hg i (t n), h.2.hp (fun n => (t n).rapid) hf.rapid hg i, (Fin.forall_iff_succAbove i).2
    ⟨fun k => (h.2.hp (f := pd (unit k) f) (fun n => (t n).rapid) (by fun_prop) hg i).congr fun n =>
      (ae_particle hf.ae_differentiableAt i).mono fun _ d => (pd_hp d hg (t n) k).1.symm,
    fun j k => ((h.3 _ k).hp (fun n => ((t n).pd _).rapid) hf.rapid hg i).congr fun n =>
      (ae_particle hf.ae_differentiableAt i).mono fun _ d => ((pd_hp d hg (t n) k).2 j).symm⟩⟩

theorem ov_hp (hf : Rapid f) (hF : Rapid F) (h : i ≠ j) (s : ∀ x, F (x ∘ Equiv.swap i j) = -F x) (x) : ov f i (hp f f j F) x = 0 := by
  obtain ⟨C, hC⟩ := hF.decay 0
  --> C : ℝ;  hC : ∀ (x : Config 14), (1 + ‖x‖) ^ 0 * |F x| ≤ C
  have I : Integrable (fun p : Space × Space => F (update (update x i p.1) j p.2) * (f p.1 * f p.2)) (volume.prod volume) :=
    (hf.integrable.mul_prod hf.integrable).bdd_mul (c := C) (hF.measurable.comp (Continuous.measurable (by fun_prop))).aestronglyMeasurable (.of_forall fun p => by simpa using hC _)
  have e := integral_integral_swap (f := fun y z => F (update (update x i y) j z) * (f y * f z)) I
  --> e : ∫ (x_1 : Space), ∫ (y : Space), F (update (update x i x_1) j y) * (f x_1 * f y) ∂volume ∂volume = ∫ (y : Space), ∫ (x_1 : Space), F (update (update x i x_1) j y) * (f x_1 * f y) ∂volume ∂volume
  have sw (z y) : F (update (update x i y) j z) * (f y * f z) = -(F (update (update x i z) j y) * (f z * f y)) := by
    rw [← neg_mul, ← s, mul_comm (f y)]; congr 2; funext l; simp only [comp, update_apply, Equiv.swap_apply_def]; /-> l : Fin 14  ⊢ (if l = j then z else if l = i then y else x l) = if (if l = i then j else if l = j then i else l) = j then y else if (if l = i then j else if l = j then i else l) = i then z else x (if l = i then j else if l = j then i else l) -/ grind
  conv_rhs at e => enter [2, z, 2, y]; rw [sw]
  --> e : … = ∫ (z : Space), ∫ (y : Space), -(F (update (update x i z) j y) * (f z * f y)) ∂volume ∂volume
  simp only [integral_neg] at e
  --> e : … = -∫ (x_1 : Space), ∫ (y : Space), F (update (update x i x_1) j y) * (f x_1 * f y) ∂volume ∂volume
  have : ov f i (hp f f j F) x = f (x j) * ∫ y, ∫ z, F (update (update x i y) j z) * (f y * f z) := by
    simp only [ov, hp, update_of_ne h.symm, ← integral_const_mul]; congr 1 with y; congr 1 with z; /-> y z : Space  ⊢ f y * (f (x j) * (f z * F (update (update x i y) j z))) = f (x j) * (F (update (update x i y) j z) * (f y * f z)) -/ ring
  rw [this]; /-> ⊢ f (x j) * ∫ (y : Space) (z : Space), F (update (update x i y) j z) * (f y * f z) = 0 -/ exact mul_eq_zero_of_right _ (by linarith)

theorem pauli_set (hf : Rapid f) (hF : Rapid F) {n : ℝ} (n0 : 0 < n) (hn : ∫ y, f y ^ 2 ≤ n) (S : Finset (Fin 14))
    (s : ∀ i ∈ S, ∀ j ∈ S, i ≠ j → ∀ x, F (x ∘ Equiv.swap i j) = -F x) : ∑ i ∈ S, ∫ x, F x * hp f f i F x ≤ n * ∫ x, F x ^ 2 := by
  have r (i) := rapid_hp hf hf i hF
  --> r : ∀ (i : Fin 14), Rapid (hp f f i F)
  have k (i) (hi : i ∈ S) : ∫ x, (∑ j ∈ S, hp f f j F x) * hp f f i F x ≤ n * ∫ x, F x * hp f f i F x := by
    simp only [Finset.sum_mul]
    --> ⊢ ∫ (x : Config 14), ∑ i_1 ∈ S, hp f f i_1 F x * hp f f i F x ≤ n * ∫ (x : Config 14), F x * hp f f i F x
    rw [integral_finsetSum _ fun j _ => ((r j).mul_slow (r i).slow).integrable, Finset.sum_eq_single_of_mem i hi fun j hj h =>
      ((lf_hp hf hf i hF (r j).weight).congr (p := fun _ => 0) fun x => by simp [ov_hp hf hF h.symm (s i hi j hj h.symm)]).2.symm.trans (by simp)]
    --> ⊢ ∫ (x : Config 14), hp f f i F x * hp f f i F x ≤ n * ∫ (x : Config 14), F x * hp f f i F x
    simp only [← sq]
    --> ⊢ ∫ (x : Config 14), hp f f i F x ^ 2 ≤ n * ∫ (x : Config 14), F x * hp f f i F x
    exact (lf_hp2 hf hf i hF).le ((lf_hp hf hf i hF hF.weight).mul n) fun x => by rw [← sq]; /-> x : Config 14  ⊢ (∫ (y : Space), f y ^ 2) * ov f i F x ^ 2 ≤ n * ov f i F x ^ 2 -/ gcongr
  have rs : Rapid fun x => ∑ j ∈ S, hp f f j F x := by apply Rapid.sum; intros; /-> i✝ : Fin 14;  a✝ : i✝ ∈ S  ⊢ Rapid (hp f f i✝ F) -/ apply r
  have a := amgm hF.memLp rs.memLp n 1
  --> a : 2 * n * 1 * ∫ (x : Config 14), F x * ∑ j ∈ S, hp f f j F x ≤ (n ^ 2 * ∫ (x : Config 14), F x ^ 2) + 1 ^ 2 * ∫ (x : Config 14), (∑ j ∈ S, hp f f j F x) ^ 2
  have b := Finset.sum_le_sum k
  --> b : ∑ i ∈ S, ∫ (x : Config 14), (∑ j ∈ S, hp f f j F x) * hp f f i F x ≤ ∑ i ∈ S, n * ∫ (x : Config 14), F x * hp f f i F x
  rw [← Finset.mul_sum, ← integral_finsetSum _ fun i _ => (rs.mul_slow (r i).slow).integrable] at b
  --> b : ∫ (a : Config 14), ∑ i ∈ S, (∑ j ∈ S, hp f f j F a) * hp f f i F a ≤ n * ∑ i ∈ S, …
  rw [← integral_finsetSum _ fun i _ => (hF.mul_slow (r i).slow).integrable] at b ⊢
  --> b : … ≤ n * ∫ (a : Config 14), ∑ i ∈ S, F a * hp f f i F a
  --> ⊢ ∫ (a : Config 14), ∑ i ∈ S, F a * hp f f i F a ≤ n * ∫ (x : Config 14), F x ^ 2
  simp only [← Finset.mul_sum, ← sq] at b ⊢
  --> b : ∫ (a : Config 14), (∑ j ∈ S, hp f f j F a) ^ 2 ≤ n * ∫ (a : Config 14), F a * ∑ i ∈ S, hp f f i F a
  --> ⊢ ∫ (a : Config 14), F a * ∑ i ∈ S, hp f f i F a ≤ n * ∫ (x : Config 14), F x ^ 2
  apply le_of_mul_le_mul_left _ n0; /-> ⊢ n * ∫ (a : Config 14), F a * ∑ i ∈ S, hp f f i F a ≤ n * (n * ∫ (x : Config 14), F x ^ 2) -/ linarith

def LS (q : Fin 14 → Config 14 → ℝ) (c : ℝ) : Prop := ∃ Q : Fin 14 → ℝ, (∀ i, Lf i (q i) (Q i)) ∧ ∑ i, Q i ≤ c
theorem LS.add {q p} (h : LS q a) (k : LS p c) : LS (fun i x => q i x + p i x) (a + c) := by
  obtain ⟨_, h, x⟩ := h; obtain ⟨_, k, y⟩ := k
  --> w✝¹ : Fin 14 → ℝ;  h : ∀ (i : Fin 14), Lf i (q i) (w✝¹ i);  x : ∑ i, w✝¹ i ≤ a;  w✝ : Fin 14 → ℝ
  --> k : ∀ (i : Fin 14), Lf i (p i) (w✝ i);  y : ∑ i, w✝ i ≤ c
  exact ⟨_, fun i => (h i).add (k i), by rw [Finset.sum_add_distrib]; /-> ⊢ ∑ x, w✝¹ x + ∑ x, w✝ x ≤ a + c -/ exact add_le_add x y⟩
theorem LS.mul {q} (h : LS q a) (c0 : 0 ≤ c) : LS (fun i x => c * q i x) (c * a) := by
  obtain ⟨_, h, x⟩ := h
  --> w✝ : Fin 14 → ℝ;  h : ∀ (i : Fin 14), Lf i (q i) (w✝ i);  x : ∑ i, w✝ i ≤ a
  exact ⟨_, fun i => (h i).mul c, by rw [← Finset.mul_sum]; /-> ⊢ c * ∑ i, w✝ i ≤ c * a -/ gcongr⟩
theorem LS.sum {ι : Type*} (s : Finset ι) {q : ι → Fin 14 → Config 14 → ℝ} {a : ι → ℝ} (h : ∀ k, LS (q k) (a k)) : LS (fun i x => ∑ k ∈ s, q k i x) (∑ k ∈ s, a k) := by
  choose Q h l using h
  --> Q : ι → Fin 14 → ℝ;  h : ∀ (k : ι) (i : Fin 14), Lf i (q k i) (Q k i)
  --> l : ∀ (k : ι), ∑ i, Q k i ≤ a k
  exact ⟨_, fun i => .sum s fun k _ => h k i, by rw [Finset.sum_comm]; /-> ⊢ ∑ y ∈ s, ∑ x, Q y x ≤ ∑ k ∈ s, a k -/ exact Finset.sum_le_sum fun k _ => l k⟩
theorem LS.nonneg {q} (h : LS q a) (p : ∀ i x, 0 ≤ q i x) : 0 ≤ a := by
  obtain ⟨_, h, x⟩ := h
  --> w✝ : Fin 14 → ℝ;  h : ∀ (i : Fin 14), Lf i (q i) (w✝ i);  x : ∑ i, w✝ i ≤ a
  exact (Finset.sum_nonneg fun i _ => Lf.zero.le (h i) (p i)).trans x

/-- The Pauli principle, given that another electron lies in the set `A`. -/
theorem cond_pauli (hf : Rapid f) (t : Test ψ) (hP : Pauli 7 ψ) (sA : Slow A) (A2 : ∀ y, A y ^ 2 = A y) {n : ℝ} (n0 : 0 < n) (hn : ∫ y, f y ^ 2 ≤ n) (ξ : ℝ) :
    LS (fun i x => (∑ j ∈ Finset.univ.erase i, A (x j)) * ov f i ψ x ^ 2 - 2 * n * (∫ y, A y * ψ (update x i y) ^ 2) +
      2 * ξ * ov f i ψ x * ov (fun y => A y * f y) i ψ x) (2 * ξ ^ 2 * (∫ y, (A y * f y) ^ 2) * ∫ x, ψ x ^ 2) := by
  have r := t.rapid
  --> r : Rapid ψ
  have rA (j) {F : Config 14 → ℝ} (h : Rapid F) : Rapid fun x => A (x j) * F x := h.slow_mul (sA.comp (by fun_prop))
  have rf := hf.slow_mul sA
  --> rf : Rapid fun x => A x * f x
  let T (i j) := ∫ x, A (x j) * ψ x * hp f f i (fun x => A (x j) * ψ x) x
  have oA {i j} (h : j ≠ i) (F x) : ov f i (fun x => A (x j) * F x) x = A (x j) * ov f i F x := by
    simp only [ov, update_of_ne h, mul_left_comm (f _), integral_const_mul]
  have lT {i j} (h : j ≠ i) : Lf i (fun x => A (x j) * ov f i ψ x ^ 2) (T i j) :=
    (lf_hp hf hf i (rA j r) (rA j r).weight).congr fun x => by rw [oA h, ← sq, mul_pow, A2]
  have l2 (i) := lf i (rA i (F := fun x => ψ x ^ 2) (by fun_prop)).integrable
  --> l2 : ∀ (i : Fin 14), Lf i (fun x => ∫ (y : Space), A (update x i y i) * ψ (update x i y) ^ 2) (∫ (x : Config 14), A (x i) * ψ x ^ 2)
  have l3 (i) := lf_hp rf hf i r r.weight
  --> l3 : ∀ (i : Fin 14), Lf i (fun x => ov (fun x => A x * f x) i ψ x * ov f i ψ x) (∫ (x : Config 14), ψ x * hp (fun x => A x * f x) f i ψ x)
  have l4 (i) := lf_hp hf hf i r r.weight
  --> l4 : ∀ (i : Fin 14), Lf i (fun x => ov f i ψ x * ov f i ψ x) (∫ (x : Config 14), ψ x * hp f f i ψ x)
  refine ⟨_, fun i => (((Lf.sum (Finset.univ.erase i) fun j h => lT (Finset.ne_of_mem_erase h)).add ((l2 i).mul (-2 * n))).add ((l3 i).mul (2 * ξ))).congr fun x => by
    --> i : Fin 14;  x : Config 14
    --> ⊢ (∑ k ∈ Finset.univ.erase i, A (x k) * ov f i ψ x ^ 2 + -2 * n * ∫ (y : Space), A (update x i y i) * ψ (update x i y) ^ 2) + 2 * ξ * (ov (fun x => A x * f x) i ψ x * ov f i ψ x) = … i x
    simp only [update_self, Finset.sum_mul]; ring, ?_⟩
  --> ⊢ ∑ i, ((∑ k ∈ Finset.univ.erase i, T i k + -2 * n * ∫ (x : Config 14), A (x i) * ψ x ^ 2) + 2 * ξ * ∫ (x : Config 14), ψ x * hp (fun x => A x * f x) f i ψ x) ≤ … * ∫ (x : Config 14), ψ x ^ 2
  have half (j : Fin 14) (ξ : ℝ) (S : Finset (Fin 14)) (h1 : ∀ i ∈ S, j ≠ i) (h2 : ∀ i ∈ S, ∀ k ∈ S, (i.val < 7 ↔ k.val < 7)) (h3 : ξ = 0 ∨ ∀ i ∈ S, (i.val < 7 ↔ j.val < 7)) :
      ∑ i ∈ S, T i j ≤ n * (∫ x, A (x j) * ψ x ^ 2) + -2 * ξ * (∫ x, ψ x * hp (fun y => A y * f y) f j ψ x) + ξ ^ 2 * (∫ y, (A y * f y) ^ 2) / n * ∫ x, ψ x * hp f f j ψ x := by
    have rh := rapid_hp hf hf j r
    --> rh : Rapid (hp f f j ψ)
    have rF := rA j (r.sub (rh.const_mul (ξ / n)))
    --> rF : Rapid fun x => A (x j) * (ψ x - ξ / n * hp f f j ψ x)
    convert pauli_set hf rF n0 hn S (fun i hi k hk h x => ?_) using 1
    --> ⊢ ∑ i ∈ S, T i j = ∑ i ∈ S, ∫ (x : Config 14), A (x j) * (ψ x - ξ / n * hp f f j ψ x) * hp f f i (fun x => A (x j) * (ψ x - ξ / n * hp f f j ψ x)) x
    · refine Finset.sum_congr rfl fun i hi => (lT (h1 i hi)).2.symm.trans ((lf_hp hf hf i rF rF.weight).congr fun x => ?_).2
      --> i : Fin 14;  hi : i ∈ S;  x : Config 14
      --> ⊢ ov f i … x * ov f i (fun x => A (x j) * (ψ x - ξ / n * hp f f j ψ x)) x = A (x j) * ov f i ψ x ^ 2
      rw [oA (h1 i hi), ← sq, mul_pow, A2]; congr 2
      --> ⊢ ov f i (fun x => ψ x - ξ / n * hp f f j ψ x) x = ov f i ψ x
      simp only [ov, mul_sub, mul_left_comm (f _) (ξ / n)]
      --> ⊢ ∫ (y : Space), f y * ψ (update x i y) - ξ / n * (f y * hp f f j ψ (update x i y)) = ∫ (y : Space), f y * ψ (update x i y)
      rw [integral_sub (Rapid.integrable (by fun_prop)) (Rapid.integrable (by generalize hp f f j ψ = U at *; fun_prop)), integral_const_mul, sub_eq_self]
      --> ⊢ ξ / n * ∫ (a : Space), f a * hp f f j ψ (update x i a) = 0
      rcases h3 with rfl | h3
      --> rF : Rapid fun x => A (x j) * (ψ x - 0 / n * hp f f j ψ x)
      --> ⊢ 0 / n * ∫ (a : Space), f a * hp f f j ψ (update x i a) = 0
      · simp
      --> h3 : ∀ i ∈ S, ↑i < 7 ↔ ↑j < 7
      · exact mul_eq_zero_of_right _ (ov_hp hf r (h1 i hi).symm (hP i j (h1 i hi).symm (h3 i hi)) x)
    --> ⊢ … = n * ∫ (x : Config 14), (A (x j) * (ψ x - ξ / n * hp f f j ψ x)) ^ 2
    · have r2 := rapid_hp rf hf j r
      --> r2 : Rapid (hp (fun x => A x * f x) f j ψ)
      have e : (∫ y, (A y * f y) ^ 2) * ∫ x, ψ x * hp f f j ψ x = ∫ x, hp (fun y => A y * f y) f j ψ x ^ 2 :=
        ((l4 j).mul _).2.symm.trans ((lf_hp2 rf hf j r).congr fun x => by rw [sq (ov _ _ _ _)]).2
      rw [mul_div_right_comm, mul_assoc (_ / _), e]
      --> ⊢ … + ξ ^ 2 / n * ∫ (x : Config 14), hp (fun y => A y * f y) f j ψ x ^ 2 = …
      have p (x) : (A (x j) * (ψ x - ξ / n * hp f f j ψ x)) ^ 2 = A (x j) * ψ x ^ 2 + -2 * ξ / n * (ψ x * hp (fun y => A y * f y) f j ψ x) + (ξ / n) ^ 2 * hp (fun y => A y * f y) f j ψ x ^ 2 := by
        simp only [hp]; /-> ⊢ (A (x j) * (ψ x - ξ / n * (f (x j) * ov f j ψ x))) ^ 2 = A (x j) * ψ x ^ 2 + -2 * ξ / n * (ψ x * (A (x j) * f (x j) * ov f j ψ x)) + (ξ / n) ^ 2 * (A (x j) * f (x j) * ov f j ψ x) ^ 2 -/ linear_combination (ψ x ^ 2 - 2 * ψ x * ξ / n * f (x j) * ov f j ψ x) * A2 (x j)
      simp only [p]
      --> ⊢ … = n * ∫ (x : Config 14), A (x j) * ψ x ^ 2 + -2 * ξ / n * (ψ x * hp (fun y => A y * f y) f j ψ x) + (ξ / n) ^ 2 * hp (fun y => A y * f y) f j ψ x ^ 2
      generalize hp (fun y => A y * f y) f j ψ = U at r2
      --> U : Config 14 → ℝ;  r2 : Rapid U
      --> ⊢ (… + -2 * ξ * ∫ (x : Config 14), ψ x * U x) + ξ ^ 2 / n * ∫ (x : Config 14), U x ^ 2 = n * ∫ (x : Config 14), A (x j) * ψ x ^ 2 + -2 * ξ / n * (ψ x * U x) + (ξ / n) ^ 2 * U x ^ 2
      rw [integral_add (Rapid.integrable (by fun_prop)) (Rapid.integrable (by fun_prop)), integral_add (Rapid.integrable (by fun_prop)) (Rapid.integrable (by fun_prop)),
        integral_const_mul, integral_const_mul]; /-> ⊢ … = n * (((∫ (a : Config 14), A (a j) * ψ a ^ 2) + -2 * ξ / n * ∫ (a : Config 14), ψ a * U a) + (ξ / n) ^ 2 * ∫ (a : Config 14), U a ^ 2) -/ field_simp
    --> i : Fin 14;  hi : i ∈ S;  k : Fin 14;  hk : k ∈ S;  h : i ≠ k;  x : Fin 14 → Space
    --> ⊢ A ((x ∘ ⇑(Equiv.swap i k)) j) * (ψ (x ∘ ⇑(Equiv.swap i k)) - ξ / n * hp f f j ψ (x ∘ ⇑(Equiv.swap i k))) = -(A (x j) * (ψ x - ξ / n * hp f f j ψ x))
    · have e := Equiv.swap_apply_of_ne_of_ne (h1 i hi) (h1 k hk)
      --> e : (Equiv.swap i k) j = j
      have s := hP i k h (h2 i hi k hk)
      --> s : ∀ (x : Fin 14 → Space), ψ (x ∘ ⇑(Equiv.swap i k)) = -ψ x
      rw [hp_perm (c := -1) _ (by simpa using s), comp_apply, e, s]; /-> ⊢ A (x j) * (-ψ x - ξ / n * (-1 * hp f f j ψ x)) = -(A (x j) * (ψ x - ξ / n * hp f f j ψ x)) -/ ring
  have tot : ∑ j, ∫ x, ψ x * hp f f j ψ x ≤ 2 * n * ∫ x, ψ x ^ 2 := by
    rw [← Finset.sum_filter_add_sum_filter_not _ (·.val < 7), mul_assoc, two_mul]
    --> ⊢ (∑ x with ↑x < 7, ∫ (x_1 : Config 14), ψ x_1 * hp f f x ψ x_1) + ∑ x with ¬↑x < 7, ∫ (x_1 : Config 14), ψ x_1 * hp f f x ψ x_1 ≤ (n * ∫ (x : Config 14), ψ x ^ 2) + n * ∫ (x : Config 14), ψ x ^ 2
    apply add_le_add <;> exact pauli_set hf r n0 hn _ fun i a j b h => hP i j h (by grind)
  have both (j : Fin 14) := add_le_add (half j ξ ((Finset.univ.erase j).filter fun i => (i.val < 7 ↔ j.val < 7)) (by grind) (by grind) (.inr (by grind)))
    (half j 0 ((Finset.univ.erase j).filter fun i => ¬(i.val < 7 ↔ j.val < 7)) (by grind) (by grind) (.inl rfl))
  simp only [Finset.sum_filter_add_sum_filter_not] at both
  have s := Finset.sum_le_sum (s := .univ) fun j _ => both j
  have k := mul_le_mul_of_nonneg_left tot (by positivity : 0 ≤ ξ ^ 2 * (∫ y, (A y * f y) ^ 2) / n)
  --> k : (ξ ^ 2 * ∫ (y : Space), (A y * f y) ^ 2) / n * ∑ j, ∫ (x : Config 14), ψ x * hp f f j ψ x ≤ (ξ ^ 2 * ∫ (y : Space), (A y * f y) ^ 2) / n * (2 * n * ∫ (x : Config 14), ψ x ^ 2)
  rw [show ξ ^ 2 * (∫ y, (A y * f y) ^ 2) / n * (2 * n * ∫ x, ψ x ^ 2) = 2 * ξ ^ 2 * (∫ y, (A y * f y) ^ 2) * ∫ x, ψ x ^ 2 by field_simp] at k
  --> k : … ≤ (2 * ξ ^ 2 * ∫ (y : Space), (A y * f y) ^ 2) * ∫ (x : Config 14), ψ x ^ 2
  rw [Finset.sum_comm' (t' := .univ) (s' := fun i => Finset.univ.erase i) (by simp [eq_comm])] at s
  simp only [Finset.sum_add_distrib, ← Finset.mul_sum] at s ⊢
  --> ⊢ (∑ x, ∑ k ∈ Finset.univ.erase x, T x k + -2 * n * ∑ i, …) + 2 * ξ * ∑ i, … ≤ …
  linear_combination s + k

def Vr (L : List (ℝ × Space)) (i : Fin 14) (x : Config 14) : ℝ := pot 14 7 L x - Vi L i x
theorem weight_Vr : Weight (Vr L i) := weight_pot.weight.sub (weight_Vi i)
def KB (L : List (ℝ × Space)) (i : Fin 14) (ψ : Config 14 → ℝ) (B : (Config 14 → ℝ) → Config 14 → ℝ) (x : Config 14) : ℝ :=
  2⁻¹ * ∑ j, ∑ k, B (pd (unitOf (i.succAbove j) k) ψ) x + Vr L i x * B ψ x
def KS (L : List (ℝ × Space)) (i : Fin 14) (ψ : Config 14 → ℝ) (q : (Space → ℝ) → ℝ) := KB L i ψ fun F x => q fun y => F (update x i y)
theorem int_KB (t : Test ψ) {B} (h : ∀ F, Rapid F → Rapid (B F)) : Integrable (KB L i ψ B) :=
  ((integrable_finsetSum _ fun _ _ => integrable_finsetSum _ fun _ _ => (h _ (t.pd _).rapid).integrable).const_mul _).add (weight_Vr.mul_rapid (h _ t.rapid)).integrable
theorem lf_K (t : Test ψ) {B} (h : ∀ F, Rapid F → Rapid (B F)) {q : (Space → ℝ) → ℝ} (e : ∀ F x, ∫ y, B F (update x i y) = q fun y => F (update x i y)) :
    Lf i (KS L i ψ q) (∫ x, KB L i ψ B x) := by
  refine (lf i (int_KB t h)).congr fun x => ?_
  --> x : Config 14  ⊢ ∫ (y : Space), KB L i ψ B (update x i y) = KS L i ψ q x
  have I {F} (t : Test F) : Integrable fun y => B F (update x i y) := ((h F t.rapid).comp (by fun_prop)).integrable
  have J (j) := integrable_finsetSum .univ fun k _ => I (t.pd (unitOf (i.succAbove j) k))
  --> J : ∀ (j : Fin 13), Integrable (fun a => ∑ i_1, B (pd (unitOf (i.succAbove j) i_1) ψ) (update x i a)) volume
  simp only [KS, KB, Vr, rest_update, ← e]
  --> ⊢ ∫ (y : Space), 2⁻¹ * ∑ j, ∑ k, B (pd (unitOf (i.succAbove j) k) ψ) (update x i y) + (pot (13 + 1) 7 L x - Vi L i x) * B ψ (update x i y) = (2⁻¹ * ∑ x_1, ∑ x_2, ∫ (y : Space), B (pd (unitOf (i.succAbove x_1) x_2) ψ) (update x i y)) + (pot 14 7 L x - Vi L i x) * ∫ (y : Space), B ψ (update x i y)
  rw [integral_add ((integrable_finsetSum _ fun j _ => J j).const_mul _) ((I t).const_mul _), integral_const_mul, integral_const_mul, integral_finsetSum _ fun j _ => J j]
  --> ⊢ (2⁻¹ * ∑ i_1, ∫ (a : Space), ∑ i_2, B (pd (unitOf (i.succAbove i_1) i_2) ψ) (update x i a)) + (pot (13 + 1) 7 L x - Vi L i x) * ∫ (a : Space), B ψ (update x i a) = …
  congr 2; /-> ⊢ ∑ i_1, ∫ (a : Space), ∑ i_2, B (pd (unitOf (i.succAbove i_1) i_2) ψ) (update x i a) = ∑ x_1, ∑ x_2, ∫ (y : Space), B (pd (unitOf (i.succAbove x_1) x_2) ψ) (update x i y) -/ exact Finset.sum_congr rfl fun j _ => integral_finsetSum _ fun k _ => I (t.pd _)
def KP (L : List (ℝ × Space)) (i : Fin 14) (ψ : Config 14 → ℝ) (q : (Space → ℝ) → ℝ) : Prop := ∃ a, 0 ≤ a ∧ Lf i (KS L i ψ q) a
theorem KS_add (q p : (Space → ℝ) → ℝ) (x) : KS L i ψ q x + KS L i ψ p x = KS L i ψ (fun u => q u + p u) x := by
  simp only [KS, KB, Finset.sum_add_distrib]; ring
theorem KS_sum {ι : Type*} (s : Finset ι) (q : ι → (Space → ℝ) → ℝ) (x) : ∑ k ∈ s, KS L i ψ (q k) x = KS L i ψ (fun u => ∑ k ∈ s, q k u) x := by
  classical
  induction s using Finset.induction with
  --> ⊢ ∑ k ∈ ∅, KS L i ψ (q k) x = KS L i ψ (fun u => ∑ k ∈ ∅, q k u) x
  | empty => simp [KS, KB]
  --> a : ι;  h : a ∉ s;  ih : ∑ k ∈ s, KS L i ψ (q k) x = KS L i ψ (fun u => ∑ k ∈ s, q k u) x
  --> ⊢ ∑ k ∈ insert a s, KS L i ψ (q k) x = KS L i ψ (fun u => ∑ k ∈ insert a s, q k u) x
  | insert a s h ih => simp only [Finset.sum_insert h, ih, KS_add]
theorem KP.add {q p} (h : KP L i ψ q) (k : KP L i ψ p) : KP L i ψ fun u => q u + p u := by
  obtain ⟨_, x, h⟩ := h; obtain ⟨_, y, k⟩ := k
  --> w✝¹ : ℝ;  x : 0 ≤ w✝¹;  h : Lf i (KS L i ψ q) w✝¹;  w✝ : ℝ;  y : 0 ≤ w✝;  k : Lf i (KS L i ψ p) w✝
  exact ⟨_, add_nonneg x y, (h.add k).congr (KS_add _ _)⟩
theorem KP.sum {ι : Type*} (s : Finset ι) {q : ι → (Space → ℝ) → ℝ} (h : ∀ k, KP L i ψ (q k)) : KP L i ψ fun u => ∑ k ∈ s, q k u := by
  choose a x h using h
  --> a : ι → ℝ;  x : ∀ (k : ι), 0 ≤ a k;  h : ∀ (k : ι), Lf i (KS L i ψ (q k)) (a k)
  exact ⟨_, Finset.sum_nonneg fun k _ => x k, (Lf.sum s fun k _ => h k).congr (KS_sum _ _)⟩
theorem KP.congr {q p} (h : KP L i ψ q) (t : Test ψ) (e : ∀ u, Test u → q u = p u) : KP L i ψ p := by
  have k {F : Config 14 → ℝ} (t : Test F) (x : Config 14) := e (fun y => F (update x i y)) (by simpa using (Slice.one i).test t x)
  --> k : ∀ {F : Config 14 → ℝ}, Test F → ∀ (x : Config 14), (q fun y => F (update x i y)) = p fun y => F (update x i y)
  exact h.imp fun a h => ⟨h.1, h.2.congr fun x => by simp only [KS, KB, k t, k (t.pd _)]⟩
theorem lf_Kw (t : Test ψ) (s : Slow A) : Lf i (KS L i ψ fun u => ∫ y, A y * u y ^ 2) (∫ x, A (x i) * Kd 7 L i ψ x) := by
  convert lf_K (L := L) (i := i) (q := fun u => ∫ y, A y * u y ^ 2) t (B := fun F x => A (x i) * F x ^ 2) (fun F h => by fun_prop) (by simp) using 3 with x
  --> x : Config 14  ⊢ A (x i) * Kd 7 L i ψ x = KB L i ψ (fun F x => A (x i) * F x ^ 2) x
  simp only [KB, Kd, Vr, dot, gradSqOf, Fin.sum_univ_succAbove _ i, ← sq, ← Finset.mul_sum]; /-> ⊢ A (x i) * ((∑ x_1, pd (unitOf i x_1) ψ x ^ 2 + ∑ i_1, ∑ x_1, pd (unitOf (i.succAbove i_1) x_1) ψ x ^ 2 - ∑ x_1, pd (unitOf i x_1) ψ x ^ 2) / 2 + (pot 14 7 L x - Vi L i x) * ψ x ^ 2) = 2⁻¹ * (A (x i) * ∑ i_1, ∑ i_2, pd (unitOf (i.succAbove i_1) i_2) ψ x ^ 2) + (pot 14 7 L x - Vi L i x) * (A (x i) * ψ x ^ 2) -/ ring

theorem KP.square (hL : ∀ p ∈ L, 0 ≤ p.1) (t : Test ψ) (hP : Pauli 7 ψ) (s : Slow A) (K : ℕ) {f g : ℕ → Space → ℝ} (hf : ∀ b, Rapid (f b)) (hg : ∀ b, Rapid (g b)) :
    KP L i ψ fun u => ∫ y, (A y * u y + ∑ b ∈ Finset.range K, f b y * ∫ z, g b z * u z) ^ 2 := by
  refine ⟨_, ?_, lf_K t (B := fun F x => (A (x i) * F x + ∑ b ∈ Finset.range K, hp (f b) (g b) i F x) ^ 2) (fun F h => ?_) (by simp [hp_update, ov])⟩; swap
  --> F : Config 14 → ℝ;  h : Rapid F
  --> ⊢ Rapid fun x => (A (x i) * F x + ∑ b ∈ Finset.range K, hp (f b) (g b) i F x) ^ 2
  · have : Rapid fun x => A (x i) * F x + ∑ b ∈ Finset.range K, hp (f b) (g b) i F x :=
      Rapid.add (by fun_prop) (by apply Rapid.sum; intros; /-> a✝ : i✝ ∈ Finset.range K  ⊢ Rapid (hp (f i✝) (g i✝) i F) -/ exact rapid_hp (hf _) (hg _) i h)
    simpa only [sq] using this.mul_slow this.slow
  --> ⊢ 0 ≤ ∫ (x : Config 14), KB L i ψ (fun F x => (A (x i) * F x + ∑ b ∈ Finset.range K, hp (f b) (g b) i F x) ^ 2) x
  rw [← (volume_preserving_piFinSuccAbove (fun _ => Space) i).symm.integral_comp']
  --> ⊢ 0 ≤ ∫ (x : Space × (Fin 13 → Space)), KB L i ψ … ((MeasurableEquiv.piFinSuccAbove (fun x => Space) i).symm x) ∂volume
  simp only [MeasurableEquiv.piFinSuccAbove_symm_apply, Fin.insertNthEquiv, Equiv.coe_fn_mk]
  --> ⊢ 0 ≤ ∫ (x : Space × (Fin 13 → Space)), KB L i ψ … (i.insertNth x.1 x.2) ∂volume
  by_contra! neg
  --> neg : ∫ (x : Space × (Fin 13 → Space)), KB L i ψ (fun F x => (A (x i) * F x + ∑ b ∈ Finset.range K, hp (f b) (g b) i F x) ^ 2) (i.insertNth x.1 x.2) ∂volume < 0
  --> ⊢ False
  refine neg.not_ge ?_
  --> ⊢ 0 ≤ ∫ (x : Space × (Fin 13 → Space)), KB L i ψ (fun F x => (A (x i) * F x + ∑ b ∈ Finset.range K, hp (f b) (g b) i F x) ^ 2) (i.insertNth x.1 x.2) ∂volume
  rw [Measure.volume_eq_prod, integral_prod _ (.of_integral_ne_zero neg.ne)]
  --> ⊢ 0 ≤ ∫ (x : Space) (y : Fin 13 → Space), KB L i ψ … (i.insertNth (x, y).1 (x, y).2)
  clear neg
  refine integral_nonneg fun y => ?_
  --> y : Space  ⊢ 0 y ≤ ∫ (y_1 : Fin 13 → Space), KB L i ψ … (i.insertNth (y, y_1).1 (y, y_1).2)
  let C : ContDiffBump y := ⟨1, 2, one_pos, one_lt_two⟩
  have tC (b) : Test fun z => f b y * C z := Test.const_mul ⟨C.contDiff, C.hasCompactSupport⟩ _
  have C1 : C y = 1 := C.one_of_mem_closedBall (by simp [C])
  have th (b) := test_hp (tC b) (hg b) i t
  --> th : ∀ (b : ℕ), Test (hp (fun z => f b y * ↑C z) (g b) i ψ)
  have ts : Test fun x => ∑ b ∈ Finset.range K, hp (fun z => f b y * C z) (g b) i ψ x := by apply Test.sum; intros; /-> a✝ : i✝ ∈ Finset.range K  ⊢ Test (hp (fun z => f i✝ y * ↑C z) (g i✝) i ψ) -/ apply th
  refine (slice_pos (up := 7) hL ((t.const_mul (A y)).add ts) i (fun p h x => ?_) y).trans (le_of_eq ?_)
  --> p : ℕ;  h : (spinPerm (13 + 1) 7 p) i = i;  x : Fin (13 + 1) → Space
  --> ⊢ A y * ψ (x ∘ ⇑(spinPerm (13 + 1) 7 p)) + ∑ b ∈ Finset.range K, hp (fun z => f b y * ↑C z) (g b) i ψ (x ∘ ⇑(spinPerm (13 + 1) 7 p)) = Numerics.qm_perm_sign (13 + 1) 7 p * (A y * ψ x + ∑ b ∈ Finset.range K, hp (fun z => f b y * ↑C z) (g b) i ψ x)
  · simp only [hp_perm _ (pauli_spinPerm hP p), pauli_spinPerm hP, h, ← Finset.mul_sum]; /-> ⊢ A y * (Numerics.qm_perm_sign 14 7 p * ψ x) + Numerics.qm_perm_sign 14 7 p * ∑ i_1 ∈ Finset.range K, hp (fun z => f i_1 y * ↑C z) (g i_1) i ψ x = Numerics.qm_perm_sign (13 + 1) 7 p * (A y * ψ x + ∑ i_1 ∈ Finset.range K, hp (fun z => f i_1 y * ↑C z) (g i_1) i ψ x) -/ ring
  --> ⊢ ∫ (z : Config 13), Kd 7 L i (fun x => A y * ψ x + ∑ b ∈ Finset.range K, hp (fun z => f b y * ↑C z) (g b) i ψ x) (i.insertNth y z) = …
  congr 1 with z
  --> z : Config 13  ⊢ … = KB L i ψ … (i.insertNth (y, z).1 (y, z).2)
  simp only [KB, Kd, Vr, dot, gradSqOf, Fin.sum_univ_succAbove _ i, ← sq, add_sub_cancel_left,
    pd_add (t.const_mul (A y)).differentiableAt ts.differentiableAt, pd_const_mul, pd_sum _ fun b _ => (th b).differentiableAt,
    fun b x k => (pd_hp (i := i) (x := x) (tC b).differentiableAt (hg b) t k).2]
  simp only [hp, Fin.insertNth_apply_same, C1, mul_one]; ring

def hq (L : List (ℝ × Space)) (f : Space → ℝ) (i : Fin 14) (x : Config 14) (u : Space → ℝ) : ℝ :=
  ∫ y, (∑ k, pd (unit k) f y * pd (unit k) u y) / 2 + Vi L i (update x i y) * (f y * u y)
theorem pd_slice (t : Test ψ) (x : Config 14) (y k) : pd (unit k) (fun y => ψ (update x i y)) y = pd (unitOf i k) ψ (update x i y) :=
  pd_of_line (Test.differentiable (by simpa using (Slice.one i).test t x) _) (HasDerivAt.congr_of_eventuallyEq
    ((t.differentiable (update x i y)).hasFDerivAt.hasLineDerivAt (unitOf i k)) (.of_forall fun s => by
    --> ⊢ (fun t => ψ (update x i (y + t • unit k))) s = (fun t => ψ (update x i y + t • unitOf i k)) s
    dsimp only; congr 1; funext l; /-> l : Fin 14  ⊢ update x i (y + s • unit k) l = (update x i y + s • unitOf i k) l -/ by_cases h' : l = i <;> simp [h', unitOf]))
theorem Q_hp (hf : Trial f) (hg : Rapid g) (t : Test ψ) (i) : ∃ a, Lf i (KS L i ψ fun u => (∫ y, f y * u y) * ∫ y, g y * u y) a ∧
    Lf i (fun x => hq L f i x (fun y => ψ (update x i y)) * ov g i ψ x) (Q (pot 14 7 L) ψ (hp f g i ψ) - a) := by
  have r (F) (h : Rapid F) : Rapid fun x => F x * hp f g i F x := h.mul_slow (rapid_hp hf.rapid hg i h).slow
  refine ⟨_, lf_K t r fun F x => by rw [← integral_mul_const]; congr 1 with y; rw [hp_update, ov]; ring, ?_⟩
  --> ⊢ Lf i … (Q (pot 14 7 L) ψ (hp f g i ψ) - ∫ (x : Config 14), KB L i ψ (fun F x => F x * hp f g i F x) x)
  have I : Integrable fun x => dot ψ (hp f g i ψ) x / 2 + pot 14 7 L x * (ψ x * hp f g i ψ x) := by
    have := trial_hp hf hg i t; have := (weight_pot (N := 14) (up := 7) (L := L)).weight
    --> this✝ : Trial (hp f g i ψ);  this : Weight (pot 14 7 L)
    generalize hp f g i ψ = U at *; unfold dot; /-> U : Config 14 → ℝ;  this : Trial U  ⊢ Integrable (fun x => (∑ i, ∑ k, pd (unitOf i k) ψ x * pd (unitOf i k) U x) / 2 + pot 14 7 L x * (ψ x * U x)) volume -/ fun_prop
  rw [Q_eq, ← integral_sub I (int_KB t r)]
  --> ⊢ Lf i … (∫ (a : Config 14), dot ψ (hp f g i ψ) a / 2 + pot 14 7 L a * (ψ a * hp f g i ψ a) - KB L i ψ (fun F x => F x * hp f g i F x) a)
  have e : (fun x => dot ψ (hp f g i ψ) x / 2 + pot 14 7 L x * (ψ x * hp f g i ψ x) - KB L i ψ (fun F x => F x * hp f g i F x) x) =ᵐ[volume]
      fun x => ((∑ k, pd (unit k) f (x i) * pd (unitOf i k) ψ x) / 2 + Vi L i x * (f (x i) * ψ x)) * ov g i ψ x := by
    filter_upwards [ae_particle hf.ae_differentiableAt i] with x d
    --> x : Config 14;  d : DifferentiableAt ℝ f (x i)
    --> ⊢ dot ψ (hp f g i ψ) x / 2 + pot 14 7 L x * (ψ x * hp f g i ψ x) - KB L i ψ (fun F x => F x * hp f g i F x) x = ((∑ k, pd (unit k) f (x i) * pd (unitOf i k) ψ x) / 2 + Vi L i x * (f (x i) * ψ x)) * ov g i ψ x
    simp only [KB, Vr, dot, Fin.sum_univ_succAbove _ i, pd_hp d hg t]; simp only [hp, Fin.sum_univ_three]; ring
  rw [integral_congr_ae e]
  --> ⊢ Lf i … (∫ (a : Config 14), ((∑ k, pd (unit k) f (a i) * pd (unitOf i k) ψ a) / 2 + Vi L i a * (f (a i) * ψ a)) * ov g i ψ a)
  exact (lf i ((I.sub' (int_KB t r)).congr e)).congr fun x => by simp only [hq, pd_slice t, ov_update, update_self, integral_mul_const]
end LB
end
end

-- Module OneB
section
noncomputable section
namespace LB
open QM Filter Topology Numerics Function
variable {r ε : ℝ} {u : Space → ℝ} {ψ : Config 14 → ℝ}

def ob (ε : ℝ) (u : Space → ℝ) (y : Space) : ℝ :=
  kin (bb ε) (ss ε) y (u y) (fun k => pd (unit k) u y) + VP ε y * u y ^ 2 + c1 ps y * av u y ^ 2

theorem int_prod {c : ℝ → ℝ} (s : Slow c) {F : ℝ × Space → ℝ} (hF : Continuous F) (ρ : ℝ) (h : ∀ r ω, ρ < |r| → ‖ω‖ = 1 → F (r, ω) = 0) :
    Integrable (fun p => c p.1 * F p) ((volume.restrict (Set.Ioi 0)).prod nu) := by
  obtain ⟨C, n, hC⟩ := s.growth
  --> C : ℝ;  n : ℕ;  hC : ∀ (x : ℝ), |c x| ≤ C * (1 + ‖x‖) ^ n
  have : LocallyIntegrable c := (Continuous.locallyIntegrable (f := fun x : ℝ => C * (1 + ‖x‖) ^ n) (by fun_prop)).mono s.measurable.aestronglyMeasurable
    (.of_forall fun x => (hC x).trans (le_abs_self _))
  rw [nu, Measure.prod_smul_right]; /-> ⊢ Integrable (fun p => c p.1 * F p) (ENNReal.ofReal (4 * Real.pi)⁻¹ • (volume.restrict (Set.Ioi 0)).prod solidAngle) -/ exact (PartialWave.integrable_polar this ρ hF h).smul_measure ENNReal.ofReal_ne_top

variable (B : Base.Facts)
include B
theorem weight_VP (e0 : 0 < ε) : Weight (VP ε) :=
  (((slow_c1 _ measurable_id).add slow_Lin).weight.sub (weight_ext (tempered_bs B e0).1 (tempered_bs B e0).2)).sub ((slow_spk e0).comp (by fun_prop)).weight

variable (N : NucN.Facts) (Y : RayN.Facts)
include N Y
theorem one_body (e0 : 0 < ε) (e1 : ε ≤ gr 1 ^ 2) (t : Test u) :
    ∃ R : ℝ → ℝ, Test R ∧ (∀ r, R r = ∫ ω, u (r • ω) ∂nu) ∧ (∀ r, deriv R r = ∫ ω, pd ω u (r • ω) ∂nu) ∧
      4 * Real.pi * ∫ r in Set.Ioi 0, rad ε 0 r (R r) (deriv R r) ≤ ∫ y, ob ε u y := by
  obtain ⟨hb, hs⟩ := tempered_bs B e0
  --> hb : Tempered (bb ε);  hs : Tempered (ss ε)
  have c := t.continuous; have cp := Sphere.continuous_pd t.smooth
  --> c : Continuous u;  cp : Continuous fun p => pd p.1 u p.2
  obtain ⟨ρ, hρ⟩ := PartialWave.far t.compact 0
  --> ρ : ℝ
  --> hρ : ∀ (r : ℝ) (ω : Space), ρ < |r| → ‖ω‖ = 1 → u (0 + r • ω) = 0 ∧ ∀ (v : Space), pd v u (0 + r • ω) = 0
  simp only [zero_add] at hρ
  --> hρ : ∀ (r : ℝ) (ω : Space), ρ < |r| → ‖ω‖ = 1 → u (r • ω) = 0 ∧ ∀ (v : Space), pd v u (r • ω) = 0
  obtain ⟨R, hR⟩ : ∃ R : ℝ → ℝ, ∀ r, R r = ∫ ω, u (r • ω) ∂nu := ⟨_, fun _ => rfl⟩
  have eR : R = fun r => (4 * Real.pi)⁻¹ * ∫ ω, 1 * u (0 + r • ω) ∂solidAngle := by funext r; /-> r : ℝ  ⊢ R r = (4 * Real.pi)⁻¹ * ∫ (ω : Space), 1 * u (0 + r • ω) ∂solidAngle -/ simp [hR, nu_eq]
  have dR (r) : deriv R r = ∫ ω, pd ω u (r • ω) ∂nu := by
    rw [eR, ((PartialWave.hasDerivAt_mean continuous_const t.smooth 0 r).const_mul _).deriv]; /-> ⊢ (4 * Real.pi)⁻¹ * ∫ (ω : Space), 1 * pd ω u (0 + r • ω) ∂solidAngle = ∫ (ω : Space), pd ω u (r • ω) ∂nu -/ simp [nu_eq]
  have R0 (r) (h : ρ < |r|) : R r = 0 ∧ deriv R r = 0 := by
    rw [hR, dR]; /-> ⊢ ∫ (ω : Space), u (r • ω) ∂nu = 0 ∧ ∫ (ω : Space), pd ω u (r • ω) ∂nu = 0 -/ exact ⟨nu_const fun ω n => (hρ r ω h n).1, nu_const fun ω n => (hρ r ω h n).2 _⟩
  have tR : Test R := ⟨eR ▸ contDiff_const.mul (contDiff_infty.2 (PartialWave.contDiff_mean continuous_const t.smooth 0)), PartialWave.compact_of_far fun r h => (R0 r h).1⟩
  have tR' : Test (deriv R) := tR.pd 1
  have cR := tR.continuous; have cR' := tR'.continuous
  --> cR : Continuous R;  cR' : Continuous (deriv R)
  have IP (l) {v d : ℝ × Space → ℝ} (cv : Continuous v) (cd : Continuous d) (h : ∀ r ω, ρ < |r| → ‖ω‖ = 1 → v (r, ω) = 0 ∧ d (r, ω) = 0) :
      Integrable (fun p => rad ε l p.1 (v p) (d p)) ((volume.restrict (Set.Ioi 0)).prod nu) :=
    ((int_prod (slow_cab B e0).1 (F := fun p => d p ^ 2) (by fun_prop) ρ fun r ω a b => by simp [h r ω a b]).add
      (int_prod (slow_cab B e0).2 (F := fun p => v p * d p) (by fun_prop) ρ fun r ω a b => by simp [h r ω a b])).add
      (int_prod (slow_UU e0) (F := fun p => v p ^ 2) (by fun_prop) ρ fun r ω a b => by simp [h r ω a b])
  have cd : Continuous fun p : ℝ × Space => pd p.2 u (p.1 • p.2) := cp.comp (f := fun p : ℝ × Space => (p.2, p.1 • p.2)) (by fun_prop)
  have I1 := IP 1 (v := fun p => u (p.1 • p.2) - R p.1) (d := fun p => pd p.2 u (p.1 • p.2) - deriv R p.1) (by fun_prop) (cd.sub (cR'.comp continuous_fst))
    fun r ω a b => by simp [hρ r ω a b, R0 r a]
  --> I1 : Integrable (fun p => rad ε 1 p.1 (u (p.1 • p.2) - R p.1) (pd p.2 u (p.1 • p.2) - deriv R p.1)) ((volume.restrict (Set.Ioi 0)).prod nu)
  have I0 : IntegrableOn (fun r => rad ε 0 r (R r) (deriv R r)) (Set.Ioi 0) := by
    simpa [IntegrableOn] using (IP 0 (v := fun p => R p.1) (d := fun p => deriv R p.1) (by fun_prop) (cR'.comp continuous_fst) fun r ω a _ => R0 r a).integral_prod_left
  have P1 : 0 ≤ ∫ r in Set.Ioi 0, ∫ ω, rad ε 1 r (u (r • ω) - R r) (pd ω u (r • ω) - deriv R r) ∂nu := by
    rw [integral_integral_swap I1]
    --> ⊢ 0 ≤ ∫ (y : Space), ∫ (x : ℝ) in Set.Ioi 0, rad ε 1 x (u (x • y) - R x) (pd y u (x • y) - deriv R x) ∂nu
    refine integral_nonneg_of_ae (nu_norm.mono fun ω h => ?_)
    --> ω : Space;  h : ‖ω‖ = 1
    --> ⊢ 0 ω ≤ (fun y => ∫ (x : ℝ) in Set.Ioi 0, rad ε 1 x (u (x • y) - R x) (pd y u (x • y) - deriv R x)) ω
    have := ray B Y e0 e1 (l := 1) rfl (R := fun r => u (r • ω) - R r) ⟨(t.smooth.comp (by fun_prop)).sub tR.smooth,
      PartialWave.compact_of_far (ρ := ρ) fun r a => by simp [hρ r ω a h, R0 r a]⟩
    --> this : 0 ≤ (∫ (r : ℝ) in Set.Ioi 0, rad ε 1 r (u (r • ω) - R r) (deriv (fun r => u (r • ω) - R r) r)) + ∑ k ∈ Finset.range 3, (∫ (r : ℝ) in Set.Ioi 0, chi 1 (cell r) k * (r * (u (r • ω) - R r))) ^ 2
    have d (r) := ((PartialWave.hasDerivAt_ray t.smooth 0 ω r).fun_sub (tR.differentiable r).hasDerivAt).deriv
    --> d : ∀ (r : ℝ), deriv (fun i => u (0 + i • ω) - R i) r = pd ω u (0 + r • ω) - deriv R r
    simp only [zero_add] at d
    --> d : ∀ (r : ℝ), deriv (fun i => u (i • ω) - R i) r = pd ω u (r • ω) - deriv R r
    simp only [d] at this
    --> this : 0 ≤ (∫ (r : ℝ) in Set.Ioi 0, rad ε 1 r (u (r • ω) - R r) (pd ω u (r • ω) - deriv R r)) + …
    simpa [chi] using this
  have IV : Integrable fun y => VP ε y * u y ^ 2 := ((weight_VP B e0).mul_rapid (by fun_prop)).integrable
  have Io : Integrable (ob ε u) := by
    have := slow_ww hb hs; have := slow_deriv hb; have := slow_deriv hs; have := hb.slow; have := rapid_av t.rapid
    --> this✝³ : Slow (ww (bb ε) (ss ε));  this✝² : Slow (deriv (bb ε));  this✝¹ : Slow (deriv (ss ε))
    --> this✝ : Slow (bb ε);  this : Rapid (av u)
    exact ((Rapid.integrable (by unfold kin; fun_prop)).fun_add IV).fun_add (Rapid.integrable (by fun_prop))
  have M := integral_mono_ae (I0.integrable.fun_add I1.integral_prod_left) (polar_int Io).1 ?_
  --> M : ∫ (x : ℝ) in Set.Ioi 0, rad ε 0 x (R x) (deriv R x) + ∫ (y : Space), rad ε 1 (x, y).1 (u ((x, y).1 • (x, y).2) - R (x, y).1) (pd (x, y).2 u ((x, y).1 • (x, y).2) - deriv R (x, y).1) ∂nu ≤ ∫ (x : ℝ) in Set.Ioi 0, x ^ 2 * ∫ (ω : Space), ob ε u (x • ω) ∂nu
  · rw [integral_add I0 I1.integral_prod_left] at M
    --> M : (∫ (a : ℝ) in Set.Ioi 0, rad ε 0 a (R a) (deriv R a)) + ∫ (a : ℝ) in Set.Ioi 0, ∫ (y : Space), rad ε 1 (a, y).1 (u ((a, y).1 • (a, y).2) - R (a, y).1) (pd (a, y).2 u ((a, y).1 • (a, y).2) - deriv R (a, y).1) ∂nu ≤ …
    rw [polar Io]
    --> ⊢ ∃ R, Test R ∧ … ∧ … ∧ … ≤ 4 * Real.pi * ∫ (r : ℝ) in Set.Ioi 0, r ^ 2 * ∫ (ω : Space), ob ε u (r • ω) ∂nu
    exact ⟨R, tR, hR, dR, mul_le_mul_of_nonneg_left (by linarith only [M, P1]) (by positivity)⟩
  --> ⊢ (fun i => rad ε 0 i (R i) (deriv R i) + ∫ (y : Space), rad ε 1 (i, y).1 (u ((i, y).1 • (i, y).2) - R (i, y).1) (pd (i, y).2 u ((i, y).1 • (i, y).2) - deriv R (i, y).1) ∂nu) ≤ᵐ[volume.restrict (Set.Ioi 0)] fun r => r ^ 2 * ∫ (ω : Space), ob ε u (r • ω) ∂nu
  filter_upwards [ae_ok', ae_restrict_of_ae (volume.ae_ne tH), (polar_int IV).2] with r o ne J
  --> r : ℝ;  o : ok r;  ne : r ≠ tH;  J : Integrable (fun ω => VP ε (r • ω) * u (r • ω) ^ 2) nu
  --> ⊢ rad ε 0 r (R r) (deriv R r) + ∫ (y : Space), rad ε 1 r (u (r • y) - R r) (pd y u (r • y) - deriv R r) ∂nu ≤ …
  have r0 := o.1
  --> r0 : 0 < r
  have sf : ContDiff ℝ (⊤ : ℕ∞) fun ω : Space => u (r • ω) := t.smooth.comp (by fun_prop)
  have cf := sf.continuous; have cA := cont_ang sf
  --> cf : Continuous fun ω => u (r • ω);  cA : Continuous (ang fun ω => u (r • ω))
  have cg : Continuous fun ω => pd ω u (r • ω) := cd.comp (Continuous.prodMk_right r)
  have S := sphere_ok B N e0 e1 o ne sf J
  --> S : UU ε 0 r * (∫ (ω : Space), u (r • ω) ∂nu) ^ 2 + UU ε 1 r * (∫ (ω : Space), u (r • ω) ^ 2 ∂nu - (∫ (ω : Space), u (r • ω) ∂nu) ^ 2) ≤ (bb ε r + ww (bb ε) (ss ε) r / 2) * ∫ (ω : Space), ang (fun ω => u (r • ω)) ω ∂nu + r ^ 2 * ∫ (ω : Space), VP ε (r • ω) * u (r • ω) ^ 2 ∂nu + r ^ 2 * ps (cell r) * (∫ (ω : Space), u (r • ω) ∂nu) ^ 2
  have e : r ^ 2 * ∫ ω, ob ε u (r • ω) ∂nu = ∫ ω, r ^ 2 * (VP ε (r • ω) * u (r • ω) ^ 2) + ((bb ε r + ww (bb ε) (ss ε) r / 2) * ang (fun ω => u (r • ω)) ω +
      ca ε r * pd ω u (r • ω) ^ 2 + cb ε r * (u (r • ω) * pd ω u (r • ω)) + r ^ 2 * ps (cell r) * R r ^ 2) ∂nu := by
    rw [← integral_const_mul]; refine integral_congr_ae (nu_norm.mono fun ω h => ?_)
    --> ω : Space;  h : ‖ω‖ = 1  ⊢ (fun a => r ^ 2 * ob ε u (r • a)) ω = (fun ω => …) ω
    have k (k) : dk k (r • ω) = ω k := by rw [dk, norm_ray r0.le h]; /-> ⊢ (r • ω).ofLp k / r = ω.ofLp k -/ simp [r0.ne']
    simp only [ob, kin, k, c1, av, norm_ray r0.le h, hR, ang, gradSq, Smoothing.pd_scale, Sphere.pd_eq_sum ω u, Fin.sum_univ_three, ca, cb]; ring
  rw [e, integral_add (J.const_mul _) (nu_int (by fun_prop))]
  --> ⊢ … ≤ ∫ (a : Space), r ^ 2 * (VP ε (r • a) * u (r • a) ^ 2) ∂nu + ∫ (a : Space), (bb ε r + ww (bb ε) (ss ε) r / 2) * ang (fun ω => u (r • ω)) a + ca ε r * pd a u (r • a) ^ 2 + cb ε r * (u (r • a) * pd a u (r • a)) + r ^ 2 * ps (cell r) * R r ^ 2 ∂nu
  simp (disch := exact nu_int (by fun_prop)) only [rad, integral_add, integral_const_mul]
  simp only [hR, dR, sq, cov cf cf, cov cg cg, cov cf cg, integral_const, probReal_univ, one_smul] at S ⊢
  --> S : UU ε 0 r * ((∫ (ω : Space), u (r • ω) ∂nu) * ∫ (ω : Space), u (r • ω) ∂nu) + UU ε 1 r * (∫ (ω : Space), u (r • ω) * u (r • ω) ∂nu - (∫ (ω : Space), u (r • ω) ∂nu) * ∫ (ω : Space), u (r • ω) ∂nu) ≤ … + r * r * ∫ (ω : Space), VP ε (r • ω) * (u (r • ω) * u (r • ω)) ∂nu + r * r * ps (cell r) * ((∫ (ω : Space), u (r • ω) ∂nu) * ∫ (ω : Space), u (r • ω) ∂nu)
  --> ⊢ (long)
  linarith only [S]

omit N Y in
theorem one_lift (e0 : 0 < ε) (t : Test ψ) (i : Fin 14) :
    Lf i (fun x => ∫ y, ob ε (fun y => ψ (update x i y)) y) ((∫ x, kin (bb ε) (ss ε) (x i) (ψ x) (fun k => pd (unitOf i k) ψ x) - ext (bb ε) (ss ε) L0 (x i) * ψ x ^ 2) +
      ((∫ x, (c1 pn (x i) + Lin (x i)) * ψ x ^ 2) + ∫ x, c1 ps (x i) * Pr i ψ x ^ 2) - ∫ x, spk ε ‖x i‖ * ψ x ^ 2) := by
  obtain ⟨hb, hs⟩ := tempered_bs B e0
  --> hb : Tempered (bb ε);  hs : Tempered (ss ε)
  have I1 := (rapid_kin hb hs t i).integrable.sub' (iw ((weight_ext (L := L0) hb hs).comp (A := fun x : Config 14 => x i) (by fun_prop)) t.rapid)
  --> I1 : Integrable (fun a => (kin (bb ε) (ss ε) (a i) (ψ a) fun k => pd (unitOf i k) ψ a) - ext (bb ε) (ss ε) L0 (a i) * ψ a ^ 2) volume
  have I2 : Integrable fun x => (c1 pn (x i) + Lin (x i)) * ψ x ^ 2 := iw (Slow.weight (by fun_prop)) t.rapid
  have I3 : Integrable fun x => c1 ps (x i) * Pr i ψ x ^ 2 := iw (Slow.weight (by fun_prop)) (rapid_Pr t.rapid i)
  have I4 : Integrable fun x => spk ε ‖x i‖ * ψ x ^ 2 := iw ((slow_spk e0).comp (by fun_prop)).weight t.rapid
  have F := lf i ((I1.fun_add (I2.fun_add I3)).sub' I4)
  rw [integral_sub (I1.fun_add (I2.fun_add I3)) I4, integral_add I1 (I2.fun_add I3), integral_add I2 I3] at F
  exact F.congr fun x => by congr 1 with y; simp only [ob, pd_slice t, update_self, Pr_update, VP]; /-> x : Config 14;  y : Space  ⊢ (long) -/ ring
end LB
end
end

-- Module Glue
section
noncomputable section
namespace LB
open QM Filter Topology Numerics Function Finset Real
variable {r ε : ℝ} {u : Space → ℝ} {ψ : Config 14 → ℝ} {i : Fin 14}

def og (s : ℕ) (y : Space) : ℝ := oc (bS s) y / (4 * π)
def vv (u : Space → ℝ) (s : ℕ) : ℝ := ∫ y, og s y * u y
def GG (c : ℕ) : Space → ℝ := oc (cmb fun _ k => Rm k c)
theorem el_bS (u s) : el (bS s) u = 4 * π * vv u s := by simp only [el, vv, og, div_mul_eq_mul_div, integral_div]; /-> ⊢ ∫ (y : Space), oc (bS s) y * u y = 4 * π * ((∫ (a : Space), oc (bS s) a * u a) / (4 * π)) -/ field_simp
theorem el_bs (u) : ∀ c ∈ range KK, el (bs c) u = 4 * π * vv u c := fun c h => by
  --> ⊢ el (bs c) u = 4 * π * vv u c
  rw [← el_bS]; congr 1; funext a; /-> a : ℕ  ⊢ bs c a = bS c a -/ simp [bS, bs, b0, b1, mem_range.1 h]
theorem quad_mu (A v) : ∑ k ∈ range KK, mu A v k * v k = quad KK A v := sum_congr rfl fun c _ => by simp only [mu, mul_assoc (v c), ← mul_sum]; /-> ⊢ (∑ c_1 ∈ range KK, A c c_1 * v c_1) * v c = v c * ∑ i ∈ range KK, A c i * v i -/ ring
theorem sum_GG (v : ℕ → ℝ) (y) : ∑ c ∈ range KK, v c * GG c y = -2 * oc (cmb fun _ => mu Rh v) y := by
  simp only [GG, oc_cmb, mu, Rh, sum_mul, mul_sum]; rw [sum_comm]; /-> ⊢ ∑ y_1 ∈ range KK, ∑ x ∈ range KK, v x * (Rm y_1 x * oc (bs y_1) y) = ∑ x ∈ range KK, ∑ i ∈ range KK, -2 * (-Rm x i / 2 * v i * oc (bs x) y) -/ exact sum_congr rfl fun _ _ => sum_congr rfl fun _ _ => by ring
def zq (q : ℕ) : Space := (L0.getD q 0).2
theorem norm_zq {q : ℕ} (h : q < 6) : ‖zq q‖ = tq q := by
  have := s3_pos; have := tM_pos
  --> this✝ : 0 < s3;  this : 0 < tM
  rw [← sq_eq_sq₀ (norm_nonneg _) (by unfold tq tC tH; positivity), Sphere.norm_sq]
  --> ⊢ (zq q).ofLp 0 ^ 2 + (zq q).ofLp 1 ^ 2 + (zq q).ofLp 2 ^ 2 = tq q ^ 2
  have m : tM ^ 2 = 27.513809 := sq_sqrt (by norm_num)
  interval_cases q <;> simp [zq, L0, tq, tC, tH, m, mul_pow, s3_sq] <;> norm_num
theorem Vi_update (x : Config 14) (y) : Vi L0 i (update x i y) = ∑ j ∈ univ.erase i, ‖y - x j‖⁻¹ - ∑ q ∈ range 6, Zq q * ‖y - zq q‖⁻¹ := by
  rw [Vi]; congr 1
  --> ⊢ ∑ j, 1 / ‖update x i y i - update x i y j‖ = ∑ j ∈ univ.erase i, ‖y - x j‖⁻¹
  · rw [← sum_erase univ (a := i) (by simp)]; /-> ⊢ ∑ x_1 ∈ univ.erase i, 1 / ‖update x i y i - update x i y x_1‖ = ∑ j ∈ univ.erase i, ‖y - x j‖⁻¹ -/ exact sum_congr rfl fun j h => by simp [ne_of_mem_erase h]
  --> ⊢ (List.map (fun p => p.1 / ‖update x i y i - p.2‖) L0).sum = ∑ q ∈ range 6, Zq q * ‖y - zq q‖⁻¹
  · simp [sum_range_succ, Zq, zq, L0]; /-> ⊢ 6 / ‖y - !₂[2.32, 2.32, 2.32]‖ + (3 / ‖y‖ + (‖y - !₂[3.602, 1.251, 3.602]‖⁻¹ + (‖y - !₂[-1.9, -1.9, -1.9]‖⁻¹ + (‖y - !₂[1.251, 3.602, 3.602]‖⁻¹ + ‖y - !₂[3.602, 3.602, 1.251]‖⁻¹)))) = 6 * ‖y - !₂[2.32, 2.32, 2.32]‖⁻¹ + 3 * ‖y‖⁻¹ + ‖y - !₂[3.602, 1.251, 3.602]‖⁻¹ + ‖y - !₂[-1.9, -1.9, -1.9]‖⁻¹ + ‖y - !₂[1.251, 3.602, 3.602]‖⁻¹ + ‖y - !₂[3.602, 3.602, 1.251]‖⁻¹ -/ ring
def ind (b : ℕ) : Space → ℝ := c1 fun a => if a = b then 1 else 0
theorem sum_ind (f : ℕ → ℝ) (y) : ∑ b ∈ range (nc + 1), f b * ind b y = c1 f y := by simp [ind, c1, cell_le]

theorem lf_Ee (t : Test ψ) (i j : Fin 14) (s p : ℕ → ℕ → ℝ) (s' p' : Config 14 → ℕ → ℝ)
    (h : ∀ x y, s (cell ‖y‖) (cell ‖update x i y j‖) = s' x (cell ‖y‖) ∧ p (cell ‖y‖) (cell ‖update x i y j‖) = p' x (cell ‖y‖)) :
    Lf i (fun x => Ee (s' x) (p' x) fun y => ψ (update x i y)) ((∫ x, c2 p (x i) (x j) * ψ x ^ 2) + ∫ x, c2 (s - p) (x i) (x j) * Pr i ψ x ^ 2) :=
  ((lf i (ic2 p i j t.rapid)).add (lf i (ic2 (s - p) i j (rapid_Pr t.rapid i)))).congr fun x => by
    --> ⊢ (∫ (y : Space), c2 p (update x i y i) (update x i y j) * ψ (update x i y) ^ 2) + ∫ (y : Space), c2 (s - p) (update x i y i) (update x i y j) * Pr i ψ (update x i y) ^ 2 = Ee (s' x) (p' x) fun y => ψ (update x i y)
    simp only [Ee, c1, c2, Pi.sub_apply, update_self, Pr_update, h]

variable (B : Base.Facts)
include B
theorem rapid_og (s) : Rapid (og s) := (rapid_oc B _).div_const _
theorem el_const (t : Test u) (w : ℕ → ℝ) : el (cmb fun _ => w) u = 4 * π * ∑ k ∈ range KK, w k * vv u k := by
  rw [el_lin B t _ w (oc_cmb _), mul_sum]; /-> ⊢ ∑ k ∈ range KK, w k * el (bs k) u = ∑ i ∈ range KK, 4 * π * (w i * vv u i) -/ exact sum_congr rfl fun c h => by rw [el_bs u c h]; /-> c : ℕ;  h : c ∈ range KK  ⊢ w c * (4 * π * vv u c) = 4 * π * (w c * vv u c) -/ ring

variable (X : NonN.Facts)
include X
theorem removal2 (e0 : 0 < ε) (e1 : ε ≤ gr 1 ^ 2) (t : Test ψ) (hP : Pauli 7 ψ) (i) :
    KP L0 i ψ fun u => (∫ y, ww (bb ε) (ss ε) ‖y‖ * u y ^ 2) + ∑ c ∈ range KK, (∫ y, GG c y * u y) * ∫ y, og c y * u y := by
  have hL : ∀ p ∈ L0, 0 ≤ p.1 := by simp [L0]
  have sw : Slow fun y : Space => ww (bb ε) (ss ε) ‖y‖ := (slow_ww (tempered_bs B e0).1 (tempered_bs B e0).2).comp (by fun_prop)
  have k1 : KP L0 i ψ fun u => ∫ y, (ww (bb ε) (ss ε) ‖y‖ - c1 wlo y) * u y ^ 2 :=
    ⟨_, removal (n := 13) (w := fun y => ww (bb ε) (ss ε) ‖y‖ - c1 wlo y) hL t hP i (ae_ok.mono fun y o => sub_nonneg.2 (bounds B e0 e1 o).1), lf_Kw t (sw.sub (by fun_prop))⟩
  have k2 := KP.square (i := i) hL t hP (A := c1 fun a => √(wlo a)) (slow_c1 _ measurable_id) KK (fun b => rapid_oc B (cmb fun a k => Mm k b / √(wlo a))) (rapid_og B)
  --> k2 : KP L0 i ψ fun u => ∫ (y : Space), (c1 (fun a => √(wlo a)) y * u y + ∑ b ∈ range KK, oc (cmb fun a k => Mm k b / √(wlo a)) y * ∫ (z : Space), og b z * u z) ^ 2
  obtain ⟨w0, P⟩ := X.2.1
  --> w0 : ∀ a < n1, 0 < wlo a
  --> P : psd KK fun c d => Rm c d - 2 * Mm c d - ∑ k ∈ range KK, ∑ l ∈ range KK, Mm k c * Gw k l * Mm l d
  set N := fun c d => Rm c d - 2 * Mm c d - ∑ k ∈ range KK, ∑ l ∈ range KK, Mm k c * Gw k l * Mm l d with hN
  obtain ⟨u0, r0, p0⟩ : ∃ u0 : Space → ℝ, Rapid u0 ∧ 0 < ∫ y, u0 y ^ 2 := by
    have r := (Trial.exponential (E := Space) .id one_pos).rapid
    --> r : Rapid fun x => rexp (-1 * ‖x‖)
    refine ⟨_, r, ?_⟩; have := r.memLp.integrable_sq
    --> this : Integrable (fun x => rexp (-1 * ‖x‖) ^ 2) volume  ⊢ 0 < ∫ (y : Space), rexp (-1 * ‖y‖) ^ 2
    simp only [← Real.exp_nat_mul] at this ⊢; /-> this : Integrable (fun x => rexp (↑2 * (-1 * ‖x‖))) volume  ⊢ 0 < ∫ (y : Space), rexp (↑2 * (-1 * ‖y‖)) -/ exact integral_exp_pos this
  obtain ⟨L, hF⟩ := psd_factor (psd_mul (t := 2 * π / ∫ y, u0 y ^ 2) (by positivity) (psd_add P (psd_transpose P))) fun _ _ _ _ => by rw [add_comm]
  --> L : ℕ → Fin KK → ℝ
  --> hF : ∀ i < KK, ∀ j < KK, (2 * π / ∫ (y : Space), u0 y ^ 2) * (N i j + N j i) = ∑ a, L i a * L j a
  have k3 := KP.sum .univ fun k => KP.square (i := i) hL t hP (Slow.const 0) KK (fun b => r0.const_mul (L b k)) (rapid_og B)
  --> k3 : KP L0 i ψ fun u => ∑ k, ∫ (y : Space), (0 * u y + ∑ b ∈ range KK, L b k * u0 y * ∫ (z : Space), og b z * u z) ^ 2
  refine ((k1.add k2).add k3).congr t fun u t => ?_
  --> u : Space → ℝ;  t : Test u
  --> ⊢ ((∫ (y : Space), (ww (bb ε) (ss ε) ‖y‖ - c1 wlo y) * u y ^ 2) + ∫ (y : Space), (c1 (fun a => √(wlo a)) y * u y + ∑ b ∈ range KK, oc (cmb fun a k => Mm k b / √(wlo a)) y * ∫ (z : Space), og b z * u z) ^ 2) + ∑ k, ∫ (y : Space), (0 * u y + ∑ b ∈ range KK, L b k * u0 y * ∫ (z : Space), og b z * u z) ^ 2 = …
  simp only [← vv.eq_1]
  --> ⊢ (… + ∫ (y : Space), (c1 (fun a => √(wlo a)) y * u y + ∑ x ∈ range KK, oc (cmb fun a k => Mm k x / √(wlo a)) y * vv u x) ^ 2) + ∑ x, ∫ (y : Space), (0 * u y + ∑ x_1 ∈ range KK, L x_1 x * u0 y * vv u x_1) ^ 2 = … + ∑ x ∈ range KK, (∫ (y : Space), GG x y * u y) * vv u x
  have q3 : ∑ k, ∫ y, (0 * u y + ∑ b ∈ range KK, L b k * u0 y * vv u b) ^ 2 = 4 * π * quad KK N (vv u) := by
    have : quad KK (fun c d => (2 * π / ∫ y, u0 y ^ 2) * (N c d + N d c)) (vv u) = quad KK (fun c d => ∑ k, L c k * L d k) (vv u) :=
      sum_congr rfl fun c x => sum_congr rfl fun d y => by simp only [hF c (mem_range.1 x) d (mem_range.1 y)]
    rw [quad_mul, quad_add, quad_transpose (A := N), quad_sum] at this; simp only [quad_outer, ← sq] at this
    --> this : (2 * π / ∫ (y : Space), u0 y ^ 2) * (quad KK N (vv u) + quad KK N (vv u)) = ∑ x, (∑ i ∈ range KK, L i x * vv u i) ^ 2
    simp only [zero_mul, zero_add, mul_right_comm _ (u0 _), ← sum_mul, mul_pow, integral_const_mul]
    --> ⊢ (∑ i, (∑ i_1 ∈ range KK, L i_1 i * vv u i_1) ^ 2) * ∫ (a : Space), u0 a ^ 2 = 4 * π * quad KK N (vv u)
    rw [← this]; field_simp; /-> ⊢ 2 * quad KK N (vv u) * (1 + 1) = quad KK N (vv u) * 4 -/ ring
  have q2 (y) : (c1 (fun a => √(wlo a)) y * u y + ∑ b ∈ range KK, oc (cmb fun a k => Mm k b / √(wlo a)) y * vv u b) ^ 2 =
      c1 wlo y * u y ^ 2 + 2 * (oc (cmb fun _ => mu Mm (vv u)) y * u y) + oc (cmb fun a k => mu Mm (vv u) k / √(wlo a)) y ^ 2 := by
    have a : ∑ b ∈ range KK, oc (cmb fun a k => Mm k b / √(wlo a)) y * vv u b = oc (cmb fun a k => mu Mm (vv u) k / √(wlo a)) y := by
      simp only [oc_cmb, mu, sum_mul, sum_div]; rw [sum_comm]; /-> ⊢ ∑ y_1 ∈ range KK, ∑ x ∈ range KK, Mm y_1 x / √(wlo (cell ‖y‖)) * oc (bs y_1) y * vv u x = ∑ x ∈ range KK, ∑ i ∈ range KK, Mm x i * vv u i / √(wlo (cell ‖y‖)) * oc (bs x) y -/ exact sum_congr rfl fun _ _ => sum_congr rfl fun _ _ => by ring
    have b : oc (cmb fun _ => mu Mm (vv u)) y = √(wlo (cell ‖y‖)) * oc (cmb fun a k => mu Mm (vv u) k / √(wlo a)) y := by
      by_cases h : cell ‖y‖ < n1
      --> h : cell ‖y‖ < n1
      · have := sqrt_pos.2 (w0 _ h); simp only [oc_cmb, mul_sum]; /-> this : 0 < √(wlo (cell ‖y‖))  ⊢ ∑ k ∈ range KK, mu Mm (vv u) k * oc (bs k) y = ∑ i ∈ range KK, √(wlo (cell ‖y‖)) * (mu Mm (vv u) i / √(wlo (cell ‖y‖)) * oc (bs i) y) -/ exact sum_congr rfl fun _ _ => by field_simp
      --> h : ¬cell ‖y‖ < n1
      · simp [oc, pw, cut, h]
    --> b : oc (cmb fun x => mu Mm (vv u)) y = √(wlo (cell ‖y‖)) * oc (cmb fun a k => mu Mm (vv u) k / √(wlo a)) y
    rw [a, b, c1, c1]; /-> ⊢ (√(wlo (cell ‖y‖)) * u y + …) ^ 2 = wlo (cell ‖y‖) * u y ^ 2 + 2 * (√(wlo (cell ‖y‖)) * oc (cmb fun a k => mu Mm (vv u) k / √(wlo a)) y * u y) + oc (cmb fun a k => mu Mm (vv u) k / √(wlo a)) y ^ 2 -/ linear_combination u y ^ 2 * sq_sqrt (wlo_nonneg B (cell_le ‖y‖))
  --> q2 : ∀ (y : Space), (c1 (fun a => √(wlo a)) y * u y + ∑ b ∈ range KK, oc (cmb fun a k => Mm k b / √(wlo a)) y * vv u b) ^ 2 = c1 wlo y * u y ^ 2 + 2 * (oc (cmb fun x => mu Mm (vv u)) y * u y) + oc (cmb fun a k => mu Mm (vv u) k / √(wlo a)) y ^ 2
  have q4 : ∑ a ∈ range n1, sqc a (cmb (fun a k => mu Mm (vv u) k / √(wlo a)) a) = bil Gw (mu Mm (vv u)) (mu Mm (vv u)) := by
    unfold Gw; rw [bil_sum]; refine sum_congr rfl fun a h => ?_
    --> a : ℕ;  h : a ∈ range n1
    --> ⊢ … = 1 / wlo a * bil (fun x1 x2 => Ek x1 x2 a) (mu Mm (vv u)) (mu Mm (vv u))
    simp only [bil_Ek, sqc, cmb, div_mul_eq_mul_div (mu _ _ _), ← sum_div, div_pow, sq_sqrt (w0 a (mem_range.1 h)).le]; /-> ⊢ hw a * ((∑ i ∈ range KK, mu Mm (vv u) i * Numerics.em i a) ^ 2 / wlo a + (∑ i ∈ range KK, mu Mm (vv u) i * es i a) ^ 2 / wlo a * hc a ^ 2 / 12) = 1 / wlo a * (hw a * ((∑ k ∈ range KK, mu Mm (vv u) k * Numerics.em k a) * ∑ k ∈ range KK, mu Mm (vv u) k * Numerics.em k a) + hw a * hc a ^ 2 / 12 * ((∑ k ∈ range KK, mu Mm (vv u) k * es k a) * ∑ k ∈ range KK, mu Mm (vv u) k * es k a)) -/ ring
  have q5 : ∑ c ∈ range KK, (∫ y, GG c y * u y) * vv u c = 4 * π * quad KK Rm (vv u) := by
    simp only [GG, ← el.eq_1, el_const B t, quad, mul_sum, sum_mul]; rw [sum_comm]; /-> ⊢ ∑ y ∈ range KK, ∑ x ∈ range KK, 4 * π * (Rm y x * vv u y) * vv u x = ∑ x ∈ range KK, ∑ i ∈ range KK, 4 * π * (vv u x * Rm x i * vv u i) -/ exact sum_congr rfl fun _ _ => sum_congr rfl fun _ _ => by ring
  have I1 := ic1 wlo t.rapid; have I2 (L) := ((rapid_oc B L).mul_slow t.slow).integrable.const_mul 2
  --> I1 : Integrable (fun y => c1 wlo y * u y ^ 2) volume
  --> I2 : ∀ (L : CL), Integrable (fun x => 2 * (oc L x * u x)) volume
  rw [q3, q5]; simp only [q2, sub_mul]
  --> ⊢ ((∫ (y : Space), ww (bb ε) (ss ε) ‖y‖ * u y ^ 2 - c1 wlo y * u y ^ 2) + ∫ (y : Space), c1 wlo y * u y ^ 2 + 2 * (oc (cmb fun x => mu Mm (vv u)) y * u y) + oc (cmb fun a k => mu Mm (vv u) k / √(wlo a)) y ^ 2) + 4 * π * quad KK N (vv u) = … + 4 * π * quad KK Rm (vv u)
  rw [integral_sub (Rapid.integrable (.slow_mul (by fun_prop) sw)) I1, integral_add (I1.fun_add (I2 _)) (rapid_oc B _).memLp.integrable_sq, integral_add I1 (I2 _),
    integral_const_mul, ← el.eq_1, el_const B t, quad_mu, oc_sq B, q4, hN, quad_sub, quad_sub, quad_mul, quad_cj]; /-> ⊢ ((∫ (a : Space), ww (bb ε) (ss ε) ‖a‖ * u a ^ 2) - ∫ (a : Space), c1 wlo a * u a ^ 2) + ((∫ (a : Space), c1 wlo a * u a ^ 2) + 2 * (4 * π * quad KK Mm (vv u)) + 4 * π * bil Gw (mu Mm (vv u)) (mu Mm (vv u))) + 4 * π * (quad KK Rm (vv u) - 2 * quad KK Mm (vv u) - bil Gw (mu Mm (vv u)) (mu Mm (vv u))) = … -/ ring

omit X in
theorem hq_sum (t : Test u) {R : ℝ → ℝ} (tR : Test R) (dR : ∀ r, deriv R r = ∫ ω, pd ω u (r • ω) ∂nu) (v : ℕ → ℝ) (x : Config 14) :
    ∑ c ∈ range KK, hq L0 (GG c) i x u * v c = 4 * π * (2 * ∑ a ∈ Ico 1 n1, sv Fc v a * (R (gr (a + 1)) - R (gr a))) +
      -2 * (∑ j ∈ univ.erase i, WI (cmb fun _ => mu Rh v) (x j) u - ∑ q ∈ range 6, Zq q * WI (cmb fun _ => mu Rh v) (zq q) u) := by
  have w : Weight fun y => Vi L0 i (update x i y) := by simp only [Vi_update]; /-> ⊢ Weight fun y => ∑ j ∈ univ.erase i, ‖y - x j‖⁻¹ - ∑ q ∈ range 6, Zq q * ‖y - zq q‖⁻¹ -/ fun_prop
  have I (c) : Integrable fun y => Vi L0 i (update x i y) * (GG c y * u y) := (w.mul_rapid ((rapid_oc B _).mul_slow t.slow)).integrable
  have J (c) : Integrable fun y => (∑ k, pd (QM.unit k) (GG c) y * pd (QM.unit k) u y) / 2 := by
    have : Trial (GG c) := (oc_smooth B _).1
    fun_prop
  simp only [hq, integral_add (J _) (I _), add_mul, sum_add_distrib, integral_div]; congr 1
  --> ⊢ ∑ x ∈ range KK, (∫ (a : Space), ∑ k, pd (unit k) (GG x) a * pd (unit k) u a) / 2 * v x = …
  · simp only [GG, kin_fun B _ t tR dR, sv, Fc, ite_mul, zero_mul, sum_K]
    --> ⊢ ∑ x ∈ range KK, (4 * π * ∑ a ∈ Ico 1 n1, ((cmb (fun x_1 k => Rm k x) a).2 * mid a - (cmb (fun x_1 k => Rm k x) a).1) * (R (gr (a + 1)) - R (gr a))) / 2 * v x = 4 * π * (2 * ∑ x ∈ Ico 1 n1, (∑ s ∈ range KK, (∑ k ∈ range KK, (es k x * mid x - Numerics.em k x) / 4 * Rm k s) * v s) * (R (gr (x + 1)) - R (gr x)))
    simp only [cmb, sum_mul, ← sum_sub_distrib, mul_sum, sum_div]; rw [sum_comm]
    --> ⊢ ∑ y ∈ Ico 1 n1, ∑ x ∈ range KK, ∑ i ∈ range KK, 4 * π * ((Rm i x * es i y * mid y - Rm i x * Numerics.em i y) * (R (gr (y + 1)) - R (gr y))) / 2 * v x = ∑ x ∈ Ico 1 n1, ∑ x_1 ∈ range KK, ∑ i ∈ range KK, 4 * π * (2 * ((es i x * mid x - Numerics.em i x) / 4 * Rm i x_1 * v x_1 * (R (gr (x + 1)) - R (gr x))))
    exact sum_congr rfl fun _ _ => sum_congr rfl fun _ _ => sum_congr rfl fun _ _ => by ring
  --> ⊢ ∑ x_1 ∈ range KK, (∫ (a : Space), Vi L0 i (update x i a) * (GG x_1 a * u a)) * v x_1 = …
  have K (z) := int_WI B (cmb fun _ => mu Rh v) z t
  --> K : ∀ (z : Space), Integrable (fun y => oc (cmb fun x => mu Rh v) y * u y * ‖y - z‖⁻¹) volume
  simp only [← integral_mul_const, WI, ← integral_const_mul]
  --> ⊢ ∑ x_1 ∈ range KK, ∫ (a : Space), … * v x_1 = -2 * ((∑ j ∈ univ.erase i, ∫ (y : Space), oc (cmb fun x => mu Rh v) y * u y * ‖y - x j‖⁻¹) - ∑ q ∈ range 6, ∫ (a : Space), Zq q * (oc (cmb fun x => mu Rh v) a * u a * ‖a - zq q‖⁻¹))
  rw [← integral_finsetSum _ fun c _ => (I c).mul_const _, ← integral_finsetSum _ fun j _ => K _, ← integral_finsetSum _ fun j _ => (K _).const_mul _,
    ← integral_sub (integrable_finsetSum _ fun j _ => K _) (integrable_finsetSum _ fun j _ => (K _).const_mul _), ← integral_const_mul]
  --> ⊢ ∫ (a : Space), ∑ i_1 ∈ range KK, Vi L0 i (update x i a) * (GG i_1 a * u a) * v i_1 = ∫ (a : Space), -2 * (∑ i ∈ univ.erase i, oc (cmb fun x => mu Rh v) a * u a * ‖a - x i‖⁻¹ - ∑ i ∈ range 6, Zq i * (oc (cmb fun x => mu Rh v) a * u a * ‖a - zq i‖⁻¹))
  congr 1 with y
  --> y : Space
  --> ⊢ ∑ i_1 ∈ range KK, Vi L0 i (update x i y) * (GG i_1 y * u y) * v i_1 = -2 * (∑ i ∈ univ.erase i, oc (cmb fun x => mu Rh v) y * u y * ‖y - x i‖⁻¹ - ∑ i ∈ range 6, Zq i * (oc (cmb fun x => mu Rh v) y * u y * ‖y - zq i‖⁻¹))
  rw [sum_congr rfl (g := fun c => Vi L0 i (update x i y) * u y * (v c * GG c y)) fun _ _ => by ring, ← mul_sum, sum_GG, Vi_update]
  --> ⊢ (∑ j ∈ univ.erase i, ‖y - x j‖⁻¹ - ∑ q ∈ range 6, Zq q * ‖y - zq q‖⁻¹) * u y * (-2 * oc (cmb fun x => mu Rh v) y) = …
  simp only [mul_left_comm (Zq _), ← mul_sum]; /-> ⊢ … = -2 * (oc (cmb fun x => mu Rh v) y * u y * ∑ j ∈ univ.erase i, ‖y - x j‖⁻¹ - oc (cmb fun x => mu Rh v) y * u y * ∑ i ∈ range 6, Zq i * ‖y - zq i‖⁻¹) -/ ring

theorem pauli2 (t : Test ψ) (hP : Pauli 7 ψ) : LS (fun i x => 4 * π * ∑ j ∈ univ.erase i, ∑ k ∈ range (2 * KK), mu (zz (cell ‖x j‖)) (vv fun y => ψ (update x i y)) k ^ 2 -
    (∫ y, c1 nzs y * ψ (update x i y) ^ 2) + 2 * el (cmb fun a l => ∑ k ∈ range (2 * KK), xf k * zz a k l * mu (zz a) (vv fun y => ψ (update x i y)) k) fun y => ψ (update x i y))
    ((total - total0) * ∫ x, ψ x ^ 2) := by
  have sA (b) : Slow (ind b) := slow_c1 _ measurable_id
  have io (b k y) : ind b y * oc (cmb fun _ => zz b k) y = oc (cmb fun a l => if a = b then zz b k l else 0) y := by
    simp only [oc_cmb, ind, c1]; /-> ⊢ (if cell ‖y‖ = b then 1 else 0) * ∑ k_1 ∈ range KK, zz b k k_1 * oc (bs k_1) y = ∑ k_1 ∈ range KK, (if cell ‖y‖ = b then zz b k k_1 else 0) * oc (bs k_1) y -/ split_ifs <;> simp
  --> io : ∀ (b k : ℕ) (y : Space), ind b y * oc (cmb fun x => zz b k) y = oc (cmb fun a l => if a = b then zz b k l else 0) y
  have one (b k) := (cond_pauli (rapid_oc B (cmb fun _ => zz b k)) t hP (sA b) (by simp [ind, c1]) (n := 4 * π * nz b k) (by unfold nz; positivity) (by
    --> b k : ℕ  ⊢ ∫ (y : Space), oc (cmb fun x => zz b k) y ^ 2 ≤ 4 * π * nz b k
    have P : 0 ≤ quad KK _ (zz b k) := X.1 _
    --> P : 0 ≤ quad KK (fun k l => (if k = l then 1 else 0) - ∑ a ∈ range n1, 1 * Ek k l a) (zz b k)
    rw [quad_sub, quad_diagonal, ← bil_self, bil_sum] at P
    --> P : 0 ≤ ∑ i ∈ range KK, 1 * zz b k i ^ 2 - ∑ a ∈ range n1, 1 * bil (fun x1 x2 => Ek x1 x2 a) (zz b k) (zz b k)
    simp only [one_mul] at P; simp only [oc_sq B, sqc_cmb, nz]
    --> P : 0 ≤ ∑ x ∈ range KK, zz b k x ^ 2 - ∑ x ∈ range n1, bil (fun x1 x2 => Ek x1 x2 x) (zz b k) (zz b k)
    --> ⊢ 4 * π * ∑ x ∈ range n1, bil (fun x1 x2 => Ek x1 x2 x) (zz b k) (zz b k) ≤ 4 * π * (∑ c ∈ range KK, zz b k c ^ 2 + 1e-12)
    exact mul_le_mul_of_nonneg_left (by linarith only [P]) (by positivity)) (xf k)).mul (c := (4 * π)⁻¹) (by positivity)
  --> one : ∀ (b k : ℕ), LS (fun i x => (4 * π)⁻¹ * (((∑ j ∈ univ.erase i, ind b (x j)) * ov (oc (cmb fun x => zz b k)) i ψ x ^ 2 - 2 * (4 * π * nz b k) * ∫ (y : Space), ind b y * ψ (update x i y) ^ 2) + 2 * xf k * ov (oc (cmb fun x => zz b k)) i ψ x * ov (fun y => ind b y * oc (cmb fun x => zz b k) y) i ψ x)) ((4 * π)⁻¹ * ((2 * xf k ^ 2 * ∫ (y : Space), (ind b y * oc (cmb fun x => zz b k) y) ^ 2) * ∫ (x : Config 14), ψ x ^ 2))
  simp only [io] at one
  --> one : ∀ (b k : ℕ), LS (fun i x => (4 * π)⁻¹ * (… + … * ov (fun y => oc (cmb fun a l => if a = b then zz b k l else 0) y) i ψ x)) ((4 * π)⁻¹ * ((2 * xf k ^ 2 * ∫ (y : Space), oc (cmb fun a l => if a = b then zz b k l else 0) y ^ 2) * ∫ (x : Config 14), ψ x ^ 2))
  convert LS.sum (range (nc + 1)) fun b => LS.sum (range (2 * KK)) (one b) using 1; swap
  --> ⊢ (total - total0) * ∫ (x : Config 14), ψ x ^ 2 = ∑ k ∈ range (nc + 1), ∑ k_1 ∈ range (2 * KK), (4 * π)⁻¹ * ((2 * xf k_1 ^ 2 * ∫ (y : Space), oc (cmb fun a l => if a = k then zz k k_1 l else 0) y ^ 2) * ∫ (x : Config 14), ψ x ^ 2)
  · rw [total, add_sub_cancel_left, sum_mul]; refine sum_congr rfl fun b _ => ?_
    --> b : ℕ;  x✝ : b ∈ range (nc + 1)
    --> ⊢ (∑ j ∈ range (2 * KK), 2 * xf j ^ 2 * ∑ k ∈ range KK, ∑ l ∈ range KK, zz b j k * Ek k l b * zz b j l) * ∫ (x : Config 14), ψ x ^ 2 = ∑ k ∈ range (2 * KK), (4 * π)⁻¹ * ((2 * xf k ^ 2 * ∫ (y : Space), oc (cmb fun a l => if a = b then zz b k l else 0) y ^ 2) * ∫ (x : Config 14), ψ x ^ 2)
    rw [sum_mul]; refine sum_congr rfl fun k _ => ?_
    --> k : ℕ;  x✝ : k ∈ range (2 * KK)
    --> ⊢ (2 * xf k ^ 2 * ∑ k_1 ∈ range KK, ∑ l ∈ range KK, zz b k k_1 * Ek k_1 l b * zz b k l) * ∫ (x : Config 14), ψ x ^ 2 = …
    rw [oc_sq B, sum_eq_single (s := range n1) b (fun a _ h => by simp [sqc, cmb, h]) fun h => by simp [sqc, hw, mt mem_range.2 h], sqc_cmb]
    --> ⊢ … = (4 * π)⁻¹ * (2 * xf k ^ 2 * (4 * π * bil (fun x1 x2 => Ek x1 x2 b) (fun l => if b = b then zz b k l else 0) fun l => if b = b then zz b k l else 0) * ∫ (x : Config 14), ψ x ^ 2)
    simp only [if_true, bil]; /-> ⊢ … = (4 * π)⁻¹ * (2 * xf k ^ 2 * (4 * π * ∑ k_1 ∈ range KK, ∑ l ∈ range KK, zz b k k_1 * Ek k_1 l b * zz b k l) * ∫ (x : Config 14), ψ x ^ 2) -/ field_simp
  --> ⊢ … = fun i x => ∑ k ∈ range (nc + 1), ∑ k_1 ∈ range (2 * KK), (4 * π)⁻¹ * (((∑ j ∈ univ.erase i, ind k (x j)) * ov (oc (cmb fun x => zz k k_1)) i ψ x ^ 2 - 2 * (4 * π * nz k k_1) * ∫ (y : Space), ind k y * ψ (update x i y) ^ 2) + 2 * xf k_1 * ov (oc (cmb fun x => zz k k_1)) i ψ x * ov (fun y => oc (cmb fun a l => if a = k then zz k k_1 l else 0) y) i ψ x)
  funext i x
  --> i : Fin 14;  x : Config 14  ⊢ (long)
  have tu := test_slice t x i
  --> tu : Test fun y => ψ (update x i y)  ⊢ (long)
  have II (b : ℕ) : Integrable fun y => ind b y * ψ (update x i y) ^ 2 := by unfold ind; /-> ⊢ Integrable (fun y => c1 (fun a => if a = b then 1 else 0) y * ψ (update x i y) ^ 2) volume -/ exact ic1 _ tu.rapid
  have eo (L) : ov (oc L) i ψ x = el L fun y => ψ (update x i y) := rfl
  simp only [eo, el_const B tu, ← mu.eq_1]
  --> ⊢ (… + …) = ∑ x_1 ∈ range (nc + 1), ∑ x_2 ∈ range (2 * KK), (4 * π)⁻¹ * (((∑ j ∈ univ.erase i, ind x_1 (x j)) * (4 * π * mu (zz x_1) (vv fun y => ψ (update x i y)) x_2) ^ 2 - 2 * (4 * π * nz x_1 x_2) * ∫ (y : Space), ind x_1 y * ψ (update x i y) ^ 2) + 2 * xf x_2 * (4 * π * mu (zz x_1) (vv fun y => ψ (update x i y)) x_2) * el (cmb fun a l => if a = x_1 then zz x_1 x_2 l else 0) fun y => ψ (update x i y))
  generalize vv (fun y => ψ (update x i y)) = v
  --> v : ℕ → ℝ
  --> ⊢ ((4 * π * ∑ j ∈ univ.erase i, ∑ k ∈ range (2 * KK), mu (zz (cell ‖x j‖)) v k ^ 2 - …) + 2 * el (cmb fun a l => ∑ k ∈ range (2 * KK), xf k * zz a k l * mu (zz a) v k) fun y => ψ (update x i y)) = ∑ x_1 ∈ range (nc + 1), ∑ x_2 ∈ range (2 * KK), (4 * π)⁻¹ * (((∑ j ∈ univ.erase i, ind x_1 (x j)) * (4 * π * mu (zz x_1) v x_2) ^ 2 - …) + 2 * xf x_2 * (4 * π * mu (zz x_1) v x_2) * …)
  rw [sum_congr (s₁ := range (nc + 1)) rfl fun b _ => sum_congr rfl (g := fun k => 4 * π * (mu (zz b) v k ^ 2 * ∑ j ∈ univ.erase i, ind b (x j)) -
    2 * nz b k * (∫ y, ind b y * ψ (update x i y) ^ 2) + 2 * (xf k * mu (zz b) v k * el (cmb fun a l => if a = b then zz b k l else 0) fun y => ψ (update x i y))) fun k _ => by field_simp]
  --> ⊢ … = ∑ b ∈ range (nc + 1), ∑ k ∈ range (2 * KK), ((4 * π * (mu (zz b) v k ^ 2 * ∑ j ∈ univ.erase i, ind b (x j)) - 2 * nz b k * ∫ (y : Space), ind b y * ψ (update x i y) ^ 2) + 2 * (xf k * mu (zz b) v k * el (cmb fun a l => if a = b then zz b k l else 0) fun y => ψ (update x i y)))
  simp only [sum_add_distrib, sum_sub_distrib, ← mul_sum (a := 4 * π), ← sum_mul, ← nzs.eq_1]
  --> ⊢ … = (4 * π * ∑ i_1 ∈ range (nc + 1), (∑ i ∈ range (2 * KK), mu (zz i_1) v i ^ 2) * ∑ j ∈ univ.erase i, ind i_1 (x j) - ∑ x_1 ∈ range (nc + 1), nzs x_1 * ∫ (y : Space), ind x_1 y * ψ (update x i y) ^ 2) + ∑ x_1 ∈ range (nc + 1), ∑ x_2 ∈ range (2 * KK), 2 * (xf x_2 * mu (zz x_1) v x_2 * el (cmb fun a l => if a = x_1 then zz x_1 x_2 l else 0) fun y => ψ (update x i y))
  congr 1; congr 1
  --> ⊢ 4 * π * ∑ j ∈ univ.erase i, ∑ k ∈ range (2 * KK), mu (zz (cell ‖x j‖)) v k ^ 2 = 4 * π * ∑ i_1 ∈ range (nc + 1), (∑ i ∈ range (2 * KK), mu (zz i_1) v i ^ 2) * ∑ j ∈ univ.erase i, ind i_1 (x j)
  · congr 1; simp only [mul_sum (univ.erase i)]; rw [sum_comm (s := range (nc + 1))]; /-> ⊢ … = ∑ y ∈ univ.erase i, ∑ x_1 ∈ range (nc + 1), (∑ i ∈ range (2 * KK), mu (zz x_1) v i ^ 2) * ind x_1 (x y) -/ simp only [sum_ind, c1]
  --> ⊢ ∫ (y : Space), c1 nzs y * ψ (update x i y) ^ 2 = ∑ x_1 ∈ range (nc + 1), nzs x_1 * ∫ (y : Space), ind x_1 y * ψ (update x i y) ^ 2
  · simp only [← integral_const_mul]; rw [← integral_finsetSum _ fun b _ => (II b).const_mul _]
    --> ⊢ … = ∫ (a : Space), ∑ i_1 ∈ range (nc + 1), nzs i_1 * (ind i_1 a * ψ (update x i a) ^ 2)
    simp only [← mul_assoc, ← sum_mul, sum_ind]
  --> ⊢ (2 * el (cmb fun a l => ∑ k ∈ range (2 * KK), xf k * zz a k l * mu (zz a) v k) fun y => ψ (update x i y)) = ∑ x_1 ∈ range (nc + 1), ∑ x_2 ∈ range (2 * KK), 2 * (xf x_2 * mu (zz x_1) v x_2 * el (cmb fun a l => if a = x_1 then zz x_1 x_2 l else 0) fun y => ψ (update x i y))
  · simp only [← mul_sum]; congr 1; rw [← sum_product']
    --> ⊢ (el … fun y => ψ (update x i y)) = ∑ x_1 ∈ range (nc + 1) ×ˢ range (2 * KK), xf x_1.2 * mu (zz x_1.1) v x_1.2 * el (cmb fun a l => if a = x_1.1 then zz x_1.1 x_1.2 l else 0) fun y => ψ (update x i y)
    refine el_cmb B tu _ _ fun a h l => ?_
    --> a : ℕ;  h : a ≤ nc;  l : ℕ
    --> ⊢ … = ∑ k ∈ range (nc + 1) ×ˢ range (2 * KK), xf k.2 * mu (zz k.1) v k.2 * if a = k.1 then zz k.1 k.2 l else 0
    rw [sum_product_right]; refine sum_congr rfl fun k _ => ?_
    --> k : ℕ;  x✝ : k ∈ range (2 * KK)
    --> ⊢ xf k * zz a k l * mu (zz a) v k = ∑ x ∈ range (nc + 1), xf (x, k).2 * mu (zz (x, k).1) v (x, k).2 * if a = (x, k).1 then zz (x, k).1 (x, k).2 l else 0
    simp [h]; /-> ⊢ xf k * zz a k l * mu (zz a) v k = xf k * mu (zz a) v k * zz a k l -/ ring

theorem pauli1 (t : Test ψ) (hP : Pauli 7 ψ) : LS (fun i x => 4 * π * ∑ k ∈ range 3, vv (fun y => ψ (update x i y)) (KK + k) ^ 2) ((total0 - refs / 2) * ∫ x, ψ x ^ 2) := by
  refine ⟨_, fun i => ((Lf.sum (range 3) fun k _ => lf_hp (rapid_og B (KK + k)) (rapid_og B (KK + k)) i t.rapid t.weight).mul (4 * π)).congr fun x => by simp only [sq]; rfl, ?_⟩
  --> ⊢ ∑ i, 4 * π * ∑ k ∈ range 3, ∫ (x : Config 14), ψ x * hp (og (KK + k)) (og (KK + k)) i ψ x ≤ (total0 - refs / 2) * ∫ (x : Config 14), ψ x ^ 2
  rw [← mul_sum, sum_comm, total0, add_sub_cancel_left, mul_sum, mul_sum, sum_mul]
  --> ⊢ ∑ i ∈ range 3, 4 * π * ∑ x, ∫ (x_1 : Config 14), ψ x_1 * hp (og (KK + i)) (og (KK + i)) x ψ x_1 ≤ ∑ i ∈ range 3, (2 * ∑ a ∈ range n1, chi 0 a i ^ 2 * hc a) * ∫ (x : Config 14), ψ x ^ 2
  refine sum_le_sum fun k h => ?_
  --> k : ℕ;  h : k ∈ range 3
  --> ⊢ 4 * π * ∑ x, ∫ (x_1 : Config 14), ψ x_1 * hp (og (KK + k)) (og (KK + k)) x ψ x_1 ≤ (2 * ∑ a ∈ range n1, chi 0 a k ^ 2 * hc a) * ∫ (x : Config 14), ψ x ^ 2
  have a (s) := spinRdm₁_le s hP t.rapid (rapid_og B (KK + k))
  --> a : ∀ (s : ℕ), spinRdm₁ 7 ψ s (og (KK + k)) (og (KK + k)) ≤ (∫ (y : Space), og (KK + k) y ^ 2) * ∫ (x : Config 14), ψ x ^ 2
  have e : ∫ y, og (KK + k) y ^ 2 = (∑ a ∈ range n1, chi 0 a k ^ 2 * hc a) / (4 * π) := by
    simp only [og, div_pow, integral_div, oc_sq B]
    --> ⊢ (4 * π * ∑ a ∈ range n1, sqc a (bS (KK + k) a)) / (4 * π) ^ 2 = …
    rw [sum_congr rfl (g := fun a => chi 0 a k ^ 2 * hc a) fun a _ => by
      --> a : ℕ;  x✝ : a ∈ range n1  ⊢ sqc a (bS (KK + k) a) = chi 0 a k ^ 2 * hc a
      by_cases c : 1 ≤ a ∧ a < n1 <;> simp [sqc, bS, b0, b1, mem_range.1 h, hw, chi, c, mul_comm]]
    --> ⊢ (4 * π * ∑ a ∈ range n1, chi 0 a k ^ 2 * hc a) / (4 * π) ^ 2 = …
    field_simp
  have e2 (i) : rdm₁ ψ i (og (KK + k)) (og (KK + k)) = ∫ x, ψ x * hp (og (KK + k)) (og (KK + k)) i ψ x := by
    simp only [rdm₁, hp, ov]; congr 1 with x; /-> x : Config 14  ⊢ og (KK + k) (x i) * ψ x * ∫ (y : Space), og (KK + k) y * ψ (update x i y) = ψ x * (og (KK + k) (x i) * ∫ (y : Space), og (KK + k) y * ψ (update x i y)) -/ ring
  simp only [e, spinRdm₁, e2] at a
  --> a : ∀ (s : ℕ), ∑ x with spin 7 x = s, ∫ (x_1 : Config 14), ψ x_1 * hp (og (KK + k)) (og (KK + k)) x ψ x_1 ≤ (∑ a ∈ range n1, chi 0 a k ^ 2 * hc a) / (4 * π) * ∫ (x : Config 14), ψ x ^ 2
  rw [sum_by_spin 7, sum_range_succ, sum_range_one, ← le_div_iff₀' (by positivity)]
  --> ⊢ (∑ i with spin 7 i = 0, ∫ (x : Config 14), ψ x * hp (og (KK + k)) (og (KK + k)) i ψ x) + ∑ i with spin 7 i = 1, ∫ (x : Config 14), ψ x * hp (og (KK + k)) (og (KK + k)) i ψ x ≤ (… * ∫ (x : Config 14), ψ x ^ 2) / (4 * π)
  linear_combination a 0 + a 1

variable (N : NucN.Facts) (Y : RayN.Facts) (P : PairN.Facts)
include N Y P
theorem spike_bound (e0 : 0 < ε) (e1 : ε ≤ gr 1 ^ 2) (e2 : 3 * ε ^ 2 / (4 * Real.pi * gr 1 ^ 5) ≤ 0.000000001) (t : Test ψ) (hP : Pauli 7 ψ) :
    mean (fun x => ∑ i, spike ε ‖x i‖) ψ ≤ (total + 0.000000014) * (∫ x, ψ x ^ 2) + (∑ i, Q (pot 14 7 L0) ψ (eta (bb ε) (ss ε) ψ i) +
      ∑ c ∈ range KK, ∑ i, Q (pot 14 7 L0) ψ (hp (GG c) (og c) i ψ)) := by
  obtain ⟨hb, hs⟩ := tempered_bs B e0
  --> hb : Tempered (bb ε);  hs : Tempered (ss ε)
  have m := many hb hs (fun _ _ => pair_ok B P e0 e1) t
  --> m : ∑ i, ∑ j ∈ univ.erase i, EE ψ i j + ∑ i, ((∫ (x : Config 14), (c1 pn0 (x i) + Lin (x i)) * ψ x ^ 2) + ∫ (x : Config 14), c1 ps0 (x i) * Pr i ψ x ^ 2) ≤ (∑ i, ∑ j, ∫ (x : Config 14), kap (bb ε) (ss ε) (x i) (x j) * ψ x ^ 2) + refs / 2 * ∫ (x : Config 14), ψ x ^ 2
  have main : LS (fun i x => (∫ y, ob ε (fun y => ψ (update x i y)) y) + (∫ y, c1 nzs y * ψ (update x i y) ^ 2) +
      ∑ q ∈ range 6, Zq q * Ee (en 0 q) (en 1 q) (fun y => ψ (update x i y)) +
      ∑ j ∈ univ.erase i, Ee (et 0 · (cell ‖x j‖)) (et 1 · (cell ‖x j‖)) (fun y => ψ (update x i y)) +
      ∑ c ∈ range KK, hq L0 (GG c) i x (fun y => ψ (update x i y)) * vv (fun y => ψ (update x i y)) c)
      (refs / 2 * (∫ x, ψ x ^ 2) - ∑ i, (∫ x, spk ε ‖x i‖ * ψ x ^ 2) + ∑ i, Q (pot 14 7 L0) ψ (eta (bb ε) (ss ε) ψ i) + ∑ c ∈ range KK, ∑ i, Q (pot 14 7 L0) ψ (hp (GG c) (og c) i ψ)) := by
    choose a a1 a2 using fun i c => Q_hp (L := L0) (f := GG c) (oc_smooth B _).1 (rapid_og B c) t i
    --> a : Fin 14 → ℕ → ℝ
    --> a1 : ∀ (i : Fin 14) (c : ℕ), Lf i (KS L0 i ψ fun u => (∫ (y : Space), GG c y * u y) * ∫ (y : Space), og c y * u y) (a i c)
    --> a2 : ∀ (i : Fin 14) (c : ℕ), Lf i (fun x => (hq L0 (GG c) i x fun y => ψ (update x i y)) * ov (og c) i ψ x) (Q (pot 14 7 L0) ψ (hp (GG c) (og c) i ψ) - a i c)
    have J (f) (i : Fin 14) {F : Config 14 → ℝ} (r : Rapid F) : Integrable fun x => c1 f (x i) * F x ^ 2 := ic2 (fun a _ => f a) i i r
    have l1 (i q) : Lf i (fun x => Ee (en 0 q) (en 1 q) fun y => ψ (update x i y)) ((∫ x, c1 (en 1 q) (x i) * ψ x ^ 2) + ∫ x, c1 (en 0 q - en 1 q) (x i) * Pr i ψ x ^ 2) :=
      lf_Ee t i i (fun a _ => en 0 q a) (fun a _ => en 1 q a) (fun _ => en 0 q) (fun _ => en 1 q) fun _ _ => ⟨rfl, rfl⟩
    have l2 (i j) (h : j ∈ univ.erase i) : Lf i (fun x => Ee (et 0 · (cell ‖x j‖)) (et 1 · (cell ‖x j‖)) fun y => ψ (update x i y)) (EE ψ i j) :=
      lf_Ee t i j (et 0) (et 1) (fun x => (et 0 · (cell ‖x j‖))) (fun x => (et 1 · (cell ‖x j‖))) (by simp [ne_of_mem_erase h])
    have l3 (i) : Lf i (fun x => ∫ y, c1 nzs y * ψ (update x i y) ^ 2) (∫ x, c1 nzs (x i) * ψ x ^ 2) := (lf i (J nzs i t.rapid)).congr (by simp)
    refine ⟨_, fun i => ((((one_lift B e0 t i).add (l3 i)).add (Lf.sum (range 6) fun q _ => (l1 i q).mul (Zq q))).add (Lf.sum _ (l2 i))).add (Lf.sum (range KK) fun c _ => a2 i c), ?_⟩
    have rem (i) : 0 ≤ (∫ x, ww (bb ε) (ss ε) ‖x i‖ * Kd 7 L0 i ψ x) + ∑ c ∈ range KK, a i c := by
      obtain ⟨k, k0, h⟩ := removal2 B X e0 e1 t hP i
      --> k : ℝ;  k0 : 0 ≤ k
      --> h : Lf i (KS L0 i ψ fun u => (∫ (y : Space), ww (bb ε) (ss ε) ‖y‖ * u y ^ 2) + ∑ c ∈ range KK, (∫ (y : Space), GG c y * u y) * ∫ (y : Space), og c y * u y) k
      exact k0.trans (h.le ((lf_Kw (A := fun y => ww (bb ε) (ss ε) ‖y‖) t ((slow_ww hb hs).comp (by fun_prop))).add (Lf.sum _ fun c _ => a1 i c)) fun x => by rw [KS_sum, KS_add])
    have x1 (i) : ∫ x, (c1 pn0 (x i) + Lin (x i)) * ψ x ^ 2 = (∫ x, (c1 pn (x i) + Lin (x i)) * ψ x ^ 2) + (∫ x, c1 nzs (x i) * ψ x ^ 2) + ∑ q ∈ range 6, Zq q * ∫ x, c1 (en 1 q) (x i) * ψ x ^ 2 := by
      have I2 : Integrable fun x => (c1 pn (x i) + Lin (x i)) * ψ x ^ 2 := iw (Slow.weight (by fun_prop)) t.rapid
      have K (q) (_ : q ∈ range 6) := (J (en 1 q) i t.rapid).const_mul (Zq q)
      --> K : ∀ q ∈ range 6, Integrable (fun x => Zq q * (c1 (en 1 q) (x i) * ψ x ^ 2)) volume
      simp only [← integral_const_mul]
      --> ⊢ … = … + ∑ x ∈ range 6, ∫ (a : Config 14), Zq x * (c1 (en 1 x) (a i) * ψ a ^ 2)
      rw [← integral_finsetSum _ K, ← integral_add I2 (J _ i t.rapid), ← integral_add (I2.fun_add (J _ i t.rapid)) (integrable_finsetSum _ K)]
      --> ⊢ … = ∫ (a : Config 14), (c1 pn (a i) + Lin (a i)) * ψ a ^ 2 + c1 nzs (a i) * ψ a ^ 2 + ∑ i_1 ∈ range 6, Zq i_1 * (c1 (en 1 i_1) (a i) * ψ a ^ 2)
      congr 1 with x; simp only [← mul_assoc, ← sum_mul, c1, pn, enn]; /-> x : Config 14  ⊢ (pn0 (cell ‖x i‖) + Lin (x i)) * ψ x ^ 2 = (pn0 (cell ‖x i‖) - nzs (cell ‖x i‖) - ∑ q ∈ range 6, Zq q * en 1 q (cell ‖x i‖) + Lin (x i)) * ψ x ^ 2 + nzs (cell ‖x i‖) * ψ x ^ 2 + (∑ i_1 ∈ range 6, Zq i_1 * en 1 i_1 (cell ‖x i‖)) * ψ x ^ 2 -/ ring
    have x2 (i) : ∫ x, c1 ps0 (x i) * Pr i ψ x ^ 2 = (∫ x, c1 ps (x i) * Pr i ψ x ^ 2) + ∑ q ∈ range 6, Zq q * ∫ x, c1 (en 0 q - en 1 q) (x i) * Pr i ψ x ^ 2 := by
      have K (q) (_ : q ∈ range 6) := (J (en 0 q - en 1 q) i (rapid_Pr t.rapid i)).const_mul (Zq q)
      --> K : ∀ q ∈ range 6, Integrable (fun x => Zq q * (c1 (en 0 q - en 1 q) (x i) * Pr i ψ x ^ 2)) volume
      simp only [← integral_const_mul]
      --> ⊢ … = … + ∑ x ∈ range 6, ∫ (a : Config 14), Zq x * (c1 (en 0 x - en 1 x) (a i) * Pr i ψ a ^ 2)
      rw [← integral_finsetSum _ K, ← integral_add (J _ i (rapid_Pr t.rapid i)) (integrable_finsetSum _ K)]
      --> ⊢ … = ∫ (a : Config 14), c1 ps (a i) * Pr i ψ a ^ 2 + ∑ i_1 ∈ range 6, Zq i_1 * (c1 (en 0 i_1 - en 1 i_1) (a i) * Pr i ψ a ^ 2)
      congr 1 with x; simp only [← mul_assoc, ← sum_mul, c1, ps, enn, Pi.sub_apply, mul_sub, sum_sub_distrib]; /-> x : Config 14  ⊢ ps0 (cell ‖x i‖) * Pr i ψ x ^ 2 = (ps0 (cell ‖x i‖) - (∑ q ∈ range 6, Zq q * en 0 q (cell ‖x i‖) - ∑ q ∈ range 6, Zq q * en 1 q (cell ‖x i‖))) * Pr i ψ x ^ 2 + (∑ x_1 ∈ range 6, Zq x_1 * en 0 x_1 (cell ‖x i‖) - ∑ x_1 ∈ range 6, Zq x_1 * en 1 x_1 (cell ‖x i‖)) * Pr i ψ x ^ 2 -/ ring
    have r := sum_nonneg (s := univ) fun i _ => rem i
    --> r : 0 ≤ ∑ i, ((∫ (x : Config 14), ww (bb ε) (ss ε) ‖x i‖ * Kd 7 L0 i ψ x) + ∑ c ∈ range KK, a i c)
    --> ⊢ (long)
    rw [sum_comm (s := range KK)]
    simp only [← virial (n := 13) (up := 7) (L := L0) t hb hs, x1, x2, mul_add (Zq _), sum_add_distrib, sum_sub_distrib] at m r ⊢
    --> m : ∑ i, ∑ j ∈ univ.erase i, EE ψ i j + ((((∑ x, ∫ (x_1 : Config 14), (c1 pn (x_1 x) + Lin (x_1 x)) * ψ x_1 ^ 2) + ∑ x, ∫ (x_1 : Config 14), c1 nzs (x_1 x) * ψ x_1 ^ 2) + ∑ x, ∑ q ∈ range 6, Zq q * ∫ (x_1 : Config 14), c1 (en 1 q) (x_1 x) * ψ x_1 ^ 2) + ((∑ x, ∫ (x_1 : Config 14), c1 ps (x_1 x) * Pr x ψ x_1 ^ 2) + ∑ x, ∑ q ∈ range 6, Zq q * ∫ (x_1 : Config 14), c1 (en 0 q - en 1 q) (x_1 x) * Pr x ψ x_1 ^ 2)) ≤ …
    --> r : 0 ≤ (∑ x, ∫ (x_1 : Config 14), ww (bb ε) (ss ε) ‖x_1 x‖ * Kd 7 L0 x ψ x_1) + ∑ x, ∑ c ∈ range KK, a x c
    --> ⊢ (long)
    linarith only [m, r]
  have tot := ((main.add (pauli1 B X t hP)).add (pauli2 B X t hP)).nonneg fun i x => by
    --> i : Fin 14;  x : Config 14  ⊢ (long)
    have tu := test_slice t x i
    --> tu : Test fun y => ψ (update x i y)  ⊢ (long)
    generalize ∫ y, c1 nzs y * ψ (update x i y) ^ 2 = Z
    --> Z : ℝ  ⊢ (long)
    generalize (fun y => ψ (update x i y)) = u at *
    --> u : Space → ℝ;  tu : Test u  ⊢ (long)
    obtain ⟨R, tR, hR, dR, o⟩ := one_body B N Y e0 e1 tu
    --> R : ℝ → ℝ;  tR : Test R;  hR : ∀ (r : ℝ), R r = ∫ (ω : Space), u (r • ω) ∂nu
    --> dR : ∀ (r : ℝ), deriv R r = ∫ (ω : Space), pd ω u (r • ω) ∂nu
    --> o : 4 * π * ∫ (r : ℝ) in Set.Ioi 0, rad ε 0 r (R r) (deriv R r) ≤ ∫ (y : Space), ob ε u y  ⊢ (long)
    have s := swave B X e0 e1 tu tR hR (el_bS u)
    --> s : 0 ≤ 4 * π * ((∫ (r : ℝ) in Set.Ioi 0, rad ε 0 r (R r) (deriv R r)) + 2 * ∑ a ∈ Ico 1 n1, sv Fc (vv u) a * (R (gr (a + 1)) - R (gr a)) + quad KK MK (vv u) + ∑ k ∈ range 3, vv u (KK + k) ^ 2) + 2 * el (cmb fun a => mu (Fk a) (vv u)) u
    --> ⊢ (long)
    have e := sum_le_sum (s := univ.erase i) fun j _ => elec B X (x j) tu (el_bs u)
    --> e : ∑ i ∈ univ.erase i, (4 * π * quad KK Dm (vv u) + 2 * WI (cmb fun x => mu Rh (vv u)) (x i) u) ≤ ∑ i ∈ univ.erase i, (Ee (fun x_1 => et 0 x_1 (cell ‖x i‖)) (fun x_1 => et 1 x_1 (cell ‖x i‖)) u + 4 * π * ∑ k ∈ range (2 * KK), mu (zz (cell ‖x i‖)) (vv u) k ^ 2)
    --> ⊢ (long)
    generalize vv u = v at *
    --> v : ℕ → ℝ
    --> s : 0 ≤ 4 * π * (… + 2 * ∑ a ∈ Ico 1 n1, sv Fc v a * (R (gr (a + 1)) - R (gr a)) + quad KK MK v + ∑ k ∈ range 3, v (KK + k) ^ 2) + 2 * el (cmb fun a => mu (Fk a) v) u
    --> e : ∑ i ∈ univ.erase i, (4 * π * quad KK Dm v + 2 * WI (cmb fun x => mu Rh v) (x i) u) ≤ ∑ i ∈ univ.erase i, (… + 4 * π * ∑ k ∈ range (2 * KK), mu (zz (cell ‖x i‖)) v k ^ 2)
    --> ⊢ (long)
    have n := sum_le_sum (s := range 6) fun q h => mul_le_mul_of_nonneg_left (nucl B X (mem_range.1 h) (norm_zq (mem_range.1 h)) tu (mu Rh v)) (by unfold Zq; positivity : 0 ≤ Zq q)
    --> n : ∑ i ∈ range 6, Zq i * (2 * el (cmb fun a k => Wm a (cq i) * mu Rh v k) u) ≤ ∑ i ∈ range 6, Zq i * (2 * WI (cmb fun x => mu Rh v) (zq i) u + Ee (en 0 i) (en 1 i) u + 4 * π * ∑ a ∈ range n1, cB a (cq i) 1000 (en 0 i a) (en 1 i a) * bil (fun x1 x2 => Ek x1 x2 a) (mu Rh v) (mu Rh v))
    --> ⊢ (long)
    have f1 : (fun a => mu (Fk a) v) = fun a l => WN a * mu Rh v l + ∑ k ∈ range (2 * KK), xf k * zz a k l * mu (zz a) v k := by
      funext a l; simp only [mu, Fk, add_mul, sum_add_distrib, sum_mul, mul_sum, mul_assoc]; /-> a l : ℕ  ⊢ ∑ x ∈ range KK, WN a * (Rh l x * v x) + ∑ x ∈ range KK, ∑ x_1 ∈ range (2 * KK), xf x_1 * (zz a x_1 l * (zz a x_1 x * v x)) = ∑ i ∈ range KK, WN a * (Rh l i * v i) + ∑ k ∈ range (2 * KK), ∑ x ∈ range KK, xf k * (zz a k l * (zz a k x * v x)) -/ rw [sum_comm]
    have f2 : quad KK MK v = 13 * quad KK Dm v - ∑ q ∈ range 6, Zq q * ∑ a ∈ range n1, cB a (cq q) 1000 (en 0 q a) (en 1 q a) * bil (Ek · · a) (mu Rh v) (mu Rh v) := by
      unfold MK; rw [quad_sub, quad_mul, quad_cj]; unfold GN; rw [bil_sum]; simp only [BN, sum_mul, mul_sum, mul_assoc]; /-> ⊢ 13 * quad KK Dm v - ∑ a ∈ range n1, ∑ x ∈ range 6, Zq x * (cB a (cq x) 1000 (en 0 x a) (en 1 x a) * …) = 13 * quad KK Dm v - ∑ x ∈ range 6, ∑ i ∈ range n1, Zq x * (cB i (cq x) 1000 (en 0 x i) (en 1 x i) * bil (fun x1 x2 => Ek x1 x2 i) (mu Rh v) (mu Rh v)) -/ rw [sum_comm]
    rw [f1, f2, el_add B tu, el_cmb B (w := fun q a k => Wm a (cq q) * mu Rh v k) (m := fun a l => WN a * mu Rh v l) tu (range 6) Zq (by simp only [WN, sum_mul, mul_assoc, implies_true])] at s
    --> s : 0 ≤ 4 * π * (… + (13 * quad KK Dm v - ∑ q ∈ range 6, Zq q * ∑ a ∈ range n1, cB a (cq q) 1000 (en 0 q a) (en 1 q a) * bil (fun x1 x2 => Ek x1 x2 a) (mu Rh v) (mu Rh v)) + ∑ k ∈ range 3, v (KK + k) ^ 2) + 2 * (∑ k ∈ range 6, Zq k * el (cmb fun a k_1 => Wm a (cq k) * mu Rh v k_1) u + el (cmb fun a l => ∑ k ∈ range (2 * KK), xf k * zz a k l * mu (zz a) v k) u)
    --> ⊢ (long)
    simp only [sum_add_distrib, sum_const, card_erase_of_mem (mem_univ i), card_univ, Fintype.card_fin, nsmul_eq_mul, ← mul_sum, Nat.reduceSub, Nat.cast_ofNat] at e
    --> e : 13 * (4 * π * quad KK Dm v) + 2 * ∑ i ∈ univ.erase i, WI (cmb fun x => mu Rh v) (x i) u ≤ ∑ x_1 ∈ univ.erase i, Ee (fun x_2 => et 0 x_2 (cell ‖x x_1‖)) (fun x_2 => et 1 x_2 (cell ‖x x_1‖)) u + 4 * π * ∑ i ∈ univ.erase i, …
    --> ⊢ (long)
    simp only [mul_add (Zq _), mul_left_comm (Zq _), sum_add_distrib, ← mul_sum] at n
    --> n : 2 * ∑ i ∈ range 6, Zq i * … ≤ 2 * ∑ i ∈ range 6, Zq i * WI (cmb fun x => mu Rh v) (zq i) u + ∑ x ∈ range 6, Zq x * Ee (en 0 x) (en 1 x) u + 4 * π * ∑ i ∈ range 6, Zq i * …
    --> ⊢ (long)
    rw [hq_sum B tu tR dR]; linarith only [o, s, e, n]
  --> tot : 0 ≤ (((refs / 2 * ∫ (x : Config 14), ψ x ^ 2) - ∑ i, ∫ (x : Config 14), spk ε ‖x i‖ * ψ x ^ 2) + ∑ i, Q (pot 14 7 L0) ψ (eta (bb ε) (ss ε) ψ i) + ∑ c ∈ range KK, ∑ i, Q (pot 14 7 L0) ψ (hp (GG c) (og c) i ψ) + (total0 - refs / 2) * ∫ (x : Config 14), ψ x ^ 2) + (total - total0) * ∫ (x : Config 14), ψ x ^ 2
  have I (i : Fin 14) : Integrable fun x => spike ε ‖x i‖ * ψ x ^ 2 := iw ((slow_spike e0).comp (by fun_prop)).weight t.rapid
  have s (i : Fin 14) : ∫ x, spike ε ‖x i‖ * ψ x ^ 2 ≤ (∫ x, spk ε ‖x i‖ * ψ x ^ 2) + 0.000000001 * ∫ x, ψ x ^ 2 := by
    have I4 : Integrable fun x => spk ε ‖x i‖ * ψ x ^ 2 := iw ((slow_spk e0).comp (by fun_prop)).weight t.rapid
    have I5 := t.memLp.integrable_sq.const_mul 0.000000001
    --> I5 : Integrable (fun x => 1e-9 * ψ x ^ 2) volume
    rw [← integral_const_mul, ← integral_add I4 I5]
    --> ⊢ ∫ (x : Config 14), spike ε ‖x i‖ * ψ x ^ 2 ≤ ∫ (a : Config 14), spk ε ‖a i‖ * ψ a ^ 2 + 1e-9 * ψ a ^ 2
    refine integral_mono_ae (I i) (I4.add I5) ((ae_particle ae_ok i).mono fun x o => ?_)
    --> x : Config 14;  o : ok ‖x i‖
    --> ⊢ (fun x => spike ε ‖x i‖ * ψ x ^ 2) x ≤ (fun a => spk ε ‖a i‖ * ψ a ^ 2 + 1e-9 * ψ a ^ 2) x
    simp only [← add_mul]; refine mul_le_mul_of_nonneg_right ?_ (sq_nonneg _)
    --> ⊢ spike ε ‖x i‖ ≤ spk ε ‖x i‖ + 1e-9
    unfold spk; split_ifs with z
    --> z : cell ‖x i‖ = 0  ⊢ spike ε ‖x i‖ ≤ 2 * π * Fv 1 * spike ε ‖x i‖ + 1e-9
    · linarith only [mul_le_mul_of_nonneg_right B.2.1.2.2.1 (spike_nonneg ε ‖x i‖)]
    --> z : ¬cell ‖x i‖ = 0  ⊢ spike ε ‖x i‖ ≤ 0 * spike ε ‖x i‖ + 1e-9
    · have l : gr 1 ≤ ‖x i‖ := (gr_le B (by omega) (by have := cell_le ‖x i‖; omega)).trans (cell_lo B o.1).le
      linarith only [e2, spike_le (ε := ε) (g1 B) (le_add_of_le_of_nonneg (pow_le_pow_left₀ (g1 B).le l 2) (sq_nonneg _))]
  have s2 := Finset.sum_le_sum (s := .univ) fun i _ => s i
  --> s2 : ∑ i, ∫ (x : Config 14), spike ε ‖x i‖ * ψ x ^ 2 ≤ ∑ i, ((∫ (x : Config 14), spk ε ‖x i‖ * ψ x ^ 2) + 1e-9 * ∫ (x : Config 14), ψ x ^ 2)
  simp only [mean, Finset.sum_mul]
  --> ⊢ ∫ (x : Fin 14 → Space), ∑ i, spike ε ‖x i‖ * ψ x ^ 2 ≤ …
  rw [integral_finsetSum _ fun i _ => I i]
  --> ⊢ ∑ i, ∫ (a : Config 14), spike ε ‖a i‖ * ψ a ^ 2 ≤ …
  simp only [Finset.sum_add_distrib, Finset.sum_const, Finset.card_univ, Fintype.card_fin, nsmul_eq_mul, Nat.cast_ofNat] at s2
  --> s2 : … ≤ (∑ x, ∫ (x_1 : Config 14), spk ε ‖x_1 x‖ * ψ x_1 ^ 2) + 14 * (1e-9 * ∫ (x : Config 14), ψ x ^ 2)
  linarith only [tot, s2]

omit X N Y P in
theorem hp_stationary {F} (hF : MinSeq 7 (pot 14 7 L0) F) : Tendsto (fun n => ∑ c ∈ range KK, ∑ i, Q (pot 14 7 L0) (F n) (hp (GG c) (og c) i (F n))) atTop (𝓝 0) := by
  rw [← sum_const_zero (s := range KK)]; refine tendsto_finsetSum _ fun c _ => ?_
  --> c : ℕ;  x✝ : c ∈ range KK
  --> ⊢ Tendsto (fun n => ∑ i, Q (pot 14 7 L0) (F n) (hp (GG c) (og c) i (F n))) atTop (𝓝 0)
  have h (i) := hF.h1.hp hF.test (f := GG c) (oc_smooth B _).1 (rapid_og B c) i
  --> h : ∀ (i : Fin 14), H1 fun n => hp (GG c) (og c) i (F n)
  refine (good_pot.stationary hF (H1.sum .univ h) fun n i j a b x => ?_).congr fun n => Q_sum weight_pot.weight (hF.h1.1 n) _ fun i => (h i).1 n
  --> n : ℕ;  i j : Fin 14;  a : i ≠ j;  b : ↑i < 7 ↔ ↑j < 7;  x : Fin 14 → Space
  --> ⊢ ∑ i_1, hp (GG c) (og c) i_1 (F n) (x ∘ ⇑(Equiv.swap i j)) = -∑ i, hp (GG c) (og c) i (F n) x
  simp only [hp_perm (F := F n) (c := -1) (Equiv.swap i j) (by simpa using hF.pauli n i j a b), neg_one_mul, sum_neg_distrib]
  --> ⊢ -∑ x_1, hp (GG c) (og c) ((Equiv.swap i j) x_1) (F n) x = -∑ i, hp (GG c) (og c) i (F n) x
  exact congrArg _ (Equiv.sum_comp (Equiv.swap i j) (hp (GG c) (og c) · (F n) x))
end LB
end
end

-- Module Final
section
noncomputable section
namespace LB
open QM Filter Topology Numerics
def cLi : Space := !₂[-1.575, -1.575, -1.575]
def mv (c : Space) (ψ : Config 14 → ℝ) (x : Config 14) : ℝ := ψ (x - fun _ => c)
def mvL (c : Space) (L : List (ℝ × Space)) := L.map fun p => (p.1, p.2 + c)
theorem nuclei_eq : nuclei = mvL cLi L0 := by
  simp only [nuclei, mvL, L0, List.map_cons, List.map_nil, cLi, zero_add, ← WithLp.toLp_add]; norm_num

theorem mv_spec (c : Space) (L) {ψ} (h : (molecule 14 7 L).IsState ψ) :
    (molecule 14 7 (mvL c L)).IsState (mv c ψ) ∧ (molecule 14 7 (mvL c L)).energy (mv c ψ) = (molecule 14 7 L).energy ψ := by
  have t : Test ψ := ⟨h.1, h.2.1⟩
  have t2 : Test (mv c ψ) := by unfold mv; /-> ⊢ Test fun x => ψ (x - fun x => c) -/ fun_prop
  refine ⟨⟨t2.1, t2.2, fun i j a b x => by unfold mv; exact h.2.2.1 i j a b (x - fun _ => c), (integral_sub_right_eq_self (ψ · ^ 2) _).trans h.2.2.2⟩, ?_⟩
  --> ⊢ (molecule 14 7 (mvL c L)).energy (mv c ψ) = (molecule 14 7 L).energy ψ
  have r (L) : nuclearRepulsion (mvL c L) = nuclearRepulsion L := by
    induction L with
    --> h : (molecule 14 7 L).IsState ψ  ⊢ nuclearRepulsion (mvL c []) = nuclearRepulsion []
    | nil => rfl
    --> p : ℝ × Space;  ih : nuclearRepulsion (mvL c L) = nuclearRepulsion L
    --> ⊢ nuclearRepulsion (mvL c (p :: L)) = nuclearRepulsion (p :: L)
    | cons p L ih => simpa [mvL, nuclearRepulsion, Function.comp_def] using ih
  rw [Particles.energy, Particles.energy, eq_comm, ← integral_sub_right_eq_self _ (fun _ => c)]
  --> ⊢ ∫ (x : Fin 14 → Space), kinetic (molecule 14 7 L).mass ψ (x - fun x => c) + (molecule 14 7 L).potential (x - fun x => c) * ψ (x - fun x => c) ^ 2 ∂volume = ∫ (x : Fin 14 → Space), kinetic (molecule 14 7 (mvL c L)).mass (mv c ψ) x + (molecule 14 7 (mvL c L)).potential x * mv c ψ x ^ 2
  congr 1 with x
  --> x : Fin 14 → Space
  --> ⊢ kinetic (molecule 14 7 L).mass ψ (x - fun x => c) + (molecule 14 7 L).potential (x - fun x => c) * ψ (x - fun x => c) ^ 2 = kinetic (molecule 14 7 (mvL c L)).mass (mv c ψ) x + (molecule 14 7 (mvL c L)).potential x * mv c ψ x ^ 2
  unfold mv
  --> ⊢ … = kinetic (molecule 14 7 (mvL c L)).mass (fun x => ψ (x - fun x => c)) x + … * ψ (x - fun x => c) ^ 2
  simp only [kinetic_eq, gradSqOf, pd_translate, molecule, r]
  --> ⊢ ∑ i, (∑ k, pd (unitOf i k) ψ (x - fun x => c) ^ 2) / (2 * 1) + (coulomb L (x - fun x => c) + nuclearRepulsion L) * ψ (x - fun x => c) ^ 2 = ∑ x_1, (∑ x_2, pd (unitOf x_1 x_2) ψ (x - fun x => c) ^ 2) / (2 * 1) + (coulomb (mvL c L) x + nuclearRepulsion L) * ψ (x - fun x => c) ^ 2
  simp [coulomb, mvL, Function.comp_def, sub_add_eq_sub_sub_swap]

theorem ground_le (c : Space) (L) : (molecule 14 7 L).groundEnergy ≤ (molecule 14 7 (mvL c L)).groundEnergy := by
  refine (regular_molecule _ _ _).le_groundEnergy_iff_states.2 fun ψ h => ?_
  --> ψ : (Fin 14 → Space) → ℝ;  h : (molecule 14 7 (mvL c L)).IsState ψ
  --> ⊢ (molecule 14 7 L).groundEnergy ≤ (molecule 14 7 (mvL c L)).energy ψ
  have := mv_spec (-c) _ h
  --> this : (molecule 14 7 (mvL (-c) (mvL c L))).IsState (mv (-c) ψ) ∧ (molecule 14 7 (mvL (-c) (mvL c L))).energy (mv (-c) ψ) = (molecule 14 7 (mvL c L)).energy ψ
  rw [show mvL (-c) (mvL c L) = L by simp [mvL, Function.comp_def]] at this
  --> this : (molecule 14 7 L).IsState (mv (-c) ψ) ∧ (molecule 14 7 L).energy (mv (-c) ψ) = (molecule 14 7 (mvL c L)).energy ψ
  exact this.2 ▸ (regular_molecule _ _ _).le_groundEnergy_iff_states.1 le_rfl _ this.1

theorem enclosure (B : Base.Facts) (P : PairN.Facts) (N : NucN.Facts) (Y : RayN.Facts) (X : NonN.Facts) : quantity ∈ Set.Icc 0 (total + 0.0000001) := by
  have g := g1 B
  --> g : 0 < gr 1
  suffices h : ∀ᶠ ε in 𝓝[>] (0 : ℝ), (molecule 14 7 nuclei).groundValue (mean fun x => ∑ i, spike ε ‖x i - cLi‖) ∈ Set.Icc 0 (total + 0.0000001) from
    liminf_mem (h.mono fun _ h => h.1) (h.mono fun _ h => h.2).frequently
  --> ⊢ ∀ᶠ (ε : ℝ) in 𝓝[>] 0, (molecule 14 7 nuclei).groundValue (mean fun x => ∑ i, spike ε ‖x i - cLi‖) ∈ Set.Icc 0 (total + 1e-7)
  have a : ∀ᶠ ε in 𝓝 (0 : ℝ), 3 * ε ^ 2 / (4 * Real.pi * gr 1 ^ 5) < 0.000000001 := ContinuousAt.eventually_lt (by fun_prop) (by fun_prop) (by norm_num)
  filter_upwards [self_mem_nhdsWithin, nhdsWithin_le_nhds (ge_mem_nhds (pow_pos g 2)), nhdsWithin_le_nhds a] with ε (e0 : 0 < ε) e1 e2
  --> ε : ℝ;  e0 : 0 < ε;  e1 : ε ≤ gr 1 ^ 2;  e2 : 3 * ε ^ 2 / (4 * Real.pi * gr 1 ^ 5) < 1e-9
  rw [groundValue_eq_liminf, nuclei_eq]
  --> ⊢ liminf … (nearGround (molecule 14 7 (mvL cLi L0))) ∈ Set.Icc 0 (total + 1e-7)
  refine liminf_mem (.of_forall fun ψ => integral_nonneg fun x => mul_nonneg (Finset.sum_nonneg fun _ _ => spike_nonneg _ _) (sq_nonneg _)) fun h => ?_
  --> h : ∀ᶠ (x : Config 14 → ℝ) in nearGround (molecule 14 7 (mvL cLi L0)), ¬(fun t => mean (fun x => ∑ i, spike ε ‖x i - cLi‖) t ≤ total + 1e-7) x
  --> ⊢ False
  obtain ⟨d, d0, h⟩ := eventually_nearGround.1 h
  --> d : ℝ;  d0 : d > 0
  --> h : ∀ (ψ : (Fin 14 → Space) → ℝ), (molecule 14 7 (mvL cLi L0)).IsState ψ → (molecule 14 7 (mvL cLi L0)).energy ψ ≤ (molecule 14 7 (mvL cLi L0)).groundEnergy + d → ¬… ψ
  obtain ⟨F, hF, v⟩ := exists_virial (N := 14) (up := 7) (L := L0) (trial_bs B e0).1 (trial_bs B e0).2
  --> F : ℕ → Config 14 → ℝ;  hF : MinSeq 7 (pot 14 7 L0) F
  --> v : Tendsto (fun n => ∑ i, Q (pot 14 7 L0) (F n) (eta (bb ε) (ss ε) (F n) i)) atTop (𝓝 0)
  obtain ⟨n, p, q, s⟩ := ((hF.norm.eventually_const_lt one_pos).and (((hF.energy.div hF.norm one_ne_zero).eventually_lt_const (u := d) (by simpa)).and
    (((v.add (hp_stationary B hF)).div hF.norm one_ne_zero).eventually_lt_const (u := 0.00000001) (by norm_num)))).exists
  --> n : ℕ;  p : 0 < ∫ (x : Config 14), F n x ^ 2
  --> q : ((fun n => Q (pot 14 7 L0) (F n) (F n)) / fun n => ∫ (x : Config 14), F n x ^ 2) n < d
  --> s : ((fun x => ∑ i, Q (pot 14 7 L0) (F x) (eta (bb ε) (ss ε) (F x) i) + ∑ c ∈ Finset.range KK, ∑ i, Q (pot 14 7 L0) (F x) (hp (GG c) (og c) i (F x))) / fun n => ∫ (x : Config 14), F n x ^ 2) n < 1e-8
  have t := hF.test n; have hP := hF.pauli n
  --> t : Test (F n);  hP : Pauli 7 (F n)
  simp only [Pi.div_apply, div_lt_iff₀ p, Q_pot t.trial] at q s
  --> q : (molecule 14 7 L0).energy (F n) - (molecule 14 7 L0).groundEnergy * ∫ (x : Config 14), F n x ^ 2 < d * ∫ (x : Config 14), F n x ^ 2
  --> s : ∑ i, Q (pot 14 7 L0) (F n) (eta (bb ε) (ss ε) (F n) i) + ∑ c ∈ Finset.range KK, ∑ i, Q (pot 14 7 L0) (F n) (hp (GG c) (og c) i (F n)) < 1e-8 * ∫ (x : Config 14), F n x ^ 2
  generalize F n = ψ at *
  --> ψ : Config 14 → ℝ;  p : 0 < ∫ (x : Config 14), ψ x ^ 2;  t : Test ψ;  hP : Pauli 7 ψ
  --> q : (molecule 14 7 L0).energy ψ - (molecule 14 7 L0).groundEnergy * ∫ (x : Config 14), ψ x ^ 2 < d * ∫ (x : Config 14), ψ x ^ 2
  --> s : ∑ i, Q (pot 14 7 L0) ψ (eta (bb ε) (ss ε) ψ i) + ∑ c ∈ Finset.range KK, ∑ i, Q (pot 14 7 L0) ψ (hp (GG c) (og c) i ψ) < 1e-8 * ∫ (x : Config 14), ψ x ^ 2
  have sb := spike_bound B X N Y P e0 e1 (le_of_lt e2) t hP
  --> sb : mean (fun x => ∑ i, spike ε ‖x i‖) ψ ≤ ((total + 14e-9) * ∫ (x : Config 14), ψ x ^ 2) + (∑ i, Q (pot 14 7 L0) ψ (eta (bb ε) (ss ε) ψ i) + ∑ c ∈ Finset.range KK, ∑ i, Q (pot 14 7 L0) ψ (hp (GG c) (og c) i ψ))
  obtain ⟨k, hk⟩ : ∃ k : ℝ, k ^ 2 = (∫ x, ψ x ^ 2)⁻¹ := ⟨_, Real.sq_sqrt (inv_pos.2 p).le⟩
  have st : (molecule 14 7 L0).IsState fun x => k * ψ x := ⟨(t.const_mul k).1, (t.const_mul k).2, fun i j a b x => by simp [hP i j a b x], by
    --> ⊢ ∫ (x : Fin 14 → Space), (fun x => k * ψ x) x ^ 2 = 1
    simp only [mul_pow, integral_const_mul, hk, inv_mul_cancel₀ p.ne']⟩
  obtain ⟨s1, s2⟩ := mv_spec cLi L0 st
  --> s1 : (molecule 14 7 (mvL cLi L0)).IsState (mv cLi fun x => k * ψ x)
  --> s2 : (molecule 14 7 (mvL cLi L0)).energy (mv cLi fun x => k * ψ x) = (molecule 14 7 L0).energy fun x => k * ψ x
  refine h _ s1 ?_ ?_
  --> ⊢ (molecule 14 7 (mvL cLi L0)).energy (mv cLi fun x => k * ψ x) ≤ (molecule 14 7 (mvL cLi L0)).groundEnergy + d
  · have : (molecule 14 7 L0).energy (fun x => k * ψ x) = k ^ 2 * (molecule 14 7 L0).energy ψ := by
      simp only [Particles.energy, ← integral_const_mul, kinetic_eq, gradSqOf, pd_const_mul, mul_pow, ← Finset.mul_sum, mul_div_assoc]
      --> ⊢ ∫ (x : Fin 14 → Space), k ^ 2 * ∑ i, (∑ i_1, pd (unitOf i i_1) ψ x ^ 2) / (2 * (molecule 14 7 L0).mass i) + (molecule 14 7 L0).potential x * (k ^ 2 * ψ x ^ 2) = ∫ (a : Fin 14 → Space), k ^ 2 * (∑ i, (∑ k, pd (unitOf i k) ψ a ^ 2) / (2 * (molecule 14 7 L0).mass i) + (molecule 14 7 L0).potential a * ψ a ^ 2)
      congr 1 with x; /-> x : Fin 14 → Space  ⊢ … = k ^ 2 * (∑ i, (∑ k, pd (unitOf i k) ψ x ^ 2) / (2 * (molecule 14 7 L0).mass i) + (molecule 14 7 L0).potential x * ψ x ^ 2) -/ ring
    grw [s2, this, ← ground_le cLi L0, hk, inv_mul_le_iff₀ p]; /-> ⊢ (molecule 14 7 L0).energy ψ ≤ (∫ (x : Config 14), ψ x ^ 2) * ((molecule 14 7 L0).groundEnergy + d) -/ linarith only [q]
  --> ⊢ (fun t => mean (fun x => ∑ i, spike ε ‖x i - cLi‖) t ≤ total + 1e-7) (mv cLi fun x => k * ψ x)
  · have : mean (fun x => ∑ i, spike ε ‖x i - cLi‖) (mv cLi fun x => k * ψ x) = k ^ 2 * mean (fun x => ∑ i, spike ε ‖x i‖) ψ := by
      rw [mean, mean, ← integral_const_mul, eq_comm, ← integral_sub_right_eq_self _ (fun _ => cLi)]
      --> ⊢ ∫ (x : Fin 14 → Space), k ^ 2 * ((∑ i, spike ε ‖(x - fun x => cLi) i‖) * ψ (x - fun x => cLi) ^ 2) ∂volume = ∫ (x : Fin 14 → Space), (∑ i, spike ε ‖x i - cLi‖) * mv cLi (fun x => k * ψ x) x ^ 2
      congr 1 with x; simp only [mv, Pi.sub_apply]; /-> x : Fin 14 → Space  ⊢ k ^ 2 * ((∑ x_1, spike ε ‖x x_1 - cLi‖) * ψ (x - fun x => cLi) ^ 2) = (∑ i, spike ε ‖x i - cLi‖) * (k * ψ (x - fun x => cLi)) ^ 2 -/ ring
    beta_reduce; rw [this, hk, inv_mul_le_iff₀ p]; /-> ⊢ mean (fun x => ∑ i, spike ε ‖x i‖) ψ ≤ (∫ (x : Config 14), ψ x ^ 2) * (total + 1e-7) -/ linarith only [sb, s, p]
end LB
end
end

-- Module Main
def Main.Facts : Prop :=
  (((Numerics.«total») + (0.0000001 : ℝ)) < (22.47303 : ℝ)) ∧
  True
theorem Facts.Base (h : _root_.Facts) : Base.Facts :=
  ⟨h.1, h.2.1, h.2.2.1, h.2.2.2.1, trivial⟩
theorem Facts.PairN (h : _root_.Facts) : PairN.Facts :=
  ⟨h.2.2.2.2.1, h.2.2.2.2.2.1, h.2.2.2.2.2.2.1, h.2.2.2.2.2.2.2.1, trivial⟩
theorem Facts.NucN (h : _root_.Facts) : NucN.Facts :=
  ⟨h.2.2.2.2.2.2.2.2.1, h.2.2.2.2.2.2.2.2.2.1, h.2.2.2.2.2.2.2.2.2.2.1, h.2.2.2.2.2.2.2.2.2.2.2.1, trivial⟩
theorem Facts.RayN (h : _root_.Facts) : RayN.Facts :=
  ⟨h.2.2.2.2.2.2.2.2.2.2.2.2.1, trivial⟩
theorem Facts.NonN (h : _root_.Facts) : NonN.Facts := …  -- left out, as it's much like another proof
theorem Facts.Main (h : _root_.Facts) : Main.Facts :=
  ⟨h.2.2.2.2.2.2.2.2.2.2.2.2.2.2.2.2.2.2.2.1, trivial⟩
section
theorem main : Facts → Claim (0) ∧ ¬Claim (22.47303) := fun h =>
  have e := LB.enclosure h.Base h.PairN h.NucN h.RayN h.NonN
  ⟨e.1, not_le.2 (e.2.trans_lt h.Main.1)⟩
end
```
